# Ground-state energy of a one-dimensional quantum Wigner crystal: bounds proved in Lean

## Problem

Spinless fermions on a line, with the one-dimensional Coulomb force and a uniform background charge, are equivalent to oscillators that can't pass each other:

H = Σ over j from 0 to n−1 of [ −∂²/∂x(j)² + (x(j) − (9/5) j)² ]

on the region x(0) < x(1) < … < x(n−1), with wave functions that vanish on its boundary. The number is the ground-state energy divided by n, as n goes to infinity.

## Result

The exact value is between 1.406449037792226161183985550411131373489368222604138 and 1.406449037792226161183985550411131373489368233077306. The gap is 7.4e-45 of its size. This result is probabilistic: some of the numerical facts use random numbers, and the proof shows that the chance of a false bound passing is at most 10⁻⁹.

## The claim in Lean 4

```lean
import Mathlib

namespace Problem

noncomputable section

/-- A normalised wave function. The Hamiltonian is real, so real amplitudes suffice. -/
structure Admissible (n : ℕ) (ψ : (Fin n → ℝ) → ℝ) : Prop where
  smooth : ContDiff ℝ 1 ψ
  compact : HasCompactSupport ψ
  ordered : ∀ x, ψ x ≠ 0 → StrictMono x
  normalised : (∫ x, ψ x ^ 2) = 1

def energy (n : ℕ) (ψ : (Fin n → ℝ) → ℝ) : ℝ :=
  ∑ j : Fin n, ∫ x : Fin n → ℝ,
    (fderiv ℝ ψ x (Pi.single j 1) ^ 2 + (x j - 9 / 5 * (j.val : ℝ)) ^ 2 * ψ x ^ 2)

def groundEnergy (n : ℕ) : ℝ := sInf (energy n '' {ψ | Admissible n ψ})

end

end Problem

noncomputable def value : ℝ :=
  Filter.limsup (fun n : ℕ => Problem.groundEnergy n / (n : ℝ)) Filter.atTop

def Lower (b : ℝ) : Prop := b ≤ value

def Upper (b : ℝ) : Prop := value ≤ b
```

## Numerical facts for the lower bound

The proof assumes some finite numerical facts, as the proposition `Facts`, with their definitions in the namespace `Numerics`. They were checked in ball arithmetic by a generated program, which isn't shown.

Some assertions are random. `Passes d` says that those hold for a draw `d` of independent uniform numbers, whose law is `Chance.law`. Of them, `Facts` says only that they hold with probability above 10⁻⁹.

## Proof for the lower bound

Comments that start with `-->` or `/->` are Lean's own output: what is new in the first goal and its hypotheses before the next tactic, apart from very long entries. In them, … is a subterm that hasn't changed since that goal or hypothesis was last shown.

```lean
section -- W.Base

/-! Bounded measurable functions, Fubini for tuples, and the four functions theorem. -/
open MeasureTheory Real Filter Topology Set ENNReal
noncomputable section
namespace W

abbrev V (n : ℕ) := Fin n → ℝ

section
variable {α β : Type} [MeasurableSpace α] [MeasurableSpace β] {f g : α → ℝ} {μ : Measure α}

@[fun_prop] def Bd (f : α → ℝ) : Prop := Measurable f ∧ ∃ C, ∀ x, |f x| ≤ C

@[fun_prop] lemma Bd.meas (h : Bd f) : Measurable f := h.1
@[fun_prop] lemma Bd.const (c : ℝ) : Bd fun _ : α => c := ⟨measurable_const, |c|, fun _ => le_rfl⟩
@[fun_prop] lemma Bd.comp {u : β → α} (h : Bd f) (hu : Measurable u) : Bd fun x => f (u x) :=
  ⟨h.1.comp hu, h.2.imp fun _ h _ => h _⟩
@[fun_prop] lemma Bd.add (h : Bd f) (k : Bd g) : Bd fun x => f x + g x := by
  obtain ⟨⟨a, A, hA⟩, b, B, hB⟩ := And.intro h k
  exact ⟨a.add b, A + B, fun x => (abs_add_le _ _).trans (add_le_add (hA x) (hB x))⟩
@[fun_prop] lemma Bd.mul (h : Bd f) (k : Bd g) : Bd fun x => f x * g x := by
  obtain ⟨⟨a, A, hA⟩, b, B, hB⟩ := And.intro h k
  exact ⟨a.mul b, A * B, fun x => (abs_mul _ _).trans_le
    (mul_le_mul (hA x) (hB x) (abs_nonneg _) ((abs_nonneg _).trans (hA x)))⟩
@[fun_prop] lemma Bd.neg (h : Bd f) : Bd fun x => -f x := by simpa using (Bd.const (-1)).mul h
@[fun_prop] lemma Bd.sub (h : Bd f) (k : Bd g) : Bd fun x => f x - g x := h.add k.neg
@[fun_prop] lemma Bd.abs (h : Bd f) : Bd fun x => |f x| := ⟨h.1.abs, by simpa using h.2⟩
@[fun_prop] lemma Bd.pow (h : Bd f) (k : ℕ) : Bd fun x => f x ^ k := by
  induction k with
  | zero => exact Bd.const 1
  | succ k ih => exact ih.mul h
@[fun_prop] lemma Bd.sum {ι : Type} {f : ι → α → ℝ} (s : Finset ι) (h : ∀ i, Bd (f i)) :
    Bd fun x => ∑ i ∈ s, f i x := by
  induction s using Finset.cons_induction with
  --> ⊢ Bd fun x => ∑ i ∈ ∅, f i x
  | empty => exact Bd.const 0
  --> i : ι;  h✝ : i ∉ s;  ih : Bd fun x => ∑ i ∈ s, f i x  ⊢ Bd fun x => ∑ i ∈ Finset.cons i s h✝, f i x
  | cons i s _ ih => simpa using (h i).add ih
@[fun_prop] lemma Bd.int_mul (k : Bd g) (h : Integrable f μ) : Integrable (fun x => f x * g x) μ :=
  h.mul_bdd k.1.aestronglyMeasurable (.of_forall k.2.choose_spec)
@[fun_prop] lemma Bd.mul_int (k : Bd g) (h : Integrable f μ) : Integrable (fun x => g x * f x) μ := by
  simpa [mul_comm] using k.int_mul h
@[fun_prop] lemma int_sum {ι : Type} {f : ι → α → ℝ} (s : Finset ι) (h : ∀ i, Integrable (f i) μ) :
    Integrable (fun x => ∑ i ∈ s, f i x) μ := integrable_finsetSum _ fun i _ => h i

/-- `f` is integrable with integral `a`. -/
def Int (μ : Measure α) (f : α → ℝ) (a : ℝ) : Prop := Integrable f μ ∧ ∫ x, f x ∂μ = a

variable {a b : ℝ}
lemma Int.of (f : α → ℝ) (μ : Measure α := by volume_tac) (h : Integrable f μ := by fun_prop) :
    Int μ f (∫ x, f x ∂μ) := ⟨h, rfl⟩
lemma Int.add (h : Int μ f a) (k : Int μ g b) : Int μ (fun x => f x + g x) (a + b) :=
  ⟨h.1.add k.1, by rw [integral_add h.1 k.1, h.2, k.2]⟩
lemma Int.sub (h : Int μ f a) (k : Int μ g b) : Int μ (fun x => f x - g x) (a - b) :=
  ⟨h.1.sub k.1, by rw [integral_sub h.1 k.1, h.2, k.2]⟩
lemma Int.mul (h : Int μ f a) (c : ℝ) : Int μ (fun x => c * f x) (c * a) :=
  ⟨h.1.const_mul c, by rw [integral_const_mul, h.2]⟩
lemma Int.sum {ι : Type} {f : ι → α → ℝ} {a : ι → ℝ} (s : Finset ι) (h : ∀ i, Int μ (f i) (a i)) :
    Int μ (fun x => ∑ i ∈ s, f i x) (∑ i ∈ s, a i) :=
  ⟨int_sum s fun i => (h i).1, by rw [integral_finsetSum _ fun i _ => (h i).1]; /-> ⊢ ∑ i ∈ s, ∫ (a : α), f i a ∂μ = ∑ i ∈ s, a i -/ simp [(h _).2]⟩
lemma Int.congr (h : Int μ f a) (e : ∀ x, f x = g x := by intro; ring) (e' : a = b := by ring) :
    Int μ g b := funext e ▸ e' ▸ h
lemma Int.le (h : Int μ f a) (k : Int μ g b) (e : ∀ x, f x ≤ g x) : a ≤ b :=
  h.2 ▸ k.2 ▸ integral_mono h.1 k.1 e
lemma Int.nonneg (h : Int μ f a) (e : ∀ x, 0 ≤ f x) : 0 ≤ a := h.2 ▸ integral_nonneg e
lemma Int.lint (h : Int μ f a) (e : ∀ x, 0 ≤ f x) : ∫⁻ x, .ofReal (f x) ∂μ = .ofReal a := by
  rw [← h.2, ofReal_integral_eq_lintegral_ofReal h.1 (.of_forall e)]

/-- Tonelli's theorem. -/
lemma Int.prod {ν : Measure β} [SFinite μ] [SFinite ν] {F : α → β → ℝ} (h : Int μ f a)
    (k : ∀ x, Int ν (F x) (f x)) (e : ∀ x y, 0 ≤ F x y)
    (m : Measurable fun z : α × β => F z.1 z.2 := by fun_prop) : Int (μ.prod ν) (fun z => F z.1 z.2) a := by
  have : Integrable (fun z => F z.1 z.2) (μ.prod ν) := (integrable_prod_iff m.aestronglyMeasurable).2
    ⟨.of_forall fun x => (k x).1, by simpa [abs_of_nonneg (e _ _), (k _).2] using h.1⟩
  exact ⟨this, by simpa [integral_prod _ this, (k _).2] using h.2⟩
lemma Int.left {ν : Measure β} [SFinite μ] [SFinite ν] {F : α × β → ℝ} (h : Int (μ.prod ν) F a) :
    Int μ (fun x => ∫ y, F (x, y) ∂ν) a := ⟨h.1.integral_prod_left, by rw [← h.2, integral_prod _ h.1]⟩
lemma Int.swap {ν : Measure β} [SFinite μ] [SFinite ν] {F : α × β → ℝ} (h : Int (μ.prod ν) F a) :
    Int (ν.prod μ) (fun z => F (z.2, z.1)) a := ⟨h.1.swap, (integral_prod_swap F).trans h.2⟩
lemma Int.shift {G : Type} [MeasurableSpace G] [AddCommGroup G] [MeasurableAdd G] {μ : Measure G}
    [μ.IsAddRightInvariant] {f : G → ℝ} (h : Int μ f a) (v : G) : Int μ (fun x => f (x + v)) a :=
  ⟨h.1.comp_add_right v, by rw [integral_add_right_eq_self, h.2]⟩
end

variable {n : ℕ}

lemma mp_insert (i : Fin (n + 1)) :
    MeasurePreserving (fun z : ℝ × V n => (i.insertNth z.1 z.2 : V (n + 1))) (volume.prod volume) volume :=
  (volume_preserving_piFinSuccAbove (fun _ => ℝ) i).symm
lemma mp_cons : MeasurePreserving (fun z : ℝ × V n => (Fin.cons z.1 z.2 : V (n + 1))) (volume.prod volume) volume := by
  simpa using mp_insert (n := n) 0
lemma mp_snoc : MeasurePreserving (fun z : ℝ × V n => (Fin.snoc z.2 z.1 : V (n + 1))) (volume.prod volume) volume := by
  simpa using mp_insert (Fin.last n)

lemma lint_mp {e : ℝ × V n → V (n + 1)} (h : MeasurePreserving e (volume.prod volume) volume)
    {f : V (n + 1) → ℝ≥0∞} (m : Measurable f) : ∫⁻ x, f x = ∫⁻ s, ∫⁻ x, f (e (s, x)) := by
  rw [← h.lintegral_comp m]; /-> ⊢ ∫⁻ (a : ℝ × V n), f (e a) ∂volume.prod volume = ∫⁻ (s : ℝ) (x : V n), f (e (s, x)) -/ exact lintegral_prod _ (m.comp h.measurable).aemeasurable

lemma Int.cons {f : V (n + 1) → ℝ} {a : ℝ} :
    Int volume f a ↔ Int (volume.prod volume) (fun z : ℝ × V n => f (Fin.cons z.1 z.2)) a := by
  have h := (volume_preserving_piFinSuccAbove (fun _ : Fin (n + 1) => ℝ) 0).symm
  --> h : MeasurePreserving (⇑(MeasurableEquiv.piFinSuccAbove (fun x => ℝ) 0).symm) volume volume
  rw [Int, ← h.integrable_comp_emb (MeasurableEquiv.measurableEmbedding _), ← h.integral_comp']
  --> ⊢ Integrable (f ∘ ⇑(MeasurableEquiv.piFinSuccAbove (fun x => ℝ) 0).symm) volume ∧ ∫ (x : ℝ × (Fin n → ℝ)), f ((MeasurableEquiv.piFinSuccAbove (fun x => ℝ) 0).symm x) ∂volume = a ↔ …
  simp [Int, Function.comp_def, Fin.consEquiv, Measure.volume_eq_prod]

def sq2 {ι : Type} [Fintype ι] (x : ι → ℝ) : ℝ := ∑ i, x i ^ 2
lemma sq2_nonneg {ι : Type} [Fintype ι] (x : ι → ℝ) : 0 ≤ sq2 x := by unfold sq2; positivity
lemma le_sq2 {ι : Type} [Fintype ι] (x : ι → ℝ) (i) : x i ^ 2 ≤ sq2 x :=
  Finset.single_le_sum (f := fun i => x i ^ 2) (fun _ _ => sq_nonneg _) (Finset.mem_univ i)
@[fun_prop] lemma sq2_cd {k} : ContDiff ℝ k (sq2 : V n → ℝ) := by unfold sq2; /-> ⊢ ContDiff ℝ k fun x => ∑ i, x i ^ 2 -/ fun_prop
@[fun_prop] lemma sq2_diff : Differentiable ℝ (sq2 : V n → ℝ) := by unfold sq2; /-> ⊢ Differentiable ℝ fun x => ∑ i, x i ^ 2 -/ fun_prop
@[fun_prop] lemma sq2_cont : Continuous (sq2 : V n → ℝ) := sq2_diff.continuous
@[fun_prop] lemma sq2_meas : Measurable (sq2 : V n → ℝ) := sq2_cont.measurable

def pd (i : Fin n) (f : V n → ℝ) (x : V n) : ℝ := fderiv ℝ f x (Pi.single i 1)
def gr (f : V n → ℝ) (x : V n) : ℝ := sq2 fun i => pd i f x

section
variable {f g : V n → ℝ} {i : Fin n}
lemma clm_eq (L : V n →L[ℝ] ℝ) (v : V n) : L v = ∑ i, L (Pi.single i 1) * v i := by
  conv_lhs => rw [pi_eq_sum_univ' v]
  --> ⊢ L (∑ i, v i • Pi.single i 1) = ∑ i, L (Pi.single i 1) * v i
  simp [mul_comm]
@[simp] lemma pd_const (c : ℝ) : pd i (fun _ => c) = fun _ => 0 := by ext; /-> x✝ : V n  ⊢ pd i (fun x => c) x✝ = 0 -/ simp [pd]
@[simp] lemma pd_coord (j : Fin n) : pd i (fun x => x j) = fun _ => if j = i then 1 else 0 := by
  ext x; /-> x : V n  ⊢ pd i (fun x => x j) x = if j = i then 1 else 0 -/ simp [pd, (hasFDerivAt_apply (𝕜 := ℝ) j x).fderiv, Pi.single_apply]
lemma pd_add (h : Differentiable ℝ f) (k : Differentiable ℝ g) :
    pd i (fun x => f x + g x) = fun x => pd i f x + pd i g x := by
  ext x; /-> x : V n  ⊢ pd i (fun x => f x + g x) x = pd i f x + pd i g x -/ simp [pd, fderiv_fun_add (h x) (k x)]
lemma pd_sub (h : Differentiable ℝ f) (k : Differentiable ℝ g) :
    pd i (fun x => f x - g x) = fun x => pd i f x - pd i g x := by
  ext x; /-> x : V n  ⊢ pd i (fun x => f x - g x) x = pd i f x - pd i g x -/ simp [pd, fderiv_fun_sub (h x) (k x)]
lemma pd_mul (h : Differentiable ℝ f) (k : Differentiable ℝ g) :
    pd i (fun x => f x * g x) = fun x => f x * pd i g x + g x * pd i f x := by
  ext x; /-> x : V n  ⊢ pd i (fun x => f x * g x) x = f x * pd i g x + g x * pd i f x -/ simp [pd, fderiv_fun_mul (h x) (k x)]
lemma pd_sum {ι : Type} {f : ι → V n → ℝ} (s : Finset ι) (h : ∀ j, Differentiable ℝ (f j)) :
    pd i (fun x => ∑ j ∈ s, f j x) = fun x => ∑ j ∈ s, pd i (f j) x := by
  ext x; /-> x : V n  ⊢ pd i (fun x => ∑ j ∈ s, f j x) x = ∑ j ∈ s, pd i (f j) x -/ simp [pd, fderiv_fun_sum fun j (_ : j ∈ s) => h j x]
lemma pd_comp {u : ℝ → ℝ} (k : Differentiable ℝ u) (h : Differentiable ℝ f) :
    pd i (fun x => u (f x)) = fun x => deriv u (f x) * pd i f x := by
  ext x; /-> x : V n  ⊢ pd i (fun x => u (f x)) x = deriv u (f x) * pd i f x -/ exact congr($(((k _).hasDerivAt.comp_hasFDerivAt x (h x).hasFDerivAt).fderiv) _)
@[simp] lemma pd_sq2 : pd i sq2 = fun x => 2 * x i := by
  unfold sq2; /-> ⊢ (pd i fun x => ∑ i, x i ^ 2) = fun x => 2 * x i -/ simp (disch := fun_prop) [pd_sum, sq, pd_mul, Finset.sum_add_distrib, two_mul]
@[fun_prop] lemma pd_cont (h : ContDiff ℝ 1 f) : Continuous (pd i f) :=
  (h.continuous_fderiv one_ne_zero).clm_apply continuous_const

/-- Continuous with compact support. -/
lemma bd_cc (h : Continuous f) (k : HasCompactSupport f) : Bd f ∧ Integrable f :=
  ⟨⟨h.measurable, h.bounded_above_of_compact_support k⟩, h.integrable_of_hasCompactSupport k⟩
end

lemma four_aux {a b c d : ℝ≥0∞} (h : a ≤ c) (k : b ≤ c) (l : a * b ≤ c * d) : a + b ≤ c + d := by
  induction c with | top => simp | coe c =>
  induction d with | top => simp | coe d =>
  induction a with | top => simp at h | coe a =>
  induction b with | top => simp at k | coe b =>
  norm_cast at *
  rw [← NNReal.coe_le_coe] at *
  push_cast at *
  rcases c.coe_nonneg.eq_or_lt with e | e
  · linarith [d.coe_nonneg]
  · nlinarith [mul_nonneg (sub_nonneg.2 h) (sub_nonneg.2 k)]

lemma four_one {a b c d : ℝ → ℝ≥0∞} (ma : Measurable a) (mb : Measurable b) (mc : Measurable c)
    (md : Measurable d) (h : ∀ x y, a x * b y ≤ c (x ⊔ y) * d (x ⊓ y)) :
    (∫⁻ x, a x) * ∫⁻ x, b x ≤ (∫⁻ x, c x) * ∫⁻ x, d x := by
  have e {a b : ℝ → ℝ≥0∞} (ma : Measurable a) (mb : Measurable b) :
      2 * ((∫⁻ x, a x) * ∫⁻ x, b x) = ∫⁻ x, ∫⁻ y, a x * b y + a y * b x := by
    simp only [lintegral_add_left (mb.const_mul _), lintegral_add_left (ma.mul_const _),
      lintegral_const_mul _ mb, lintegral_mul_const _ ma, two_mul]
  rw [← ENNReal.mul_le_mul_iff_right (a := 2) (by simp) (by simp), e ma mb, e mc md]
  --> ⊢ ∫⁻ (x : ℝ) (y : ℝ), a x * b y + a y * b x ≤ ∫⁻ (x : ℝ) (y : ℝ), c x * d y + c y * d x
  refine lintegral_mono fun x => lintegral_mono fun y => ?_
  --> x y : ℝ  ⊢ a x * b y + a y * b x ≤ c x * d y + c y * d x
  wlog l : y ≤ x generalizing x y
  --> this : ∀ (x y : ℝ), y ≤ x → a x * b y + a y * b x ≤ c x * d y + c y * d x;  l : ¬y ≤ x
  · simpa [add_comm] using this y x (le_of_not_ge l)
  --> l : y ≤ x
  refine four_aux (by simpa [l] using h x y) (by simpa [l] using h y x) ?_
  --> ⊢ a x * b y * (a y * b x) ≤ c x * d y * (c y * d x)
  refine le_trans (le_of_eq (by ring)) ((mul_le_mul' (h x x) (h y y)).trans_eq ?_)
  --> ⊢ c (max x x) * d (min x x) * (c (max y y) * d (min y y)) = c x * d y * (c y * d x)
  simp only [max_self, min_self]; /-> ⊢ c x * d x * (c y * d y) = c x * d y * (c y * d x) -/ ring

lemma four_lint {a b c d : V n → ℝ≥0∞} (ma : Measurable a) (mb : Measurable b) (mc : Measurable c)
    (md : Measurable d) (h : ∀ x y, a x * b y ≤ c (x ⊔ y) * d (x ⊓ y)) :
    (∫⁻ x, a x) * ∫⁻ x, b x ≤ (∫⁻ x, c x) * ∫⁻ x, d x := by
  induction n with
  --> a b c d : V 0 → ℝ≥0∞;  h : ∀ (x y : V 0), a x * b y ≤ c (x ⊔ y) * d (x ⊓ y)
  --> ⊢ (∫⁻ (x : V 0), a x) * ∫⁻ (x : V 0), b x ≤ (∫⁻ (x : V 0), c x) * ∫⁻ (x : V 0), d x
  | zero => simpa [Measure.volume_pi_eq_dirac (0 : V 0)] using h 0 0
  | succ n ih =>
    --> ih : ∀ {a b c d : V n → ℝ≥0∞}, Measurable a → Measurable b → Measurable c → Measurable d → (∀ (x y : V n), a x * b y ≤ c (x ⊔ y) * d (x ⊓ y)) → (∫⁻ (x : V n), a x) * ∫⁻ (x : V n), b x ≤ (∫⁻ (x : V n), c x) * ∫⁻ (x : V n), d x
    --> a b c d : V (n + 1) → ℝ≥0∞;  h : ∀ (x y : V (n + 1)), a x * b y ≤ c (x ⊔ y) * d (x ⊓ y)
    --> ⊢ (∫⁻ (x : V (n + 1)), a x) * ∫⁻ (x : V (n + 1)), b x ≤ (∫⁻ (x : V (n + 1)), c x) * ∫⁻ (x : V (n + 1)), d x
    have m := (mp_cons (n := n)).measurable
    --> m : Measurable fun z => Fin.cons z.1 z.2
    rw [lint_mp mp_cons ma, lint_mp mp_cons mb, lint_mp mp_cons mc, lint_mp mp_cons md]
    --> ⊢ (∫⁻ (s : ℝ) (x : V n), a (Fin.cons (s, x).1 (s, x).2)) * ∫⁻ (s : ℝ) (x : V n), b (Fin.cons (s, x).1 (s, x).2) ≤ (∫⁻ (s : ℝ) (x : V n), c (Fin.cons (s, x).1 (s, x).2)) * ∫⁻ (s : ℝ) (x : V n), d (Fin.cons (s, x).1 (s, x).2)
    refine four_one (ma.comp m).lintegral_prod_right' (mb.comp m).lintegral_prod_right'
      (mc.comp m).lintegral_prod_right' (md.comp m).lintegral_prod_right' fun s t => ?_
    --> s t : ℝ
    --> ⊢ (∫⁻ (x : V n), a (Fin.cons (s, x).1 (s, x).2)) * ∫⁻ (x : V n), b (Fin.cons (t, x).1 (t, x).2) ≤ (∫⁻ (x : V n), c (Fin.cons (max s t, x).1 (max s t, x).2)) * ∫⁻ (x : V n), d (Fin.cons (min s t, x).1 (min s t, x).2)
    have k {s : ℝ} := m.comp (measurable_prodMk_left (x := s))
    --> k : ∀ {s : ℝ}, Measurable ((fun z => Fin.cons z.1 z.2) ∘ Prod.mk s)
    refine ih (ma.comp k) (mb.comp k) (mc.comp k) (md.comp k) fun x y => (h _ _).trans_eq ?_
    --> x y : V n
    --> ⊢ c (Fin.cons (s, x).1 (s, x).2 ⊔ Fin.cons (t, y).1 (t, y).2) * d (Fin.cons (s, x).1 (s, x).2 ⊓ Fin.cons (t, y).1 (t, y).2) = c (Fin.cons (max s t, x ⊔ y).1 (max s t, x ⊔ y).2) * d (Fin.cons (min s t, x ⊓ y).1 (min s t, x ⊓ y).2)
    congr 2 <;> ext i <;> cases i using Fin.cases <;> simp

/-- The tuple `s, x, r`. -/
def ext2 (s : ℝ) (x : V n) (r : ℝ) : V (n + 2) := Fin.cons s (Fin.snoc x r : V (n + 1))

lemma four_lint2 {a : V (n + 2) → ℝ≥0∞} {b : V n → ℝ≥0∞} {c d : V (n + 1) → ℝ≥0∞} (ma : Measurable a)
    (mb : Measurable b) (mc : Measurable c) (md : Measurable d)
    (h : ∀ s r (x y : V n), a (ext2 s x r) * b y ≤ c (Fin.cons s (x ⊔ y)) * d (Fin.snoc (x ⊓ y) r)) :
    (∫⁻ x, a x) * ∫⁻ x, b x ≤ (∫⁻ x, c x) * ∫⁻ x, d x := by
  have k {n} {s : ℝ} := (mp_cons (n := n)).measurable.comp (measurable_prodMk_left (x := s))
  --> k : ∀ {n : ℕ} {s : ℝ}, Measurable ((fun z => Fin.cons z.1 z.2) ∘ Prod.mk s)
  have l {s : ℝ} := (mp_snoc (n := n)).measurable.comp (measurable_prodMk_left (x := s))
  --> l : ∀ {s : ℝ}, Measurable ((fun z => Fin.snoc z.2 z.1) ∘ Prod.mk s)
  nth_rw 1 [lint_mp mp_cons ma, lint_mp mp_cons mc, lint_mp mp_snoc md]
  --> ⊢ (∫⁻ (s : ℝ) (x : V (n + 1)), a (Fin.cons (s, x).1 (s, x).2)) * ∫⁻ (x : V n), b x ≤ (∫⁻ (s : ℝ) (x : V n), c (Fin.cons (s, x).1 (s, x).2)) * ∫⁻ (s : ℝ) (x : V n), d (Fin.snoc (s, x).2 (s, x).1)
  refine le_trans ?_ (lintegral_lintegral_mul (mc.comp mp_cons.measurable).lintegral_prod_right'.aemeasurable
    (md.comp mp_snoc.measurable).lintegral_prod_right'.aemeasurable).le
  --> ⊢ … ≤ ∫⁻ (x : ℝ) (y : ℝ), (∫⁻ (y : V n), (c ∘ fun z => Fin.cons z.1 z.2) (x, y)) * ∫⁻ (y_1 : V n), (d ∘ fun z => Fin.snoc z.2 z.1) (y, y_1)
  refine (lintegral_mul_const_le _ _).trans (lintegral_mono fun s => ?_)
  --> s : ℝ
  --> ⊢ (∫⁻ (x : V (n + 1)), a (Fin.cons (s, x).1 (s, x).2)) * ∫⁻ (x : V n), b x ≤ ∫⁻ (y : ℝ), (∫⁻ (y : V n), (c ∘ fun z => Fin.cons z.1 z.2) (s, y)) * …
  erw [lint_mp mp_snoc (ma.comp k)]
  --> ⊢ (∫⁻ (s_1 : ℝ) (x : V n), (a ∘ (fun z => Fin.cons z.1 z.2) ∘ Prod.mk s) (Fin.snoc (s_1, x).2 (s_1, x).1)) * ∫⁻ (x : V n), b x ≤ …
  exact (lintegral_mul_const_le _ _).trans (lintegral_mono fun r =>
    four_lint ((ma.comp k).comp l) mb (mc.comp k) (md.comp l) (h s r))

/-- Nonnegative, bounded and integrable. -/
structure Pos (f : V n → ℝ) : Prop where
  b : Bd f
  i : Integrable f
  p : ∀ x, 0 ≤ f x

lemma Pos.le_iff {k l m} {a : V n → ℝ} {b : V k → ℝ} {c : V l → ℝ} {d : V m → ℝ} (ha : Pos a) (hb : Pos b)
    (hc : Pos c) (hd : Pos d) (h : (∫⁻ x, .ofReal (a x)) * ∫⁻ x, .ofReal (b x) ≤
      (∫⁻ x, .ofReal (c x)) * ∫⁻ x, .ofReal (d x)) : (∫ x, a x) * ∫ x, b x ≤ (∫ x, c x) * ∫ x, d x := by
  have e {n} {f : V n → ℝ} (h : Pos f) := Int.lint ⟨h.i, rfl⟩ h.p
  --> e : ∀ {n : ℕ} {f : V n → ℝ}, Pos f → ∫⁻ (x : V n), ENNReal.ofReal (f x) = ENNReal.ofReal (∫ (x : V n), f x)
  rwa [e ha, e hb, e hc, e hd, ← ofReal_mul (integral_nonneg ha.p), ← ofReal_mul (integral_nonneg hc.p),
    ofReal_le_ofReal_iff (mul_nonneg (integral_nonneg hc.p) (integral_nonneg hd.p))] at h

def Four (a b : V n → ℝ) : Prop := ∀ x y, a x * b y ≤ a (x ⊔ y) * b (x ⊓ y)

def Four2 (a : V (n + 2) → ℝ) (b : V n → ℝ) (c : V (n + 1) → ℝ) (d : V (n + 1) → ℝ := c) : Prop :=
  ∀ s r (x y : V n), a (ext2 s x r) * b y ≤ c (Fin.cons s (x ⊔ y)) * d (Fin.snoc (x ⊓ y) r)

lemma four_int {a b c d : V n → ℝ} (ha : Pos a) (hb : Pos b) (hc : Pos c) (hd : Pos d)
    (h : ∀ x y, a x * b y ≤ c (x ⊔ y) * d (x ⊓ y)) : (∫ x, a x) * ∫ x, b x ≤ (∫ x, c x) * ∫ x, d x :=
  ha.le_iff hb hc hd <| four_lint ha.b.1.ennreal_ofReal hb.b.1.ennreal_ofReal hc.b.1.ennreal_ofReal
    hd.b.1.ennreal_ofReal fun x y => by
      --> ⊢ ENNReal.ofReal (a x) * ENNReal.ofReal (b y) ≤ ENNReal.ofReal (c (x ⊔ y)) * ENNReal.ofReal (d (x ⊓ y))
      rw [← ofReal_mul (ha.p _), ← ofReal_mul (hc.p _)]; /-> ⊢ ENNReal.ofReal (a x * b y) ≤ ENNReal.ofReal (c (x ⊔ y) * d (x ⊓ y)) -/ exact ofReal_le_ofReal (h x y)

lemma four_int2 {a : V (n + 2) → ℝ} {b c d} (ha : Pos a) (hb : Pos b) (hc : Pos c) (hd : Pos d)
    (h : Four2 a b c d) : (∫ x, a x) * ∫ x, b x ≤ (∫ x, c x) * ∫ x, d x :=
  ha.le_iff hb hc hd <| four_lint2 ha.b.1.ennreal_ofReal hb.b.1.ennreal_ofReal hc.b.1.ennreal_ofReal
    hd.b.1.ennreal_ofReal fun s r x y => by
      --> ⊢ ENNReal.ofReal (a (ext2 s x r)) * ENNReal.ofReal (b y) ≤ ENNReal.ofReal (c (Fin.cons s (x ⊔ y))) * ENNReal.ofReal (d (Fin.snoc (x ⊓ y) r))
      rw [← ofReal_mul (ha.p _), ← ofReal_mul (hc.p _)]; /-> ⊢ ENNReal.ofReal (a (ext2 s x r) * b y) ≤ ENNReal.ofReal (c (Fin.cons s (x ⊔ y)) * d (Fin.snoc (x ⊓ y) r)) -/ exact ofReal_le_ofReal (h s r x y)

end W
end
end

section -- W.Heat

/-! Gaussian smoothing. -/
open MeasureTheory Real Filter Topology Set ProbabilityTheory
noncomputable section
namespace W
variable {n : ℕ} {t : ℝ} [ht : Fact (0 < t)] {f g : V n → ℝ}

def gau (t : ℝ) (x : V n) : ℝ := (√(2 * π * t))⁻¹ ^ n * exp (-(2 * t)⁻¹ * sq2 x)

lemma gau_pos (x : V n) : 0 < gau t x := by have := ht.1; unfold gau; /-> this : 0 < t  ⊢ 0 < (√(2 * π * t))⁻¹ ^ n * rexp (-(2 * t)⁻¹ * sq2 x) -/ positivity
@[fun_prop] lemma gau_cd : ContDiff ℝ 1 (gau (n := n) t) := by unfold gau; /-> ⊢ ContDiff ℝ 1 fun x => (√(2 * π * t))⁻¹ ^ n * rexp (-(2 * t)⁻¹ * sq2 x) -/ fun_prop
lemma bd_exp {c : ℝ} (h : 0 < c) : Bd fun x : V n => exp (-c * sq2 x) :=
  ⟨by fun_prop, 1, fun x => by simp [h, sq2_nonneg]⟩
@[fun_prop] lemma gau_bd : Bd (gau (n := n) t) := (Bd.const _).mul (bd_exp (by simp [ht.1]))
lemma gau_comm (x y : V n) : gau t (x - y) = gau t (y - x) := by simp [gau, sq2, sub_sq_comm (x _)]

lemma gau_one (a b c : ℝ) : Int volume (fun s : ℝ => (√(2 * π * t))⁻¹ * exp (-(2 * t)⁻¹ * s ^ 2) *
    ((a + b * s) ^ 2 + c)) (a ^ 2 + t * b ^ 2 + c) := by
  have h := ht.1
  --> h : 0 < t
  lift t to NNReal using h.le
  --> t : NNReal;  ht : Fact (0 < ↑t);  h : 0 < ↑t
  --> ⊢ Int ℙ (fun s => (√(2 * π * ↑t))⁻¹ * rexp (-(2 * ↑t)⁻¹ * s ^ 2) * ((a + b * s) ^ 2 + c)) (a ^ 2 + ↑t * b ^ 2 + c)
  have h : t ≠ 0 := ne_of_gt h
  have m := memLp_id_gaussianReal (μ := 0) (v := t) 2
  --> m : MemLp id (↑2) (gaussianReal 0 t)
  have h0 : Int (gaussianReal 0 t) (fun _ => 1) 1 := ⟨by simp, by simp⟩
  --> h0 : Int (gaussianReal 0 t) (fun x => 1) 1
  have h1 : Int (gaussianReal 0 t) (fun s => s) 0 := ⟨m.integrable (by simp), by simp⟩
  have h2 : Int (gaussianReal 0 t) (· ^ 2) t := ⟨m.integrable_sq,
    (variance_of_integral_eq_zero aemeasurable_id h1.2).symm.trans variance_id_gaussianReal⟩
  obtain ⟨k, l⟩ := ((h0.mul (a ^ 2 + c)).add (h1.mul (2 * a * b))).add (h2.mul (b ^ 2))
  --> k : Integrable (fun x => (a ^ 2 + c) * 1 + 2 * a * b * x + b ^ 2 * x ^ 2) (gaussianReal 0 t)
  --> l : ∫ (x : ℝ), (fun x => (a ^ 2 + c) * 1 + 2 * a * b * x + b ^ 2 * x ^ 2) x ∂gaussianReal 0 t = (a ^ 2 + c) * 1 + 2 * a * b * 0 + b ^ 2 * ↑t
  rw [integral_gaussianReal_eq_integral_smul h] at l
  --> l : ∫ (x : ℝ), gaussianPDFReal 0 t x • ((a ^ 2 + c) * 1 + 2 * a * b * x + b ^ 2 * x ^ 2) = …
  rw [gaussianReal_of_var_ne_zero _ h, integrable_withDensity_iff_integrable_smul' (by fun_prop)
    (by simp [gaussianPDF_lt_top])] at k
  --> k : Integrable (fun x => (gaussianPDF 0 t x).toReal • ((a ^ 2 + c) * 1 + 2 * a * b * x + b ^ 2 * x ^ 2)) ℙ
  simp only [toReal_gaussianPDF] at k
  --> k : Integrable (fun x => gaussianPDFReal 0 t x • ((a ^ 2 + c) * 1 + 2 * a * b * x + b ^ 2 * x ^ 2)) ℙ
  exact Int.congr ⟨k, l⟩ (fun s => by simp only [gaussianPDFReal, smul_eq_mul]; /-> s : ℝ  ⊢ (√(2 * π * ↑t))⁻¹ * rexp (-(s - 0) ^ 2 / (2 * ↑t)) * ((a ^ 2 + c) * 1 + 2 * a * b * s + b ^ 2 * s ^ 2) = … -/ ring_nf)

lemma gau_sq (a : ℝ) (b : V n) :
    Int volume (fun x => gau t x * (a + ∑ i, b i * x i) ^ 2) (a ^ 2 + t * sq2 b) := by
  induction n generalizing a with
  --> b : V 0
  | zero => simp [Int, gau, sq2, Measure.volume_pi_eq_dirac (0 : V 0)]
  | succ n ih =>
    --> ih : ∀ (a : ℝ) (b : V n), Int ℙ (fun x => gau t x * (a + ∑ i, b i * x i) ^ 2) (a ^ 2 + t * sq2 b)
    --> b : V (n + 1)
    refine Int.cons.2 (((gau_one (t := t) a (b 0) _).prod (fun s => (ih _ (Fin.tail b)).mul _)
      fun s x => by have := gau_pos (t := t) x; positivity).congr (fun z => ?_) ?_)
    --> z : ℝ × V n
    --> ⊢ (√(2 * π * t))⁻¹ * rexp (-(2 * t)⁻¹ * z.1 ^ 2) * (gau t z.2 * (a + b 0 * z.1 + ∑ i, Fin.tail b i * z.2 i) ^ 2) = gau t (Fin.cons z.1 z.2) * (a + ∑ i, b i * Fin.cons z.1 z.2 i) ^ 2
    all_goals simp only [gau, sq2, Fin.sum_univ_succ, Fin.tail, Fin.cons_zero, Fin.cons_succ, mul_add, exp_add]; ring

lemma gau_int : Int volume (gau (n := n) t) 1 := by simpa [sq2] using gau_sq (t := t) 1 (0 : V n)
@[fun_prop] lemma gau_integrable : Integrable (gau (n := n) t) := gau_int.1
lemma gau_mom (a : ℝ) (i : Fin n) : Int volume (fun x => gau t x * (a + x i) ^ 2) (a ^ 2 + t) := by
  simpa [sq2, Pi.single_apply] using gau_sq (t := t) a (Pi.single i 1)

def G (t : ℝ) (f : V n → ℝ) (x : V n) : ℝ := ∫ y, gau t (y - x) * f y

@[fun_prop] lemma gau_shift (x : V n) : Integrable fun y => gau t (y - x) := gau_int.1.comp_sub_right x
lemma G_int (h : Bd f) (x : V n) : Int volume (fun y => gau t y * f (y + x)) (G t f x) :=
  ((Int.of _ _ (h.int_mul (gau_shift x))).shift x).congr (by simp) rfl
lemma G_mono (h : Bd f) (k : Bd g) (l : ∀ x, f x ≤ g x) (x) : G t f x ≤ G t g x :=
  (G_int h x).le (G_int k x) fun y => mul_le_mul_of_nonneg_left (l _) (gau_pos _).le
lemma G_const (c : ℝ) (x : V n) : G t (fun _ => c) x = c :=
  (G_int (.const c) x).2.symm.trans (Int.congr (gau_int (t := t).mul c)).2
lemma G_lin (h : Bd f) (k : Bd g) (a b : ℝ) :
    G t (fun x => a * f x + b * g x) = fun x => a * G t f x + b * G t g x := funext fun x =>
  (G_int (by fun_prop) x).2.symm.trans (Int.congr (((G_int (t := t) h x).mul a).add ((G_int (t := t) k x).mul b))).2
@[fun_prop] lemma Bd.G (h : Bd f) : Bd (G t f) := by
  refine ⟨(StronglyMeasurable.integral_prod_right (Measurable.stronglyMeasurable (by fun_prop))).measurable,
    h.2.imp fun C k x => ?_⟩
  --> C : ℝ;  k : ∀ (x : V n), |f x| ≤ C;  x : V n  ⊢ |W.G t f x| ≤ C
  simp only [abs_le, forall_and] at *
  --> k : (∀ (x : V n), -C ≤ f x) ∧ ∀ (x : V n), f x ≤ C  ⊢ -C ≤ W.G t f x ∧ W.G t f x ≤ C
  exact ⟨(G_const _ x).ge.trans (G_mono (.const _) h k.1 x), (G_mono h (.const _) k.2 x).trans (G_const _ x).le⟩

lemma G_symm (h : Bd f) (k : Integrable g) : Int volume (fun x => f x * G t g x) (∫ x, g x * G t f x) := by
  have := (show Bd fun z : V n × V n => f z.1 by fun_prop).mul_int
    (k.convolution_integrand (.mul ℝ ℝ) (gau_integrable (t := t) (n := n)))
  --> this : Integrable (fun x => f x.1 * ((ContinuousLinearMap.mul ℝ ℝ) (g x.2)) (gau t (x.1 - x.2))) (ℙ.prod ℙ)
  have l := Int.of _ _ this
  --> l : Int (ℙ.prod ℙ) (fun x => f x.1 * ((ContinuousLinearMap.mul ℝ ℝ) (g x.2)) (gau t (x.1 - x.2))) (∫ (x : V n × V n), f x.1 * ((ContinuousLinearMap.mul ℝ ℝ) (g x.2)) (gau t (x.1 - x.2)) ∂ℙ.prod ℙ)
  refine l.left.congr (fun x => ?_) (l.swap.left.2.symm.trans (congrArg _ (funext fun x => ?_)))
  --> x : V n
  --> ⊢ ∫ (y : V n), f (x, y).1 * ((ContinuousLinearMap.mul ℝ ℝ) (g (x, y).2)) (gau t ((x, y).1 - (x, y).2)) = f x * G t g x
  all_goals simp only [G, ← integral_const_mul, ContinuousLinearMap.mul_apply', gau_comm x]; congr 1; ext; ring

lemma Pos.G (h : Pos f) : Pos (G t f) := ⟨h.b.G, by simpa using (G_symm (t := t) (.const 1) h.i).1,
  fun x => integral_nonneg fun y => mul_nonneg (gau_pos _).le (h.p _)⟩
lemma Pos.gau (h : Pos f) (x) : Pos fun y => gau t (y - x) * f y :=
  have := h.b
  ⟨by fun_prop, by fun_prop, fun y => mul_nonneg (gau_pos _).le (h.p _)⟩

lemma G_pos (h : Pos f) {s} (o : IsOpen s) (e : s.Nonempty) (k : ∀ x ∈ s, 0 < f x) (x) : 0 < G t f x :=
  (integral_pos_iff_support_of_nonneg (h.gau x).p (h.gau x).i).2 <|
    (o.measure_pos _ e).trans_le <| measure_mono fun y hy => (mul_pos (gau_pos _) (k y hy)).ne'

lemma G_sq2 (h : Pos f) {a} (k : Int volume (fun x => f x * (1 + t * (sq2 x + n * t))) a) :
    Int volume (fun x => (1 + t * sq2 x) * G t f x) a := by
  have := h.b
  --> this : Bd f
  refine (k.prod (ν := volume) (F := fun y x => (1 + t * sq2 x) * (gau t (y - x) * f y)) (fun y => ?_)
    fun y x => mul_nonneg (by nlinarith [ht.1, sq2_nonneg x]) ((h.gau x).p y)).swap.left.congr
    fun x => integral_const_mul (1 + t * sq2 x) _
  --> y : V n
  --> ⊢ Int ℙ (fun x => (1 + t * sq2 x) * (gau t (y - x) * f y)) (f y * (1 + t * (sq2 y + ↑n * t)))
  refine (((gau_int (t := t).add ((Int.sum .univ fun i => gau_mom (t := t) (y i) i).mul t)).mul (f y)).shift (-y)).congr
    (fun x => ?_) (by simp [sq2, Finset.sum_add_distrib])
  --> x : V n  ⊢ f y * (gau t (x + -y) + t * ∑ i, gau t (x + -y) * (y i + (x + -y) i) ^ 2) = …
  simp [← Finset.mul_sum, ← sub_eq_add_neg, gau_comm x, sq2]; /-> ⊢ f y * (gau t (y - x) + t * (gau t (y - x) * ∑ i, x i ^ 2)) = (1 + t * ∑ i, x i ^ 2) * (gau t (y - x) * f y) -/ ring

lemma pd_gau (i : Fin n) (x) : pd i (gau t) x = -x i / t * gau t x := by
  unfold gau; simp (disch := fun_prop) only [pd_mul, pd_comp differentiable_exp, pd_const, pd_sq2, Real.deriv_exp]; /-> ⊢ (√(2 * π * t))⁻¹ ^ n * (rexp (-(2 * t)⁻¹ * sq2 x) * (-(2 * t)⁻¹ * (2 * x i) + sq2 x * 0)) + rexp (-(2 * t)⁻¹ * sq2 x) * 0 = -x i / t * ((√(2 * π * t))⁻¹ ^ n * rexp (-(2 * t)⁻¹ * sq2 x)) -/ ring

lemma G_deriv (h : Integrable f) :
    ContDiff ℝ 1 (G t f) ∧ ∀ i x, Int volume (fun y => gau t y * f (y + x) * y i) (t * pd i (G t f) x) := by
  have t0 := ht.1
  --> t0 : 0 < t
  have b (i : Fin n) : Bd (pd i (gau t)) := by
    have : Bd fun x : V n => x i * exp (-(2 * t)⁻¹ * sq2 x) := ⟨by fun_prop, 1 + 2 * t, fun x => by
      --> x : V n  ⊢ |(fun x => x i * rexp (-(2 * t)⁻¹ * sq2 x)) x| ≤ 1 + 2 * t
      rw [abs_mul, abs_exp, neg_mul, exp_neg, mul_inv_le_iff₀ (exp_pos _)]
      --> ⊢ |x i| ≤ (1 + 2 * t) * rexp ((2 * t)⁻¹ * sq2 x)
      grw [← add_one_le_exp, ← le_sq2 x i, ← sq_abs]
      --> ⊢ |x i| ≤ (1 + 2 * t) * ((2 * t)⁻¹ * |x i| ^ 2 + 1)
      field_simp
      --> ⊢ |x i| * 2 * t ≤ (1 + 2 * t) * (|x i| ^ 2 + 2 * t)
      nlinarith [mul_nonneg t0.le (sq_nonneg (|x i| - 1)), sq_nonneg |x i|, mul_nonneg t0.le (abs_nonneg (x i))]⟩
    convert this.mul (.const (-(√(2 * π * t))⁻¹ ^ n / t)) using 2
    --> x✝ : V n  ⊢ pd i (gau t) x✝ = x✝ i * rexp (-(2 * t)⁻¹ * sq2 x✝) * (-(√(2 * π * t))⁻¹ ^ n / t)
    rw [pd_gau, gau]; /-> ⊢ -x✝ i / t * ((√(2 * π * t))⁻¹ ^ n * rexp (-(2 * t)⁻¹ * sq2 x✝)) = … -/ ring
  obtain ⟨-, C, hC⟩ := Bd.sum .univ fun i => (b i).abs
  --> C : ℝ;  hC : ∀ (x : V n), |(fun x => ∑ i, |pd i (gau t) x|) x| ≤ C
  have B (x : V n) : ‖fderiv ℝ (gau t) x‖ ≤ C := by
    refine (ContinuousLinearMap.opNorm_le_bound _ (by positivity) fun v => ?_).trans (le_of_abs_le (hC x))
    --> v : V n  ⊢ ‖(fderiv ℝ (gau t) x) v‖ ≤ (fun x => ∑ i, |pd i (gau t) x|) x * ‖v‖
    grw [clm_eq, Finset.sum_mul, norm_sum_le]
    --> ⊢ ∑ i, ‖(fderiv ℝ (gau t) x) (Pi.single i 1) * v i‖ ≤ ∑ i, |pd i (gau t) x| * ‖v‖
    gcongr with i
    --> i : Fin n;  a✝ : i ∈ Finset.univ
    --> ⊢ ‖(fderiv ℝ (gau t) x) (Pi.single i 1) * v i‖ ≤ |pd i (gau t) x| * ‖v‖
    grw [norm_mul, norm_le_pi_norm v i]; /-> ⊢ ‖(fderiv ℝ (gau t) x) (Pi.single i 1)‖ * ‖v‖ ≤ |pd i (gau t) x| * ‖v‖ -/ rfl
  have c := (gau_cd (t := t) (n := n)).continuous_fderiv one_ne_zero
  --> c : Continuous (fderiv ℝ (gau t))
  have m (x : V n) : AEStronglyMeasurable (fun y => f y • fderiv ℝ (gau t) (x - y)) :=
    h.1.smul (c.comp (continuous_sub_left x)).aestronglyMeasurable
  have B' (x y : V n) : ‖f y • fderiv ℝ (gau t) (x - y)‖ ≤ ‖f y‖ * C := by grw [norm_smul, B]
  have I := h.norm.mul_const C
  --> I : Integrable (fun x => ‖f x‖ * C) ℙ
  have D (x) : HasFDerivAt (G t f) (∫ y, f y • fderiv ℝ (gau t) (x - y)) x := by
    have k (x : V n) : Integrable fun y => gau t (y - x) * f y := by fun_prop
    refine hasFDerivAt_integral_of_dominated_of_fderiv_le (F' := fun x y => f y • fderiv ℝ (gau t) (x - y))
      univ_mem (.of_forall fun x => (k x).1) (k x) (m x) (.of_forall fun y x _ => B' x y) I (.of_forall fun y x _ => ?_)
    --> y : V n;  x✝ : x ∈ univ
    --> ⊢ HasFDerivAt (fun x => gau t (y - x) * f y) (f y • fderiv ℝ (gau t) (x - y)) x
    simp only [gau_comm y]
    --> ⊢ HasFDerivAt (fun x => gau t (x - y) * f y) (f y • fderiv ℝ (gau t) (x - y)) x
    exact ((hasFDerivAt_comp_sub y).2 (gau_cd.differentiable one_ne_zero _).hasFDerivAt).mul_const _
  refine ⟨contDiff_one_iff_hasFDerivAt.2 ⟨_, continuous_of_dominated m (fun x => .of_forall (B' x)) I
    (.of_forall fun y => (c.comp (continuous_sub_right y)).const_smul (f y)), D⟩, fun i x => ?_⟩
  --> i : Fin n;  x : V n
  have J := I.mono' (m x) (.of_forall (B' x))
  --> J : Integrable (fun y => f y • fderiv ℝ (gau t) (x - y)) ℙ
  rw [pd, (D x).fderiv, ContinuousLinearMap.integral_apply J]
  --> ⊢ Int ℙ … (t * ∫ (x_1 : V n), (f x_1 • fderiv ℝ (gau t) (x - x_1)) (Pi.single i 1))
  refine (((Int.of _ _ (J.apply_continuousLinearMap (Pi.single i 1))).shift x).mul t).congr fun y => ?_
  --> y : V n
  --> ⊢ t * (f (y + x) • fderiv ℝ (gau t) (x - (y + x))) (Pi.single i 1) = gau t y * f (y + x) * y i
  change t * (f _ * pd i _ _) = _
  --> ⊢ t * (f (y + x) * pd i (gau t) (x - (y + x))) = gau t y * f (y + x) * y i
  rw [pd_gau, gau_comm]; simp; /-> ⊢ t * (f (y + x) * (y i / t * gau t y)) = gau t y * f (y + x) * y i -/ field_simp

lemma G_bessel (h : Integrable f) (k : Bd f) (x) : G t f x ^ 2 + t * gr (G t f) x ≤ G t (f · ^ 2) x := by
  have := ((((G_int (t := t) k x).mul (G t f x)).add
    (Int.sum .univ fun i => ((G_deriv (t := t) h).2 i x).mul (pd i (G t f) x))).mul 2).le
    ((G_int (t := t) (k.pow 2) x).add (gau_sq (t := t) (G t f x) (pd · (G t f) x))) fun y => by
      --> y : V n
      --> ⊢ 2 * (G t f x * (gau t y * f (y + x)) + ∑ i, pd i (G t f) x * (gau t y * f (y + x) * y i)) ≤ gau t y * f (y + x) ^ 2 + gau t y * (G t f x + ∑ i, pd i (G t f) x * y i) ^ 2
      simp only [mul_left_comm (pd _ _ _), ← Finset.mul_sum]
      --> ⊢ 2 * (G t f x * (gau t y * f (y + x)) + gau t y * f (y + x) * ∑ i, pd i (G t f) x * y i) ≤ …
      nlinarith [mul_nonneg (gau_pos (t := t) y).le (sq_nonneg (G t f x + ∑ i, pd i (G t f) x * y i - f (y + x)))]
  --> this : 2 * (G t f x * G t f x + ∑ i, pd i (G t f) x * (t * pd i (G t f) x)) ≤ G t (fun x => f x ^ 2) x + (G t f x ^ 2 + t * sq2 fun x_1 => pd x_1 (G t f) x)
  simp only [mul_left_comm (pd _ _ _), ← Finset.mul_sum, ← sq, gr, sq2] at *
  --> this : 2 * (G t f x ^ 2 + t * ∑ i, pd i (G t f) x ^ 2) ≤ G t (fun x => f x ^ 2) x + (G t f x ^ 2 + t * ∑ i, pd i (G t f) x ^ 2)
  --> ⊢ G t f x ^ 2 + t * ∑ x_1, pd x_1 (G t f) x ^ 2 ≤ G t (fun x => f x ^ 2) x
  linarith

lemma G_sq_le (h : Integrable f) (k : Bd f) (x) : G t f x ^ 2 ≤ G t (f · ^ 2) x :=
  le_of_add_le_of_nonneg_left (G_bessel h k x) (mul_nonneg ht.1.le (sq2_nonneg _))

lemma G_half (k : Bd f) (x) (h : ∀ y, f (y + x) * f (-y + x) = 0) : 2 * G t f x ^ 2 ≤ G t (f · ^ 2) x := by
  have a := (((G_int (t := t) (k.pow 2) x).sub ((G_int (t := t) k x).mul (4 * G t f x))).add
    (gau_int (t := t).mul (2 * G t f x ^ 2)))
  --> a : Int ℙ (fun x_1 => gau t x_1 * f (x_1 + x) ^ 2 - 4 * G t f x * (gau t x_1 * f (x_1 + x)) + 2 * G t f x ^ 2 * gau t x_1) (G t (fun x => f x ^ 2) x - 4 * G t f x * G t f x + 2 * G t f x ^ 2 * 1)
  have := (a.add ⟨a.1.comp_neg, (integral_neg_eq_self _ volume).trans a.2⟩).nonneg fun y => by
    --> y : V n
    --> ⊢ 0 ≤ gau t y * f (y + x) ^ 2 - 4 * G t f x * (gau t y * f (y + x)) + 2 * G t f x ^ 2 * gau t y + (gau t (-y) * f (-y + x) ^ 2 - 4 * G t f x * (gau t (-y) * f (-y + x)) + 2 * G t f x ^ 2 * gau t (-y))
    rw [show gau t (-y) = gau t y by simpa using gau_comm (t := t) 0 y]
    --> ⊢ 0 ≤ … + (gau t y * f (-y + x) ^ 2 - 4 * G t f x * (gau t y * f (-y + x)) + 2 * G t f x ^ 2 * gau t y)
    linear_combination mul_nonneg (gau_pos (t := t) y).le (sq_nonneg (f (y + x) + f (-y + x) - 2 * G t f x)) + 2 * gau t y * h y
  --> this : 0 ≤ G t (fun x => f x ^ 2) x - 4 * G t f x * G t f x + 2 * G t f x ^ 2 * 1 + (G t (fun x => f x ^ 2) x - 4 * G t f x * G t f x + 2 * G t f x ^ 2 * 1)
  linarith

lemma sq_four (a b c d : ℝ) : (a ⊔ b - c ⊔ d) ^ 2 + (a ⊓ b - c ⊓ d) ^ 2 ≤ (a - c) ^ 2 + (b - d) ^ 2 := by
  rcases le_total a b with h | h <;> rcases le_total c d with k | k <;> simp [h, k] <;> nlinarith

lemma sq2_four (a b c d : V n) : sq2 (a ⊔ b - c ⊔ d) + sq2 (a ⊓ b - c ⊓ d) ≤ sq2 (a - c) + sq2 (b - d) := by
  simp only [sq2, ← Finset.sum_add_distrib]
  --> ⊢ ∑ x, ((a ⊔ b - c ⊔ d) x ^ 2 + (a ⊓ b - c ⊓ d) x ^ 2) ≤ ∑ x, ((a - c) x ^ 2 + (b - d) x ^ 2)
  exact Finset.sum_le_sum fun i _ => sq_four _ _ _ _

lemma sq2_four2 (s r s' r' : ℝ) (a b c d : V n) : sq2 (Fin.cons s (a ⊔ b) - Fin.cons s' (c ⊔ d) : V (n + 1)) +
    sq2 (Fin.snoc (a ⊓ b) r - Fin.snoc (c ⊓ d) r' : V (n + 1)) ≤ sq2 (ext2 s a r - ext2 s' c r') + sq2 (b - d) := by
  have := sq2_four a b c d
  --> this : sq2 (a ⊔ b - c ⊔ d) + sq2 (a ⊓ b - c ⊓ d) ≤ sq2 (a - c) + sq2 (b - d)
  unfold sq2 ext2 at *
  --> this : ∑ i, (a ⊔ b - c ⊔ d) i ^ 2 + ∑ i, (a ⊓ b - c ⊓ d) i ^ 2 ≤ ∑ i, (a - c) i ^ 2 + ∑ i, (b - d) i ^ 2
  --> ⊢ ∑ i, … i ^ 2 + ∑ i, … i ^ 2 ≤ ∑ i, (Fin.cons s (Fin.snoc a r) - Fin.cons s' (Fin.snoc c r')) i ^ 2 + ∑ i, (b - d) i ^ 2
  rw [Fin.sum_univ_succ, Fin.sum_univ_castSucc, Fin.sum_univ_succ, Fin.sum_univ_castSucc]
  --> ⊢ … 0 ^ 2 + ∑ i, (Fin.cons s (a ⊔ b) - Fin.cons s' (c ⊔ d)) i.succ ^ 2 + (∑ i, … i.castSucc ^ 2 + (Fin.snoc (a ⊓ b) r - Fin.snoc (c ⊓ d) r') (Fin.last n) ^ 2) ≤ … 0 ^ 2 + (∑ i, (Fin.cons s (Fin.snoc a r) - Fin.cons s' (Fin.snoc c r')) i.castSucc.succ ^ 2 + (Fin.cons s (Fin.snoc a r) - Fin.cons s' (Fin.snoc c r')) (Fin.last n).succ ^ 2) + ∑ i, (b - d) i ^ 2
  simp only [Pi.sub_apply, Fin.cons_zero, Fin.cons_succ, Fin.snoc_castSucc, Fin.snoc_last] at *
  --> this : ∑ x, ((a ⊔ b) x - (c ⊔ d) x) ^ 2 + ∑ x, ((a ⊓ b) x - (c ⊓ d) x) ^ 2 ≤ ∑ x, (a x - c x) ^ 2 + ∑ x, (b x - d x) ^ 2
  --> ⊢ (s - s') ^ 2 + ∑ x, ((a ⊔ b) x - (c ⊔ d) x) ^ 2 + (∑ x, ((a ⊓ b) x - (c ⊓ d) x) ^ 2 + (r - r') ^ 2) ≤ (s - s') ^ 2 + (∑ x, (a x - c x) ^ 2 + (r - r') ^ 2) + ∑ x, (b x - d x) ^ 2
  linarith

lemma exp_four {a b c d k : ℝ} (h : 0 < k) (l : c + d ≤ a + b) :
    exp (-k * a) * exp (-k * b) ≤ exp (-k * c) * exp (-k * d) := by
  simp only [← exp_add, exp_le_exp]; /-> ⊢ -k * a + -k * b ≤ -k * c + -k * d -/ nlinarith

lemma mul_four {a b c d a' b' c' d' : ℝ} (h : a * b ≤ c * d) (k : a' * b' ≤ c' * d') (_ : 0 ≤ c) (_ : 0 ≤ d)
    (_ : 0 ≤ a') (_ : 0 ≤ b') : a * a' * (b * b') ≤ c * c' * (d * d') := by
  linarith [mul_le_mul h k (by positivity) (by positivity)]

lemma Four.G (l : Four f g) (h : Pos f) (k : Pos g) : Four (G t f) (G t g) := fun x y =>
  four_int (h.gau _) (k.gau _) (h.gau _) (k.gau _) fun u v => mul_four (by
    --> ⊢ gau t (u - x) * gau t (v - y) ≤ gau t (u ⊔ v - x ⊔ y) * gau t (u ⊓ v - x ⊓ y)
    refine mul_four le_rfl (exp_four (by simp [ht.1]) (sq2_four ..)) ?_ ?_ ?_ ?_ <;> positivity)
    (l u v) (gau_pos _).le (gau_pos _).le (h.p _) (k.p _)

lemma Four2.G {a c} (l : Four2 a f c) (h : Pos a) (k : Pos f) (m : Pos c) : Four2 (G t a) (G t f) (G t c) :=
  fun _ _ x y => four_int2 (h.gau _) (k.gau _) (m.gau _) (m.gau _) fun s r u v => mul_four (by
    --> ⊢ gau t (ext2 s u r - ext2 x✝¹ x x✝) * gau t (v - y) ≤ gau t (Fin.cons s (u ⊔ v) - Fin.cons x✝¹ (x ⊔ y)) * gau t (Fin.snoc (u ⊓ v) r - Fin.snoc (x ⊓ y) x✝)
    refine mul_four (le_of_eq (by ring)) (exp_four (by simp [ht.1]) (sq2_four2 ..)) ?_ ?_ ?_ ?_ <;> positivity)
    (l s r u v) (gau_pos _).le (gau_pos _).le (h.p _) (k.p _)

/-- Weyl operator for the centre of mass. -/
def weyl (c a : ℝ) (f : V n → ℝ) (x : V n) : ℝ := exp (c * ∑ i, (x i + a / 2)) * f (x + fun _ => a)

lemma G_weyl (c a : ℝ) : G t (weyl c a f) = weyl c (a + c * t) (G t f) := by
  ext x
  --> x : V n  ⊢ G t (weyl c a f) x = weyl c (a + c * t) (G t f) x
  rw [weyl, G, G, ← integral_const_mul, eq_comm, ← integral_add_right_eq_self _ fun _ => a]
  --> ⊢ ∫ (x_1 : Fin n → ℝ), rexp (c * ∑ i, (x i + (a + c * t) / 2)) * (gau t ((x_1 + fun x => a) - (x + fun x => a + c * t)) * f (x_1 + fun x => a)) ∂ℙ = ∫ (y : V n), gau t (y - x) * weyl c a f y
  congr 1; ext y
  --> y : Fin n → ℝ
  --> ⊢ … * (gau t ((y + fun x => a) - (x + fun x => a + c * t)) * f (y + fun x => a)) = gau t (y - x) * weyl c a f y
  simp only [weyl, gau, ← mul_assoc]; congr 1
  --> ⊢ … * (√(2 * π * t))⁻¹ ^ n * rexp (-(2 * t)⁻¹ * sq2 …) = (√(2 * π * t))⁻¹ ^ n * rexp (-(2 * t)⁻¹ * sq2 (y - x)) * rexp (c * ∑ i, (y i + a / 2))
  rw [mul_comm (exp _)]; simp only [mul_assoc, ← exp_add, sq2, Finset.mul_sum, ← Finset.sum_add_distrib]
  --> ⊢ (√(2 * (π * t)))⁻¹ ^ n * rexp (∑ x_1, (c * (x x_1 + (a + c * t) / 2) + -(2 * t)⁻¹ * … x_1 ^ 2)) = (√(2 * (π * t)))⁻¹ ^ n * rexp (∑ x_1, (-(2 * t)⁻¹ * (y - x) x_1 ^ 2 + c * (y x_1 + a / 2)))
  congr 3; ext i
  --> i : Fin n
  --> ⊢ c * (x i + (a + c * t) / 2) + -(2 * t)⁻¹ * … i ^ 2 = -(2 * t)⁻¹ * (y - x) i ^ 2 + c * (y i + a / 2)
  have := ht.1
  --> this : 0 < t
  simp only [Pi.sub_apply, Pi.add_apply]; field_simp; /-> ⊢ c * t * (x i * 2 + (a + c * t)) + -(y i + a - (x i + (a + c * t))) ^ 2 = -(y i - x i) ^ 2 + c * t * (2 * y i + a) -/ ring

lemma gr_int (h : ContDiff ℝ 1 f) (k : HasCompactSupport f) : Integrable (gr f) :=
  int_sum (f := fun i x => pd i f x ^ 2) .univ fun i => by
    --> ⊢ Integrable (fun x => pd i f x ^ 2) ℙ
    obtain ⟨a, b⟩ := bd_cc (pd_cont (i := i) h) (k.fderiv_apply ℝ _)
    --> a : Bd (pd i f);  b : Integrable (pd i f) ℙ
    simpa [sq] using a.mul_int b

lemma G_easy (h : ContDiff ℝ 1 f) (k : HasCompactSupport f) :
    (∫ x, f x ^ 2) - t * ∫ x, gr f x ≤ ∫ x, G t f x ^ 2 := by
  obtain ⟨b, i⟩ := bd_cc h.continuous k
  --> b : Bd f;  i : Integrable f ℙ
  have c (i) := pd_cont (i := i) h
  --> c : ∀ (i : Fin n), Continuous (pd i f)
  have i2 := Int.of (f · ^ 2) volume (by simpa [sq] using b.mul_int i)
  --> i2 : Int ℙ (fun x => f x ^ 2) (∫ (x : V n), f x ^ 2)
  let ν : Measure ℝ := volume.restrict (Ioc 0 1)
  have o (a : ℝ) : Int ν (fun _ => a) a := ⟨integrable_const _, by simp [ν]⟩
  --> o : ∀ (a : ℝ), Int ν (fun x => a) a
  have p (y : V n) := (gau_pos (t := t) y).le
  --> p : ∀ (y : V n), 0 ≤ gau t y
  have A := ((Int.of _ _ (gr_int h k)).mul t).prod (ν := volume) (F := fun x y => gau t y * (∑ i, pd i f x * y i) ^ 2)
    (fun x => by simpa [gr] using gau_sq (t := t) 0 (pd · f x)) fun x y => mul_nonneg (p y) (sq_nonneg _)
  --> A : Int (ℙ.prod ℙ) (fun z => gau t z.2 * (∑ i, pd i f z.1 * z.2 i) ^ 2) (t * ∫ (x : V n), gr f x)
  have B := Int.of (fun z : V n × V n => f z.1 * (gau t z.2 * f (z.2 + z.1))) (volume.prod volume) (by
    --> ⊢ Integrable (fun z => f z.1 * (gau t z.2 * f (z.2 + z.1))) (ℙ.prod ℙ)
    simpa [mul_assoc] using (b.comp (measurable_snd.add measurable_fst)).int_mul (i.mul_prod (gau_integrable (t := t) (n := n))))
  --> B : Int (ℙ.prod ℙ) (fun z => f z.1 * (gau t z.2 * f (z.2 + z.1))) (∫ (x : V n × V n), f x.1 * (gau t x.2 * f (x.2 + x.1)) ∂ℙ.prod ℙ)
  have key := (((gau_int (t := t).mul (∫ x, f x ^ 2)).sub B.swap.left).mul 2).le A.swap.left fun y => by
    --> y : V n
    --> ⊢ 2 * ((∫ (x : V n), f x ^ 2) * gau t y - ∫ (y_1 : V n), f ((y, y_1).2, (y, y_1).1).1 * (gau t ((y, y_1).2, (y, y_1).1).2 * f (((y, y_1).2, (y, y_1).1).2 + ((y, y_1).2, (y, y_1).1).1))) ≤ ∫ (y_1 : V n), gau t ((y, y_1).2, (y, y_1).1).2 * (∑ i, pd i f ((y, y_1).2, (y, y_1).1).1 * ((y, y_1).2, (y, y_1).1).2 i) ^ 2
    have e (x) := clm_eq (fderiv ℝ f x) y
    --> e : ∀ (x : V n), (fderiv ℝ f x) y = ∑ i, (fderiv ℝ f x) (Pi.single i 1) * y i
    simp only [mul_left_comm (f _), integral_const_mul, pd, ← e]
    --> ⊢ 2 * ((∫ (x : V n), f x ^ 2) * gau t y - gau t y * ∫ (a : V n), f a * f (y + a)) ≤ gau t y * ∫ (a : V n), (fderiv ℝ f a) y ^ 2
    have c : Continuous fun x => fderiv ℝ f x y := (h.continuous_fderiv one_ne_zero).clm_apply continuous_const
    obtain ⟨u, v⟩ := bd_cc c (k.fderiv_apply ℝ _)
    --> u : Bd fun x => (fderiv ℝ f x) y;  v : Integrable (fun x => (fderiv ℝ f x) y) ℙ
    have J := Int.of (fun x => fderiv ℝ f x y ^ 2) volume (by simpa [sq] using u.mul_int v)
    --> J : Int ℙ (fun x => (fderiv ℝ f x) y ^ 2) (∫ (x : V n), (fderiv ℝ f x) y ^ 2)
    have := ((i2.add (i2.shift y)).sub ((Int.of fun x => f x * f (y + x)).mul 2)).le
      ((o _).prod (fun s => J.shift (s • y)) (fun _ _ => sq_nonneg _)
        ((u.1.comp (by fun_prop)).pow_const 2)).swap.left fun x => by
      --> x : V n
      --> ⊢ f x ^ 2 + f (x + y) ^ 2 - 2 * (f x * f (y + x)) ≤ ∫ (y_1 : ℝ), (fderiv ℝ f (((x, y_1).2, (x, y_1).1).2 + ((x, y_1).2, (x, y_1).1).1 • y)) y ^ 2 ∂ν
      have c' : Continuous fun s : ℝ => fderiv ℝ f (x + s • y) y := c.comp (by fun_prop)
      have F : Int ν (fun s => fderiv ℝ f (x + s • y) y) (f (x + y) - f x) := ⟨c'.integrableOn_Ioc, by
        --> ⊢ ∫ (x_1 : ℝ), (fun s => (fderiv ℝ f (x + s • y)) y) x_1 ∂ν = f (x + y) - f x
        rw [← intervalIntegral.integral_of_le zero_le_one, intervalIntegral.integral_eq_sub_of_hasDerivAt
          (f := fun s => f (x + s • y)) (fun s _ => (h.differentiable one_ne_zero _).hasFDerivAt.comp_hasDerivAt s
            (by simpa using (hasDerivAt_id s).smul_const y)) (c'.intervalIntegrable _ _)]
        --> ⊢ f (x + 1 • y) - f (x + 0 • y) = f (x + y) - f x
        simp⟩
      have := (F.mul (2 * (f (x + y) - f x))).le ((Int.of (fun s => fderiv ℝ f (x + s • y) y ^ 2) ν
        (by exact (c'.pow 2).integrableOn_Ioc)).add (o ((f (x + y) - f x) ^ 2))) fun s => (two_mul_le_add_sq _ _).trans_eq (add_comm _ _)
      --> this : 2 * (f (x + y) - f x) * (f (x + y) - f x) ≤ ∫ (x_1 : ℝ), (fderiv ℝ f (x + x_1 • y)) y ^ 2 ∂ν + (f (x + y) - f x) ^ 2
      simp only [add_comm y]; /-> ⊢ f x ^ 2 + f (x + y) ^ 2 - 2 * (f x * f (x + y)) ≤ ∫ (y_1 : ℝ), (fderiv ℝ f (x + y_1 • y)) y ^ 2 ∂ν -/ linarith
    --> this : ((∫ (x : V n), f x ^ 2) + ∫ (x : V n), f x ^ 2) - 2 * ∫ (x : V n), f x * f (y + x) ∂ℙ ≤ ∫ (x : V n), (fderiv ℝ f x) y ^ 2
    nlinarith [p y]
  --> key : 2 * ((∫ (x : V n), f x ^ 2) * 1 - ∫ (x : V n × V n), f x.1 * (gau t x.2 * f (x.2 + x.1)) ∂ℙ.prod ℙ) ≤ t * ∫ (x : V n), gr f x
  have B' := B.left
  --> B' : Int ℙ (fun x => ∫ (y : V n), f (x, y).1 * (gau t (x, y).2 * f ((x, y).2 + (x, y).1))) (∫ (x : V n × V n), f x.1 * (gau t x.2 * f (x.2 + x.1)) ∂ℙ.prod ℙ)
  simp only [integral_const_mul, (G_int (t := t) b _).2] at B'
  --> B' : Int ℙ (fun x => f x * G t f x) (∫ (x : V n × V n), f x.1 * (gau t x.2 * f (x.2 + x.1)) ∂ℙ.prod ℙ)
  have := (B'.mul 2).le (i2.add (.of (G t f · ^ 2) volume (by simpa [sq] using (G_symm (t := t) (b.G (t := t)) i).1)))
    fun x => by linarith [two_mul_le_add_sq (f x) (G t f x)]
  --> this : 2 * ∫ (x : V n × V n), f x.1 * (gau t x.2 * f (x.2 + x.1)) ∂ℙ.prod ℙ ≤ (∫ (x : V n), f x ^ 2) + ∫ (x : V n), G t f x ^ 2
  linarith

end W
end
end

section -- W.Hard

/-! The ground-state energy in displacement coordinates, and its penalised form. -/
open MeasureTheory Real Filter Topology Set Problem
noncomputable section
namespace W
variable {n : ℕ} {f g : V n → ℝ} {E : ℝ}

def lat (a : ℝ) : V n := fun j => a * j.val
def Om : Set (V n) := {x | StrictMono (x + lat (9 / 5))}

lemma open_mono (v : V n) : IsOpen {x | StrictMono (x + v)} := by
  simp only [StrictMono, ofPred_forall]
  --> ⊢ IsOpen (⋂ i, ⋂ i_1, ⋂ (_ : i < i_1), {x | (x + v) i < (x + v) i_1})
  exact isOpen_iInter_of_finite fun _ => isOpen_iInter_of_finite fun _ => isOpen_iInter_of_finite fun _ =>
    isOpen_lt (by fun_prop) (by fun_prop)
lemma om_open : IsOpen (Om (n := n)) := open_mono _
lemma lat_mono {a : ℝ} (h : 0 < a) : StrictMono (lat a : V n) := fun i j l => by simpa [lat, h]
lemma om_zero : (0 : V n) ∈ Om := by simpa [Om] using lat_mono (a := 9 / 5) (by norm_num)

structure Test (f : V n → ℝ) : Prop where
  cd : ContDiff ℝ 1 f
  cs : HasCompactSupport f
  om : ∀ x ∉ Om, f x = 0

def dens (E : ℝ) (f : V n → ℝ) (x : V n) : ℝ := gr f x + (sq2 x - E) * f x ^ 2

lemma int_cc (h : Continuous f) (k : HasCompactSupport f) (g : V n → ℝ) (l : Continuous g := by fun_prop) :
    Int volume (fun x => g x * f x ^ 2) (∫ x, g x * f x ^ 2) :=
  ⟨(bd_cc (by fun_prop) (k.mono fun x => by simp)).2, rfl⟩
lemma int_sq (h : Continuous f) (k : HasCompactSupport f) : Int volume (f · ^ 2) (∫ x, f x ^ 2) := by
  simpa using int_cc h k fun _ => 1
lemma Test.int (h : Test f) (E) : Int volume (dens E f) (∫ x, dens E f x) :=
  ⟨(gr_int h.1 h.2).add (int_cc h.1.continuous h.2 (sq2 · - E)).1, rfl⟩
lemma sq_pos (h : Continuous f) (k : HasCompactSupport f) (l : f ≠ 0) : 0 < ∫ x, f x ^ 2 := by
  obtain ⟨x, hx⟩ := Function.ne_iff.1 l
  --> x : V n;  hx : f x ≠ 0 x
  exact (h.pow 2).integral_pos_of_hasCompactSupport_nonneg_nonzero (k.mono fun x => by simp)
    (fun _ => sq_nonneg _) (pow_ne_zero 2 hx)

lemma gr_bd (h : ContDiff ℝ 1 f) (k : HasCompactSupport f) : Bd (gr f) :=
  Bd.sum (f := fun i x => pd i f x ^ 2) .univ fun _ => (bd_cc (pd_cont h) (k.fderiv_apply ℝ _)).1.pow 2

lemma small (f : ℝ → ℝ) (c : ℝ) (h : f 0 < c) (k : Continuous f := by fun_prop) : ∀ᶠ t in 𝓝 0, f t < c :=
  (k.tendsto 0).eventually_lt_const h

lemma energy_int (h : ContDiff ℝ 1 f) (k : HasCompactSupport f) :
    Int volume (fun x => gr f x + sq2 (x - lat (9 / 5)) * f x ^ 2) (energy n f) :=
  (Int.sum .univ fun j => Int.of _ _ ((int_sq (pd_cont (i := j) h) (k.fderiv_apply ℝ _)).add
    (int_cc h.continuous k fun x => (x j - lat (9 / 5) j) ^ 2)).1).congr
    (by simp [Finset.sum_add_distrib, gr, sq2, Finset.sum_mul]) rfl

lemma normalise (h : ContDiff ℝ 1 f) (k : HasCompactSupport f) (l : f ≠ 0) (v : V n)
    (o : ∀ x, f x ≠ 0 → StrictMono (x + v)) : ∃ g, Admissible n g ∧
    energy n g * ∫ x, f x ^ 2 = (∫ x, gr f x) + ∫ x, sq2 (x + v - lat (9 / 5)) * f x ^ 2 := by
  have p := sq_pos h.continuous k l
  --> p : 0 < ∫ (x : V n), f x ^ 2
  obtain ⟨c, hc⟩ : ∃ c : ℝ, c ^ 2 * ∫ x, f x ^ 2 = 1 := ⟨(√(∫ x, f x ^ 2))⁻¹, by simp [p.le, p.ne']⟩
  have A : Admissible n fun x => c * f (x - v) := ⟨by fun_prop, (k.comp_homeomorph (.subRight v)).mul_left,
    fun x hx => by simpa using o _ (right_ne_zero_of_mul hx),
    by simpa only [mul_pow, integral_const_mul, integral_sub_right_eq_self (f · ^ 2)]⟩
  refine ⟨_, A, ?_⟩
  --> ⊢ (energy n fun x => c * f (x - v)) * ∫ (x : V n), f x ^ 2 = …
  rw [← ((energy_int A.1 A.2).shift v).2, (Int.congr (((Int.of _ _ (gr_int h k)).add
    (int_cc h.continuous k fun x => sq2 (x + v - lat (9 / 5)))).mul (c ^ 2)) (fun x => ?_) rfl).2, mul_right_comm, hc, one_mul]
  --> x : V n
  --> ⊢ c ^ 2 * (gr f x + sq2 (x + v - lat (9 / 5)) * f x ^ 2) = gr (fun x => c * f (x - v)) (x + v) + sq2 (x + v - lat (9 / 5)) * (c * f (x + v - v)) ^ 2
  simp only [gr, pd, fderiv_comp_sub (f := fun x => c * f x), fderiv_const_mul (h.differentiable one_ne_zero _)]
  --> ⊢ c ^ 2 * ((sq2 fun i => (fderiv ℝ f x) (Pi.single i 1)) + sq2 (x + v - lat (9 / 5)) * f x ^ 2) = (sq2 fun i => (c • fderiv ℝ f (x + v - v)) (Pi.single i 1)) + …
  simp [sq2, mul_pow, ← Finset.mul_sum]; /-> ⊢ c ^ 2 * (∑ x_1, (fderiv ℝ f x) (Pi.single x_1 1) ^ 2 + (∑ x_1, (x x_1 + v x_1 - lat (9 / 5) x_1) ^ 2) * f x ^ 2) = c ^ 2 * ∑ i, (fderiv ℝ f x) (Pi.single i 1) ^ 2 + (∑ x_1, (x x_1 + v x_1 - lat (9 / 5) x_1) ^ 2) * (c ^ 2 * f x ^ 2) -/ ring

lemma energy_bdd : BddBelow (energy n '' {ψ | Admissible n ψ}) :=
  ⟨0, by rintro _ ⟨f, -, rfl⟩; unfold energy; /-> f : (Fin n → ℝ) → ℝ  ⊢ 0 ≤ ∑ j, ∫ (x : Fin n → ℝ), (fderiv ℝ f x) (Pi.single j 1) ^ 2 + (x j - 9 / 5 * ↑↑j) ^ 2 * f x ^ 2 -/ positivity⟩

lemma ground_le (h : ContDiff ℝ 1 f) (k : HasCompactSupport f) (v : V n)
    (o : ∀ x, f x ≠ 0 → StrictMono (x + (v + lat (9 / 5)))) :
    ∃ a ≥ 0, Int volume (fun x => gr f x + (sq2 (x + v) - groundEnergy n) * f x ^ 2) a := by
  by_cases l : f = 0
  --> l : f = 0
  · simp [l, gr, pd, sq2, Int]
  --> l : ¬f = 0
  obtain ⟨g, A, e⟩ := normalise h k l _ o
  --> g : (Fin n → ℝ) → ℝ;  A : Admissible n g
  --> e : energy n g * ∫ (x : V n), f x ^ 2 = (∫ (x : V n), gr f x) + ∫ (x : V n), sq2 (x + (v + lat (9 / 5)) - lat (9 / 5)) * f x ^ 2
  simp only [← add_assoc, add_sub_cancel_right] at e
  --> e : energy n g * ∫ (x : V n), f x ^ 2 = (∫ (x : V n), gr f x) + ∫ (x : V n), sq2 (x + v) * f x ^ 2
  refine ⟨_, ?_, (((Int.of _ _ (gr_int h k)).add (int_cc h.continuous k fun x => sq2 (x + v))).sub
    ((int_sq h.continuous k).mul (groundEnergy n))).congr (fun _ => by ring) rfl⟩
  --> ⊢ ((∫ (x : V n), gr f x) + ∫ (x : V n), sq2 (x + v) * f x ^ 2) - groundEnergy n * ∫ (x : V n), f x ^ 2 ≥ 0
  rw [← e, ← sub_mul]
  --> ⊢ (energy n g - groundEnergy n) * ∫ (x : V n), f x ^ 2 ≥ 0
  exact mul_nonneg (sub_nonneg.2 (csInf_le energy_bdd ⟨g, A, rfl⟩)) (by positivity)

lemma Test.nonneg (h : Test f) : 0 ≤ ∫ x, dens (groundEnergy n) f x := by
  obtain ⟨a, p, -, rfl⟩ := ground_le h.1 h.2 0 fun x => by simpa [Om] using not_imp_comm.1 (h.om x)
  --> p : ∫ (x : V n), (fun x => gr f x + (sq2 (x + 0) - groundEnergy n) * f x ^ 2) x ≥ 0
  simpa [dens] using p

lemma ground_lt (h : groundEnergy n < E) : ∃ f : V n → ℝ, Test f ∧ ∫ x, f x ^ 2 = 1 ∧ ∫ x, dens E f x ≤ 0 := by
  obtain ⟨f, s, k, c, -, o⟩ := exists_contDiff_tsupport_subset (n := 1) (om_open.mem_nhds (om_zero (n := n)))
  --> f : V n → ℝ;  s : tsupport f ⊆ Om;  k : HasCompactSupport f;  c : ContDiff ℝ (↑1) f;  o : f 0 = 1
  obtain ⟨g, A, -⟩ := normalise c k (by rintro rfl; simp at o) _ fun x hx => s (subset_tsupport _ hx)
  --> g : (Fin n → ℝ) → ℝ;  A : Admissible n g
  obtain ⟨_, ⟨g, A, rfl⟩, l⟩ := exists_lt_of_csInf_lt (.image _ ⟨g, A⟩) h
  --> A✝ : Admissible n g✝;  A : g ∈ Admissible n;  l : energy n g < E
  refine ⟨fun x => g (x + lat (9 / 5)), ⟨A.1.comp (by fun_prop), by
    --> ⊢ HasCompactSupport fun x => g (x + lat (9 / 5))
    simpa [Function.comp_def] using A.2.comp_homeomorph (.addRight (lat (9 / 5) : V n)),
    fun x => not_imp_comm.1 (A.3 _)⟩, (integral_add_right_eq_self (g · ^ 2) _).trans A.4, ?_⟩
  --> ⊢ ∫ (x : V n), dens E (fun x => g (x + lat (9 / 5))) x ≤ 0
  rw [(Int.congr (((energy_int A.1 A.2).sub ((int_sq A.1.continuous A.2).mul E)).shift (lat (9 / 5))) (fun x => ?_) rfl).2, A.4]
  --> ⊢ energy n g - E * 1 ≤ 0
  · linarith
  --> x : V n
  --> ⊢ gr g (x + lat (9 / 5)) + sq2 (x + lat (9 / 5) - lat (9 / 5)) * g (x + lat (9 / 5)) ^ 2 - E * g (x + lat (9 / 5)) ^ 2 = …
  · simp [dens, gr, pd, fderiv_comp_add_right]; /-> ⊢ (sq2 fun i => (fderiv ℝ g (x + lat (9 / 5))) (Pi.single i 1)) + sq2 x * g (x + lat (9 / 5)) ^ 2 - E * g (x + lat (9 / 5)) ^ 2 = (sq2 fun i => (fderiv ℝ g (x + lat (9 / 5))) (Pi.single i 1)) + (sq2 x - E) * g (x + lat (9 / 5)) ^ 2 -/ ring

lemma radial (n) (R : ℝ) {η : ℝ} (h : 0 < η) : ∃ χ : V n → ℝ, ContDiff ℝ 1 χ ∧ HasCompactSupport χ ∧
    ∀ x, χ x ∈ Icc 0 1 ∧ (sq2 x ≤ R → χ x = 1) ∧ gr χ x ≤ η := by
  let b : ContDiffBump (0 : V n) := ⟨1, 2, by simp, by simp⟩
  obtain ⟨-, C, hC⟩ := gr_bd (b.contDiff (n := 1)) b.hasCompactSupport
  --> C : ℝ;  hC : ∀ (x : V n), |gr (↑b) x| ≤ C
  obtain ⟨c, c0, c1, c2⟩ := ((small (· ^ 2 * R) 1 (by simp)).and (small (· ^ 2 * C) η (by simpa))).exists_gt
  --> c : ℝ;  c0 : 0 < c;  c1 : c ^ 2 * R < 1;  c2 : c ^ 2 * C < η
  refine ⟨fun x => b (c • x), (b.contDiff (n := 1)).comp (by fun_prop), b.hasCompactSupport.comp_smul c0.ne',
    fun x => ⟨⟨b.nonneg, b.le_one⟩, fun l => b.one_of_mem_closedBall ?_, ?_⟩⟩
  --> x : V n;  l : sq2 x ≤ R  ⊢ c • x ∈ Metric.closedBall 0 b.rIn
  · refine mem_closedBall_zero_iff.2 ((pi_norm_le_iff_of_nonneg zero_le_one).2 fun i => (sq_le_one_iff_abs_le_one (c * x i)).1 ?_)
    --> i : Fin n  ⊢ (c * x i) ^ 2 ≤ 1
    grw [mul_pow, le_sq2 x i, l, c1]
  --> x : V n  ⊢ gr (fun x => ↑b (c • x)) x ≤ η
  · grw [← c2, ← hC (c • x), ← le_abs_self]
    --> ⊢ gr (fun x => ↑b (c • x)) x ≤ c ^ 2 * gr (↑b) (c • x)
    simp [gr, pd, fderiv_comp_smul, sq2, mul_pow, Finset.mul_sum]

lemma pd_max (h : ∀ x, f x ∈ Icc 0 1) {x} (k : f x = 1) (i) : pd i f x = 0 := by
  simp [pd, IsLocalMax.fderiv_eq_zero (.of_forall fun y => (h y).2.trans k.ge)]

lemma sq2_add_le {η : ℝ} (h : 0 < η) (x y : V n) : (1 - η) * sq2 (x + y) ≤ sq2 x + sq2 y / η := by
  simp only [sq2, Finset.mul_sum, Finset.sum_div, ← Finset.sum_add_distrib, Pi.add_apply]
  --> ⊢ ∑ i, (1 - η) * (x i + y i) ^ 2 ≤ ∑ x_1, (x x_1 ^ 2 + y x_1 ^ 2 / η)
  gcongr with i
  --> i : Fin n;  a✝ : i ∈ Finset.univ  ⊢ (1 - η) * (x i + y i) ^ 2 ≤ x i ^ 2 + y i ^ 2 / η
  field_simp
  --> ⊢ η * (1 - η) * (x i + y i) ^ 2 ≤ η * x i ^ 2 + y i ^ 2
  nlinarith [sq_nonneg (η * (x i + y i) - y i), mul_nonneg h.le (sq_nonneg (y i))]

lemma penalty (h : E < groundEnergy n) : ∃ η > 0, η < 1 ∧ ∃ Λ : ℝ, ∀ g : V n → ℝ, ContDiff ℝ 1 g →
    ∃ u : V n → ℝ, ∃ a ≥ 0, Int volume u a ∧ ∀ x, u x ≤ (1 - η) * gr g x + (sq2 x - E + Omᶜ.indicator (fun _ => Λ) x) * g x ^ 2 := by
  obtain ⟨η, η0, η1, η2⟩ := ((small (·) 1 (by simp)).and
    (small (fun η => E + 2 * η - (1 - η) ^ 2 * groundEnergy n) 0 (by simpa))).exists_gt
  --> η : ℝ;  η0 : 0 < η;  η1 : η < 1;  η2 : E + 2 * η - (1 - η) ^ 2 * groundEnergy n < 0
  obtain ⟨δ, δ0, δ1⟩ := (small (fun δ => sq2 (lat δ : V n) / η) η (by simpa [sq2, lat]) (by unfold lat; fun_prop)).exists_gt
  --> δ : ℝ;  δ0 : 0 < δ;  δ1 : sq2 (lat δ) / η < η
  obtain ⟨a, a1, a2, a3, a4⟩ := exists_contMDiff_support_eq_eq_one_iff (modelWithCornersSelf ℝ (V n)) (n := 1) (open_mono (lat δ + lat (9 / 5) : V n))
    (isClosed_monotone.preimage (continuous_add_const (lat (9 / 5)))) fun x hx => by
      --> x : V n;  hx : x ∈ (fun x => x + lat (9 / 5)) ⁻¹' {f | Monotone f}
      --> ⊢ x ∈ {x | StrictMono (x + (lat δ + lat (9 / 5)))}
      rw [mem_ofPred, add_comm (lat δ), ← add_assoc]; /-> ⊢ StrictMono (x + lat (9 / 5) + lat δ) -/ exact Monotone.add_strictMono hx (lat_mono δ0)
  --> a : V n → ℝ;  a1 : ContMDiff (modelWithCornersSelf ℝ (V n)) (modelWithCornersSelf ℝ ℝ) (↑1) a
  --> a2 : range a ⊆ Icc 0 1;  a3 : Function.support a = {x | StrictMono (x + (lat δ + lat (9 / 5)))}
  --> a4 : ∀ (x : V n), x ∈ (fun x => x + lat (9 / 5)) ⁻¹' {f | Monotone f} ↔ a x = 1
  rw [range_subset_iff] at a2
  --> a2 : ∀ (y : V n), a y ∈ Icc 0 1
  obtain ⟨b, b1, b2, b3⟩ := radial n (E + η) (mul_pos η0 η0)
  --> b : V n → ℝ;  b1 : ContDiff ℝ 1 b;  b2 : HasCompactSupport b
  --> b3 : ∀ (x : V n), b x ∈ Icc 0 1 ∧ (sq2 x ≤ E + η → b x = 1) ∧ gr b x ≤ η * η
  let χ x := a x * b x
  have c1 : ContDiff ℝ 1 χ := a1.contDiff.mul b1
  have c2 : HasCompactSupport χ := b2.mul_left
  obtain ⟨-, C, hC⟩ := gr_bd c1 c2
  --> C : ℝ;  hC : ∀ (x : V n), |gr χ x| ≤ C
  refine ⟨η, η0, η1, C / η + |E|, fun g g1 => ?_⟩
  --> g : V n → ℝ;  g1 : ContDiff ℝ 1 g
  --> ⊢ ∃ u, ∃ a ≥ 0, Int volume u a ∧ ∀ (x : V n), u x ≤ (1 - η) * gr g x + (sq2 x - E + Omᶜ.indicator (fun x => C / η + |E|) x) * g x ^ 2
  obtain ⟨r, r0, r1⟩ := ground_le (c1.mul g1) c2.mul_right (lat δ) fun x hx =>
    a3.le (left_ne_zero_of_mul (left_ne_zero_of_mul hx))
  --> r : ℝ;  r0 : r ≥ 0
  --> r1 : Int volume (fun x => gr (fun x => χ x * g x) x + (sq2 (x + lat δ) - groundEnergy n) * (χ x * g x) ^ 2) r
  refine ⟨_, _, by positivity, r1.mul ((1 - η) ^ 2), fun x => ?_⟩
  --> x : V n
  --> ⊢ (1 - η) ^ 2 * (gr (fun x => χ x * g x) x + (sq2 (x + lat δ) - groundEnergy n) * (χ x * g x) ^ 2) ≤ …
  have D {f : V n → ℝ} (h : ContDiff ℝ 1 f) := h.differentiable one_ne_zero
  --> D : ∀ {f : V n → ℝ}, ContDiff ℝ 1 f → Differentiable ℝ f
  have c3 : χ x ^ 2 ≤ 1 := (unitInterval.mul_mem (a2 x) (b3 x).1).elim pow_le_one₀
  have A : (1 - η) * gr (fun x => χ x * g x) x ≤ gr g x + g x ^ 2 * (gr χ x / η) := by
    simp only [gr, pd_mul (D c1) (D g1)]
    --> ⊢ ((1 - η) * sq2 fun i => χ x * pd i g x + g x * pd i χ x) ≤ (sq2 fun i => pd i g x) + g x ^ 2 * ((sq2 fun i => pd i χ x) / η)
    refine (sq2_add_le η0 _ _).trans ?_
    --> ⊢ (sq2 fun i => χ x * pd i g x) + (sq2 fun i => g x * pd i χ x) / η ≤ …
    simp only [sq2, mul_pow, ← Finset.mul_sum]
    --> ⊢ χ x ^ 2 * ∑ i, pd i g x ^ 2 + (g x ^ 2 * ∑ i, pd i χ x ^ 2) / η ≤ ∑ x_1, pd x_1 g x ^ 2 + g x ^ 2 * ((∑ x_1, pd x_1 χ x ^ 2) / η)
    grw [c3, one_mul, mul_div_assoc]
  have p : 0 ≤ gr χ x / η := div_nonneg (sq2_nonneg _) η0.le
  have B : (1 - η) ^ 2 * (sq2 (x + lat δ) - groundEnergy n) ≤ sq2 x - E - η := by
    linarith [sq2_add_le η0 x (lat δ), mul_nonneg (mul_pos η0 (sub_pos.2 η1)).le (sq2_nonneg (x + lat δ))]
  suffices gr χ x / η + (sq2 x - E - η) * χ x ^ 2 ≤ sq2 x - E + Omᶜ.indicator (fun _ => C / η + |E|) x by
    --> this : gr χ x / η + (sq2 x - E - η) * χ x ^ 2 ≤ sq2 x - E + Omᶜ.indicator (fun x => C / η + |E|) x
    have _ := sub_pos.2 η1
    --> x✝ : 0 < 1 - η
    linear_combination (1 - η) * A + (χ x * g x) ^ 2 * B + g x ^ 2 * this + η * g x ^ 2 * p
  --> ⊢ gr χ x / η + (sq2 x - E - η) * χ x ^ 2 ≤ sq2 x - E + Omᶜ.indicator (fun x => C / η + |E|) x
  by_cases o : x ∈ Om
  --> o : x ∈ Om
  · have e := (a4 x).1 o.monotone
    --> e : a x = 1
    have : gr χ x / η ≤ η := by simpa [div_le_iff₀ η0, gr, χ, pd_mul (D a1.contDiff) (D b1), pd_max a2 e, e] using (b3 x).2.2
    rw [indicator_of_notMem (by simpa)]
    --> ⊢ gr χ x / η + (sq2 x - E - η) * χ x ^ 2 ≤ sq2 x - E + 0
    rcases le_total (sq2 x) (E + η) with l | l
    --> l : sq2 x ≤ E + η
    · rw [show χ x = 1 by simp [χ, e, (b3 x).2.1 l]]; /-> ⊢ gr χ x / η + (sq2 x - E - η) * 1 ^ 2 ≤ sq2 x - E + 0 -/ linarith
    --> l : E + η ≤ sq2 x
    · nlinarith
  --> o : x ∉ Om
  · grw [indicator_of_mem o, le_of_abs_le (hC x)]
    --> ⊢ C / η + (sq2 x - E - η) * χ x ^ 2 ≤ sq2 x - E + (C / η + |E|)
    nlinarith [sq2_nonneg x, sq_nonneg (χ x), mul_le_mul_of_nonneg_left c3 (sub_nonneg.2 (le_abs_self E)), abs_nonneg E]

end W
end
end

section -- W.Kern

/-! A Trotter step, the spectral gap, and convexity of the ground-state energy in the particle number. -/
open MeasureTheory Real Filter Topology Set Problem
noncomputable section
namespace W
variable {n : ℕ} {t : ℝ} [ht : Fact (0 < t)] {f g : V n → ℝ} {E E' : ℝ}

def wt (t : ℝ) : V n → ℝ := Om.indicator fun x => exp (-t * sq2 x)
def K (t : ℝ) (f : V n → ℝ) : V n → ℝ := G t (G t fun x => wt t x * f x)
def ip (t : ℝ) (f g : V n → ℝ) : ℝ := ∫ x, wt t x * f x * g x
abbrev nm (t : ℝ) (f : V n → ℝ) : ℝ := ip t f f

lemma int_exp {c : ℝ} (h : 0 < c) : Integrable fun x : V n => exp (-c * sq2 x) := by
  simp only [sq2, Finset.mul_sum, exp_sum]
  --> ⊢ Integrable (fun x => ∏ x_1, rexp (-c * x x_1 ^ 2)) volume
  exact .fintype_prod fun _ => integrable_exp_neg_mul_sq h
@[fun_prop] lemma wt_int : Integrable (wt (n := n) t) := (int_exp ht.1).indicator om_open.measurableSet
lemma wt_nonneg (x : V n) : 0 ≤ wt t x := indicator_nonneg (fun _ _ => exp_nonneg _) _
lemma wt_le (x : V n) : wt t x ≤ exp (-t * sq2 x) := indicator_le_self' (fun _ _ => exp_nonneg _) _
lemma wt_le1 (x : V n) : wt t x ≤ 1 := (wt_le x).trans (by simp [ht.1, sq2_nonneg])
@[fun_prop] lemma wt_bd : Bd (wt (n := n) t) := ⟨(bd_exp ht.1).1.indicator om_open.measurableSet, 1,
  fun x => (abs_of_nonneg (wt_nonneg x)).trans_le (wt_le1 x)⟩
@[fun_prop] lemma bd_K (h : Bd f) : Bd (K t f) := by unfold K; /-> ⊢ Bd (G t (G t fun x => wt t x * f x)) -/ fun_prop
lemma bd_Ks (h : Bd f) (k) : Bd ((K t)^[k] f) := Function.Iterate.rec Bd h (fun _ => bd_K) k
lemma pos_wt (h : Bd f) (p : ∀ x, 0 ≤ f x) : Pos fun x => wt t x * f x :=
  ⟨by fun_prop, by fun_prop, fun x => mul_nonneg (wt_nonneg x) (p x)⟩

lemma K_lin (h : Bd f) (k : Bd g) (a b : ℝ) :
    K t (fun x => a * f x + b * g x) = fun x => a * K t f x + b * K t g x := by
  simp only [K, mul_add, mul_left_comm (wt t _)]
  --> ⊢ G t (G t fun x => a * (wt t x * f x) + b * (wt t x * g x)) = fun x => a * G t (G t fun x => wt t x * f x) x + b * G t (G t fun x => wt t x * g x) x
  rw [G_lin, G_lin] <;> fun_prop
lemma Ks_lin (h : Bd f) (l : Bd g) (a b : ℝ) (k) :
    (K t)^[k] (fun x => a * f x + b * g x) = fun x => a * (K t)^[k] f x + b * (K t)^[k] g x := by
  induction k with
  --> ⊢ ((K t)^[0] fun x => a * f x + b * g x) = fun x => a * (K t)^[0] f x + b * (K t)^[0] g x
  | zero => rfl
  --> ih : ((K t)^[k] fun x => a * f x + b * g x) = fun x => a * (K t)^[k] f x + b * (K t)^[k] g x
  --> ⊢ ((K t)^[k + 1] fun x => a * f x + b * g x) = fun x => a * (K t)^[k + 1] f x + b * (K t)^[k + 1] g x
  | succ k ih => simp only [Function.iterate_succ_apply', ih, K_lin (bd_Ks h k) (bd_Ks l k)]
lemma K_mono (h : Bd f) (k : Bd g) (l : ∀ x, f x ≤ g x) (x) : K t f x ≤ K t g x :=
  G_mono (by fun_prop) (by fun_prop) (G_mono (by fun_prop) (by fun_prop) fun x =>
    mul_le_mul_of_nonneg_left (l x) (wt_nonneg x)) x
lemma Ks_mono (h : Bd f) (m : Bd g) (l : ∀ x, f x ≤ g x) (k) : ∀ x, (K t)^[k] f x ≤ (K t)^[k] g x := by
  induction k generalizing f g with
  --> ⊢ ∀ (x : V n), (K t)^[0] f x ≤ (K t)^[0] g x
  | zero => exact l
  --> ih : ∀ {f g : V n → ℝ}, Bd f → Bd g → (∀ (x : V n), f x ≤ g x) → ∀ (x : V n), (K t)^[k] f x ≤ (K t)^[k] g x
  --> ⊢ ∀ (x : V n), (K t)^[k + 1] f x ≤ (K t)^[k + 1] g x
  | succ k ih => exact ih (bd_K h) (bd_K m) (K_mono h m l)

lemma ip_int (t) [Fact (0 < t)] (h : Bd f) (k : Bd g) : Int volume (fun x => wt t x * f x * g x) (ip t f g) :=
  ⟨by fun_prop, rfl⟩
lemma ip_K (t) [Fact (0 < t)] (h : Bd f) (k : Bd g) :
    Int volume (fun x => G t (fun x => wt t x * g x) x * G t (fun x => wt t x * f x) x) (ip t f (K t g)) :=
  G_symm (by fun_prop) (by fun_prop)
lemma ip_symm (h : Bd f) (k : Bd g) : ip t f (K t g) = ip t g (K t f) :=
  (Int.congr (ip_K t h k)).2.symm.trans (ip_K t k h).2
lemma nm_nonneg (f : V n → ℝ) : 0 ≤ nm t f := integral_nonneg fun x =>
  (mul_nonneg (wt_nonneg x) (mul_self_nonneg _)).trans_eq (mul_assoc ..).symm
lemma ip_le (h : Bd f) (k : Bd g) (a : ℝ) : 2 * a * ip t f g ≤ a ^ 2 * nm t f + nm t g :=
  ((ip_int t h k).mul _).le (((ip_int t h h).mul _).add (ip_int t k k)) fun x => by
    --> ⊢ 2 * a * (wt t x * f x * g x) ≤ a ^ 2 * (wt t x * f x * f x) + wt t x * g x * g x
    linarith [mul_nonneg (wt_nonneg (t := t) x) (sq_nonneg (a * f x - g x))]

lemma hard (h : E < groundEnergy n) : ∀ᶠ t in 𝓝 0, ∀ [Fact (0 < t)], ∀ f : V n → ℝ, Bd f →
    ip t f (K t f) ≤ (1 - t * E) * nm t f := by
  obtain ⟨E', l, h⟩ := exists_between h
  --> E' : ℝ;  l : E < E';  h : E' < groundEnergy n
  obtain ⟨η, η0, η1, Λ, H⟩ := penalty h
  --> η : ℝ;  η0 : η > 0;  η1 : η < 1;  Λ : ℝ
  --> H : ∀ (g : V n → ℝ), ContDiff ℝ 1 g → ∃ u, ∃ a ≥ 0, Int volume u a ∧ ∀ (x : V n), u x ≤ (1 - η) * gr g x + (sq2 x - E' + Omᶜ.indicator (fun x => Λ) x) * g x ^ 2
  filter_upwards [small (· * Λ) η (by simpa), small (-· * E') 1 (by simp),
    small (· * (n + E * E')) (E' - E) (by simpa)] with t t1 t2 t3 ht f b
  --> t : ℝ;  t1 : t * Λ < η;  t2 : -t * E' < 1;  t3 : t * (↑n + E * E') < E' - E;  ht : Fact (0 < t)
  --> f : V n → ℝ;  b : Bd f
  have t0 := ht.1
  --> t0 : 0 < t
  have I := ip_K t b b
  --> I : Int volume (fun x => G t (fun x => wt t x * f x) x * G t (fun x => wt t x * f x) x) (ip t f (K t f))
  have b' := wt_bd (t := t).mul b
  --> b' : Bd fun x => wt t x * f x
  have i := b.int_mul (wt_int (t := t))
  --> i : Integrable (fun x => wt t x * f x) volume
  set h := fun x => wt t x * f x
  obtain ⟨u, a, a0, U, H⟩ := H _ (G_deriv (t := t) i).1
  --> u : V n → ℝ;  a : ℝ;  a0 : a ≥ 0;  U : Int volume u a
  --> H : ∀ (x : V n), u x ≤ (1 - η) * gr (G t h) x + (sq2 x - E' + Omᶜ.indicator (fun x => Λ) x) * G t h x ^ 2
  have J := (ip_int t b b).mul (1 + n * t ^ 2)
  --> J : Int volume (fun x => (1 + ↑n * t ^ 2) * (wt t x * f x * f x)) ((1 + ↑n * t ^ 2) * ip t f f)
  have A (x) : h x ^ 2 * (1 + t * (sq2 x + n * t)) ≤ (1 + n * t ^ 2) * (wt t x * f x * f x) := by
    have p := wt_nonneg (t := t) x
    --> p : 0 ≤ wt t x
    have : wt t x * (t * sq2 x + 1) ≤ 1 := by grw [add_one_le_exp, wt_le]; /-> ⊢ rexp (-t * sq2 x) * rexp (t * sq2 x) ≤ 1 -/ simp [← exp_add]
    linear_combination wt t x * f x ^ 2 * (this + n * t ^ 2 * wt_le1 (t := t) x)
  have B := Int.of (fun x => h x ^ 2 * (1 + t * (sq2 x + n * t))) volume (J.1.mono'
    (Measurable.aestronglyMeasurable (by fun_prop)) (.of_forall fun x =>
    (norm_of_nonneg (by have := sq2_nonneg x; positivity)).trans_le (A x)))
  --> B : Int volume (fun x => h x ^ 2 * (1 + t * (sq2 x + ↑n * t))) (∫ (x : V n), h x ^ 2 * (1 + t * (sq2 x + ↑n * t)))
  have := ((I.mul (1 + t * E')).add (U.mul t)).le
    (G_sq2 ⟨b'.pow 2, by simpa [sq] using b'.mul_int i, fun _ => sq_nonneg _⟩ B) fun x => by
    --> x : V n  ⊢ (1 + t * E') * (G t h x * G t h x) + t * u x ≤ (1 + t * sq2 x) * G t (fun x => h x ^ 2) x
    have e1 := G_bessel (t := t) i b' x
    --> e1 : G t h x ^ 2 + t * gr (G t h) x ≤ G t (fun x => h x ^ 2) x
    have e2 := G_sq_le (t := t) i b' x
    --> e2 : G t h x ^ 2 ≤ G t (fun x => h x ^ 2) x
    have p := sq2_nonneg x
    --> p : 0 ≤ sq2 x
    have q := sub_pos.2 η1
    --> q : 0 < 1 - η
    suffices (η + t * Omᶜ.indicator (fun _ => Λ) x) * G t h x ^ 2 ≤ η * G t (h · ^ 2) x by
      --> this : (η + t * Omᶜ.indicator (fun x => Λ) x) * G t h x ^ 2 ≤ η * G t (fun x => h x ^ 2) x
      linear_combination t * H x + (1 - η) * e1 + t * sq2 x * e2 + this
    --> ⊢ (η + t * Omᶜ.indicator (fun x => Λ) x) * G t h x ^ 2 ≤ η * G t (fun x => h x ^ 2) x
    by_cases o : x ∈ Om
    --> o : x ∈ Om
    · simpa [o, η0]
    --> o : x ∉ Om
    rw [indicator_of_mem o]
    --> ⊢ (η + t * Λ) * G t h x ^ 2 ≤ η * G t (fun x => h x ^ 2) x
    have := G_half (t := t) b' x fun y => by
      --> y : V n  ⊢ h (y + x) * h (-y + x) = 0
      by_contra e
      --> e : ¬h (y + x) * h (-y + x) = 0  ⊢ False
      have k {x} (e : h x ≠ 0) : x ∈ Om := mem_of_indicator_ne_zero (left_ne_zero_of_mul e)
      refine o fun i j l => ?_
      --> i j : Fin n;  l : i < j  ⊢ (x + lat (9 / 5)) i < (x + lat (9 / 5)) j
      have := add_lt_add (k (left_ne_zero_of_mul e) l) (k (right_ne_zero_of_mul e) l)
      --> this : (y + x + lat (9 / 5)) i + (-y + x + lat (9 / 5)) i < (y + x + lat (9 / 5)) j + (-y + x + lat (9 / 5)) j
      simp only [Pi.add_apply, Pi.neg_apply] at this ⊢; /-> this : y i + x i + lat (9 / 5) i + (-y i + x i + lat (9 / 5) i) < y j + x j + lat (9 / 5) j + (-y j + x j + lat (9 / 5) j)  ⊢ x i + lat (9 / 5) i < x j + lat (9 / 5) j -/ linarith
    --> this : 2 * G t h x ^ 2 ≤ G t (fun x => h x ^ 2) x
    linear_combination η * this + G t h x ^ 2 * t1.le
  --> this : (1 + t * E') * ip t f (K t f) + t * a ≤ ∫ (x : V n), h x ^ 2 * (1 + t * (sq2 x + ↑n * t))
  refine le_of_mul_le_mul_left ?_ (show 0 < 1 + t * E' by linarith)
  --> ⊢ (1 + t * E') * ip t f (K t f) ≤ (1 + t * E') * ((1 - t * E) * nm t f)
  have p := nm_nonneg (t := t) f
  --> p : 0 ≤ nm t f
  linear_combination this + B.le J A + t * a0.le + t * ip t f f * t3.le

lemma decay (h : E < groundEnergy n) : ∀ᶠ t in 𝓝 0, ∀ [Fact (0 < t)], ∀ f : V n → ℝ, Bd f → ∀ k,
    nm t ((K t)^[k] f) ≤ ((1 - t * E) ^ 2) ^ k * nm t f := by
  filter_upwards [hard h, small (· * E) 1 (by simp)] with t H t1 ht f b k
  --> t : ℝ;  H : ∀ [Fact (0 < t)] (f : V n → ℝ), Bd f → ip t f (K t f) ≤ (1 - t * E) * nm t f
  --> t1 : t * E < 1;  ht : Fact (0 < t);  f : V n → ℝ;  b : Bd f;  k : ℕ
  refine le_geom (u := fun k => nm t ((K t)^[k] f)) (sq_nonneg _) k fun k _ => ?_
  --> x✝ : k < k✝  ⊢ nm t ((K t)^[k + 1] f) ≤ (1 - t * E) ^ 2 * nm t ((K t)^[k] f)
  rw [Function.iterate_succ_apply']
  --> ⊢ nm t (K t ((K t)^[k] f)) ≤ (1 - t * E) ^ 2 * nm t ((K t)^[k] f)
  have b := bd_Ks (t := t) b k
  --> b : Bd ((K t)^[k] f)
  generalize (K t)^[k] f = f at *
  --> b✝ : Bd f✝;  b : Bd f  ⊢ nm t (K t f) ≤ (1 - t * E) ^ 2 * nm t f
  have c := bd_K (t := t) b
  --> c : Bd (K t f)
  have p := sub_pos.2 t1
  --> p : 0 < 1 - t * E
  have := ((ip_K t c b).mul (2 * (1 - t * E))).le (((ip_K t b b).mul ((1 - t * E) ^ 2)).add (ip_K t c c))
    fun x => by linarith [sq_nonneg ((1 - t * E) * G t (fun x => wt t x * f x) x - G t (fun x => wt t x * K t f x) x)]
  --> this : 2 * (1 - t * E) * ip t (K t f) (K t f) ≤ (1 - t * E) ^ 2 * ip t f (K t f) + ip t (K t f) (K t (K t f))
  refine le_of_mul_le_mul_left ?_ p
  --> ⊢ (1 - t * E) * nm t (K t f) ≤ (1 - t * E) * ((1 - t * E) ^ 2 * nm t f)
  linear_combination this + (1 - t * E) ^ 2 * H _ b + H _ c

def up (t : ℝ) (f : V n → ℝ) (x : V n) : ℝ := exp (t * sq2 x) * f x
lemma Test.up (h : Test f) (t) : Test (up t f) :=
  ⟨.mul (by fun_prop) h.1, h.2.mul_left, fun x o => by simp [W.up, h.3 x o]⟩
lemma Test.bd (h : Test f) : Bd f := (bd_cc h.1.continuous h.2).1
lemma Test.lin (h : Test f) (k : Test g) (a b : ℝ) : Test fun x => a * f x + b * g x :=
  ⟨(contDiff_const.mul h.1).add (contDiff_const.mul k.1), .add h.2.mul_left k.2.mul_left,
    fun x o => by simp [h.3 x o, k.3 x o]⟩

lemma easy {S : Set (V n)} (c : IsCompact S) (h : E < E') : ∀ᶠ t in 𝓝 0, ∀ [Fact (0 < t)], ∀ f, Test f →
    (∀ x ∉ S, f x = 0) → ∫ x, dens E f x ≤ 0 → ∀ k, ((1 - t * E') ^ 2) ^ k * ∫ x, f x ^ 2 ≤ nm t ((K t)^[k] (up t f)) := by
  obtain ⟨R, hR⟩ := c.exists_bound_of_continuousOn (f := (sq2 · - E')) (by fun_prop)
  --> R : ℝ;  hR : ∀ x ∈ S, ‖sq2 x - E'‖ ≤ R
  filter_upwards [small (· * E') 1 (by simp), small (· * R) 1 (by simp), small (· * R ^ 2) (E' - E) (by simpa)]
    with t t1 t2 t3 ht f T s l k
  --> t : ℝ;  t1 : t * E' < 1;  t2 : t * R < 1;  t3 : t * R ^ 2 < E' - E;  ht : Fact (0 < t);  f : V n → ℝ
  --> T : Test f;  s : ∀ x ∉ S, f x = 0;  l : ∫ (x : V n), dens E f x ≤ 0;  k : ℕ
  have t0 := ht.1
  --> t0 : 0 < t
  have b := (T.up t).bd
  --> b : Bd (up t f)
  have e (x) : wt t x * up t f x = f x := by
    by_cases o : x ∈ Om <;> simp [wt, up, o, T.3 x, ← mul_assoc, ← exp_add]
  have I := ip_int t b b
  --> I : Int volume (fun x => wt t x * up t f x * up t f x) (ip t (up t f) (up t f))
  have J := (ip_K t b b).2
  --> J : ∫ (x : V n), (fun x => G t (fun x => wt t x * up t f x) x * G t (fun x => wt t x * up t f x) x) x = ip t (up t f) (K t (up t f))
  have N := int_sq T.1.continuous T.2
  --> N : Int volume (fun x => f x ^ 2) (∫ (x : V n), f x ^ 2)
  simp only [e, ← sq] at I J
  --> I : Int volume (fun x => f x * up t f x) (ip t (up t f) (up t f))
  --> J : ∫ (x : V n), G t (fun x => f x) x ^ 2 = ip t (up t f) (K t (up t f))
  have A := ((I.mul (1 - t * E')).add ((Int.of _ _ (gr_int T.1 T.2)).mul t)).le (N.add ((T.int E).mul t)) fun x => by
    --> x : V n  ⊢ (1 - t * E') * (f x * up t f x) + t * gr f x ≤ f x ^ 2 + t * dens E f x
    by_cases o : x ∉ S
    --> o : x ∉ S
    · simp [s x o, dens]
    --> o : ¬x ∉ S
    have r : |sq2 x - E'| ≤ R := hR x (not_not.1 o)
    have e1 := le_of_abs_le (abs_exp_sub_one_sub_id_le (x := t * (sq2 x - E')) (by grw [abs_mul, r, abs_of_pos t0, t2]))
    --> e1 : rexp (t * (sq2 x - E')) - 1 - t * (sq2 x - E') ≤ (t * (sq2 x - E')) ^ 2
    rw [mul_sub, sub_eq_add_neg (t * _), exp_add] at e1
    --> e1 : rexp (t * sq2 x) * rexp (-(t * E')) - 1 - (t * sq2 x + -(t * E')) ≤ (t * sq2 x + -(t * E')) ^ 2
    unfold up dens
    --> ⊢ (1 - t * E') * (f x * (rexp (t * sq2 x) * f x)) + t * gr f x ≤ f x ^ 2 + t * (gr f x + (sq2 x - E) * f x ^ 2)
    linear_combination f x ^ 2 * (e1 + exp (t * sq2 x) * add_one_le_exp (-(t * E')) + t * t3.le +
      t ^ 2 * sq_le_sq' (neg_le_of_abs_le r) (le_of_abs_le r))
  --> A : (1 - t * E') * ip t (up t f) (up t f) + t * ∫ (x : V n), gr f x ≤ (∫ (x : V n), f x ^ 2) + t * ∫ (x : V n), dens E f x
  grw [N.le I fun x => by unfold up; /-> x : V n  ⊢ f x ^ 2 ≤ f x * (rexp (t * sq2 x) * f x) -/ nlinarith [one_le_exp (mul_nonneg t0.le (sq2_nonneg x)), sq_nonneg (f x)]]
  --> ⊢ ((1 - t * E') ^ 2) ^ k * ip t (up t f) (up t f) ≤ nm t ((K t)^[k] (up t f))
  refine geom_le (u := fun k => nm t ((K t)^[k] (up t f))) (sq_nonneg _) k ?_
  --> ⊢ ∀ k_1 < k, (1 - t * E') ^ 2 * nm t ((K t)^[k_1] (up t f)) ≤ nm t ((K t)^[k_1 + 1] (up t f))
  rintro k -
  --> ⊢ (1 - t * E') ^ 2 * nm t ((K t)^[k] (up t f)) ≤ nm t ((K t)^[k + 1] (up t f))
  induction k with
  | zero =>
    --> ⊢ (1 - t * E') ^ 2 * nm t ((K t)^[0] (up t f)) ≤ nm t ((K t)^[0 + 1] (up t f))
    have p := sub_pos.2 t1
    --> p : 0 < 1 - t * E'
    change _ * ip t (up t f) (up t f) ≤ nm t (K t (up t f))
    --> ⊢ (1 - t * E') ^ 2 * ip t (up t f) (up t f) ≤ nm t (K t (up t f))
    linear_combination ip_le (t := t) b (bd_K (t := t) b) (1 - t * E') + 2 * (1 - t * E') * (A + t * l + G_easy (t := t) T.1 T.2 + J)
  | succ k ih =>
    --> ih : (1 - t * E') ^ 2 * nm t ((K t)^[k] (up t f)) ≤ nm t ((K t)^[k + 1] (up t f))
    --> ⊢ (1 - t * E') ^ 2 * nm t ((K t)^[k + 1] (up t f)) ≤ nm t ((K t)^[k + 1 + 1] (up t f))
    simp only [Function.iterate_succ_apply'] at *
    --> ih : (1 - t * E') ^ 2 * nm t ((K t)^[k] (up t f)) ≤ nm t (K t ((K t)^[k] (up t f)))
    --> ⊢ (1 - t * E') ^ 2 * nm t (K t ((K t)^[k] (up t f))) ≤ nm t (K t (K t ((K t)^[k] (up t f))))
    have b := bd_Ks (t := t) b k
    --> b : Bd ((K t)^[k] (up t f))
    have := ip_le (t := t) b (bd_K (t := t) (bd_K (t := t) b)) ((1 - t * E') ^ 2)
    --> this : 2 * (1 - t * E') ^ 2 * ip t ((K t)^[k] (up t f)) (K t (K t ((K t)^[k] (up t f)))) ≤ ((1 - t * E') ^ 2) ^ 2 * nm t ((K t)^[k] (up t f)) + nm t (K t (K t ((K t)^[k] (up t f))))
    rw [ip_symm b (bd_K b)] at this
    --> this : 2 * (1 - t * E') ^ 2 * ip t (K t ((K t)^[k] (up t f))) (K t ((K t)^[k] (up t f))) ≤ …
    linear_combination this + (1 - t * E') ^ 2 * ih

lemma growth (h : groundEnergy n < E) : ∀ᶠ t in 𝓝 0, ∀ [Fact (0 < t)], ∃ c > 0, ∀ k,
    ((1 - t * E) ^ 2) ^ k * c ≤ nm t ((K t)^[k] fun _ : V n => 1) := by
  obtain ⟨E', h, l⟩ := exists_between h
  --> E' : ℝ;  h : groundEnergy n < E';  l : E' < E
  obtain ⟨f, T, o, p⟩ := ground_lt h
  --> f : V n → ℝ;  T : Test f;  o : ∫ (x : V n), f x ^ 2 = 1;  p : ∫ (x : V n), dens E' f x ≤ 0
  filter_upwards [easy T.2 l] with t H ht
  --> t : ℝ
  --> H : ∀ [Fact (0 < t)] (f_1 : V n → ℝ), Test f_1 → (∀ x ∉ tsupport f, f_1 x = 0) → ∫ (x : V n), dens E' f_1 x ≤ 0 → ∀ (k : ℕ), ((1 - t * E) ^ 2) ^ k * ∫ (x : V n), f_1 x ^ 2 ≤ nm t ((K t)^[k] (up t f_1))
  --> ht : Fact (0 < t)
  have b := (T.up t).bd
  --> b : Bd (up t f)
  have b1 : Bd fun _ : V n => 1 := .const 1
  --> b1 : Bd fun x => 1
  obtain ⟨C, hC⟩ := b.2
  --> C : ℝ;  hC : ∀ (x : V n), |up t f x| ≤ C
  refine ⟨(C ^ 2 + 1)⁻¹, by positivity, fun k => ?_⟩
  --> k : ℕ  ⊢ ((1 - t * E) ^ 2) ^ k * (C ^ 2 + 1)⁻¹ ≤ nm t ((K t)^[k] fun x => 1)
  have H := H f T (fun _ => image_eq_zero_of_notMem_tsupport) p k
  --> H : ((1 - t * E) ^ 2) ^ k * ∫ (x : V n), f x ^ 2 ≤ nm t ((K t)^[k] (up t f))
  rw [o, mul_one] at H
  --> H : ((1 - t * E) ^ 2) ^ k ≤ nm t ((K t)^[k] (up t f))
  rw [mul_inv_le_iff₀' (by positivity)]
  --> ⊢ ((1 - t * E) ^ 2) ^ k ≤ (C ^ 2 + 1) * nm t ((K t)^[k] fun x => 1)
  refine H.trans ((ip_int t (bd_Ks b k) (bd_Ks b k)).le ((ip_int t (bd_Ks b1 k) (bd_Ks b1 k)).mul _) fun x => ?_)
  --> x : V n
  --> ⊢ wt t x * (K t)^[k] (up t f) x * (K t)^[k] (up t f) x ≤ (C ^ 2 + 1) * (wt t x * (K t)^[k] (fun x => 1) x * (K t)^[k] (fun x => 1) x)
  have e (C) := congrFun (Ks_lin (t := t) b1 b1 C 0 k) x
  --> e : ∀ (C : ℝ), (K t)^[k] (fun x => C * 1 + 0 * 1) x = C * (K t)^[k] (fun x => 1) x + 0 * (K t)^[k] (fun x => 1) x
  simp only [mul_one, zero_mul, add_zero] at e
  --> e : ∀ (C : ℝ), (K t)^[k] (fun x => C) x = C * (K t)^[k] (fun x => 1) x
  have := sq_le_sq' (by simpa [e (-C)] using Ks_mono (t := t) (.const _) b (fun x => neg_le_of_abs_le (hC x)) k x)
    ((Ks_mono b (.const _) (fun x => le_of_abs_le (hC x)) k x).trans (e C).le)
  --> this : (K t)^[k] (up t f) x ^ 2 ≤ (C * (K t)^[k] (fun x => 1) x) ^ 2
  have p := wt_nonneg (t := t) x
  --> p : 0 ≤ wt t x
  linear_combination wt t x * (this + sq_nonneg ((K t)^[k] (fun _ => 1) x))

lemma le_of_pow {a b c C : ℝ} (c0 : 0 < c) (b0 : 0 < b) (h : ∀ k, (a ^ 2) ^ k * c ≤ (b ^ 2) ^ k * C) : a ≤ b := by
  by_contra! l
  --> l : b < a  ⊢ False
  obtain ⟨k, hk⟩ := pow_unbounded_of_one_lt (C / c) ((one_lt_div (by positivity)).2 (by gcongr) : 1 < a ^ 2 / b ^ 2)
  --> k : ℕ;  hk : C / c < (a ^ 2 / b ^ 2) ^ k
  rw [div_pow, div_lt_div_iff₀ c0 (by positivity)] at hk
  --> hk : C * (b ^ 2) ^ k < (a ^ 2) ^ k * c
  linarith [h k]

lemma om_lattice {x y : V n} (h : x ∈ Om) (k : y ∈ Om) : x ⊔ y ∈ Om ∧ x ⊓ y ∈ Om := by
  simp only [Om, mem_ofPred, sup_add, inf_add]
  --> ⊢ StrictMono ((x + lat (9 / 5)) ⊔ (y + lat (9 / 5))) ∧ StrictMono ((x + lat (9 / 5)) ⊓ (y + lat (9 / 5)))
  exact ⟨fun i j l => max_lt_max (h l) (k l), fun i j l => min_lt_min (h l) (k l)⟩

lemma wt_four : Four (wt (n := n) t) (wt t) := fun x y => by
  --> ⊢ wt t x * wt t y ≤ wt t (x ⊔ y) * wt t (x ⊓ y)
  by_cases o : x ∈ Om ∧ y ∈ Om
  --> o : x ∈ Om ∧ y ∈ Om
  · simpa [wt, o, om_lattice o.1 o.2] using exp_four ht.1 (sq2_four x y 0 0)
  --> o : ¬(x ∈ Om ∧ y ∈ Om)
  · exact le_trans (le_of_eq (by simp [wt]; tauto)) (mul_nonneg (wt_nonneg _) (wt_nonneg _))

def gap (j : Fin n) (x : V (n + 1)) : ℝ := x j.succ - x j.castSucc + 9 / 5
lemma om_iff {x : V (n + 1)} : x ∈ Om ↔ ∀ j, 0 < gap j x :=
  Fin.strictMono_iff_lt_succ.trans (forall_congr' fun j => by simp [gap, lat]; /-> ⊢ x j.castSucc + 9 / 5 * ↑↑j < x j.succ + 9 / 5 * (↑↑j + 1) ↔ 0 < x j.succ - x j.castSucc + 9 / 5 -/ constructor <;> intro <;> linarith)
lemma om_cons {s} {x : V (n + 1)} : Fin.cons s x ∈ Om ↔ 0 < x 0 - s + 9 / 5 ∧ x ∈ Om := by
  simp [om_iff, Fin.forall_fin_succ, gap]
lemma om_snoc {s} {x : V (n + 1)} : Fin.snoc x s ∈ Om ↔ x ∈ Om ∧ 0 < s - x (.last n) + 9 / 5 := by
  simp only [om_iff, Fin.forall_fin_succ', gap, Fin.succ_castSucc, Fin.snoc_castSucc, Fin.succ_last, Fin.snoc_last]

lemma wt_four2 : Four2 (wt t) (wt (n := n + 1) t) (wt t) := fun s r x y => by
  --> ⊢ wt t (ext2 s x r) * wt t y ≤ wt t (Fin.cons s (x ⊔ y)) * wt t (Fin.snoc (x ⊓ y) r)
  by_cases o : ext2 s x r ∈ Om ∧ y ∈ Om
  --> o : ext2 s x r ∈ Om ∧ y ∈ Om
  · have h := o.1
    --> h : ext2 s x r ∈ Om
    simp only [ext2, om_cons, om_snoc, Fin.snoc_apply_zero] at h
    --> h : 0 < x 0 - s + 9 / 5 ∧ x ∈ Om ∧ 0 < r - x (Fin.last n) + 9 / 5
    have l := om_lattice h.2.1 o.2
    --> l : x ⊔ y ∈ Om ∧ x ⊓ y ∈ Om
    have a : Fin.cons s (x ⊔ y) ∈ Om := om_cons.2 ⟨h.1.trans_le (by simp), l.1⟩
    have b : Fin.snoc (x ⊓ y) r ∈ Om := om_snoc.2 ⟨l.2, h.2.2.trans_le (by gcongr; /-> ⊢ (x ⊓ y) (Fin.last n) ≤ x (Fin.last n) -/ simp)⟩
    have c {n} : (Fin.cons 0 0 : V (n + 1)) = 0 := Fin.cons_self_tail 0
    have d {n} : (Fin.snoc 0 0 : V (n + 1)) = 0 := Fin.snoc_init_self 0
    have := exp_four ht.1 (sq2_four2 s r 0 0 x y 0 0)
    --> this : rexp (-t * sq2 (ext2 s x r - ext2 0 0 0)) * rexp (-t * sq2 (y - 0)) ≤ rexp (-t * sq2 (Fin.cons s (x ⊔ y) - Fin.cons 0 (0 ⊔ 0))) * rexp (-t * sq2 (Fin.snoc (x ⊓ y) r - Fin.snoc (0 ⊓ 0) 0))
    rw [ext2.eq_1 0, sup_idem, inf_idem, c, d, c] at this
    --> this : rexp (-t * sq2 (ext2 s x r - 0)) * rexp (-t * sq2 (y - 0)) ≤ rexp (-t * sq2 (Fin.cons s (x ⊔ y) - 0)) * rexp (-t * sq2 (Fin.snoc (x ⊓ y) r - 0))
    simpa [wt, o, a, b]
  --> o : ¬(ext2 s x r ∈ Om ∧ y ∈ Om)
  · exact le_trans (le_of_eq (by simp [wt]; tauto)) (mul_nonneg (wt_nonneg _) (wt_nonneg _))

lemma Ks_four2 {a c} {b : V (n + 1) → ℝ} (l : Four2 a b c) (ha : Bd a) (hb : Bd b) (hc : Bd c)
    (pa : ∀ x, 0 ≤ a x) (pb : ∀ x, 0 ≤ b x) (pc : ∀ x, 0 ≤ c x) (k) :
    nm t ((K t)^[k] a) * nm t ((K t)^[k] b) ≤ nm t ((K t)^[k] c) * nm t ((K t)^[k] c) := by
  induction k generalizing a b c
  --> ⊢ nm t ((K t)^[0] a) * nm t ((K t)^[0] b) ≤ nm t ((K t)^[0] c) * nm t ((K t)^[0] c)
  all_goals have m (s r x y) := mul_four (wt_four2 (t := t) s r x y) (l s r x y) (wt_nonneg _) (wt_nonneg _) (pa _) (pb _)
  --> m : ∀ (s r : ℝ) (x y : V (n + 1)), wt t (ext2 s x r) * a (ext2 s x r) * (wt t y * b y) ≤ wt t (Fin.cons s (x ⊔ y)) * c (Fin.cons s (x ⊔ y)) * (wt t (Fin.snoc (x ⊓ y) r) * c (Fin.snoc (x ⊓ y) r))
  case zero =>
    have P {n} {f : V n → ℝ} (h : Bd f) (p : ∀ x, 0 ≤ f x) : Pos fun x => wt t x * f x * f x :=
      ⟨by fun_prop, by fun_prop, fun x => mul_nonneg ((pos_wt h p).p x) (p x)⟩
    exact four_int2 (P ha pa) (P hb pb) (P hc pc) (P hc pc) fun s r x y =>
      mul_four (m ..) (l ..) ((pos_wt hc pc).p _) ((pos_wt hc pc).p _) (pa _) (pb _)
  --> a✝ : ∀ {a : V (n + 1 + 2) → ℝ} {c : V (n + 1 + 1) → ℝ} {b : V (n + 1) → ℝ}, Four2 a b c → Bd a → Bd b → Bd c → (∀ (x : V (n + 1 + 2)), 0 ≤ a x) → (∀ (x : V (n + 1)), 0 ≤ b x) → (∀ (x : V (n + 1 + 1)), 0 ≤ c x) → nm t ((K t)^[n✝] a) * nm t ((K t)^[n✝] b) ≤ nm t ((K t)^[n✝] c) * nm t ((K t)^[n✝] c)
  --> m : ∀ (s r : ℝ) (x y : V (n + 1)), wt t (ext2 s x r) * a (ext2 s x r) * (wt t y * b y) ≤ wt t (Fin.cons s (x ⊔ y)) * c (Fin.cons s (x ⊔ y)) * (wt t (Fin.snoc (x ⊓ y) r) * c (Fin.snoc (x ⊓ y) r))
  --> ⊢ nm t ((K t)^[n✝ + 1] a) * nm t ((K t)^[n✝ + 1] b) ≤ nm t ((K t)^[n✝ + 1] c) * nm t ((K t)^[n✝ + 1] c)
  case succ k ih =>
    --> ih : ∀ {a : V (n + 1 + 2) → ℝ} {c : V (n + 1 + 1) → ℝ} {b : V (n + 1) → ℝ}, Four2 a b c → Bd a → Bd b → Bd c → (∀ (x : V (n + 1 + 2)), 0 ≤ a x) → (∀ (x : V (n + 1)), 0 ≤ b x) → (∀ (x : V (n + 1 + 1)), 0 ≤ c x) → nm t ((K t)^[k] a) * nm t ((K t)^[k] b) ≤ nm t ((K t)^[k] c) * nm t ((K t)^[k] c)
    --> ⊢ nm t ((K t)^[k + 1] a) * nm t ((K t)^[k + 1] b) ≤ nm t ((K t)^[k + 1] c) * nm t ((K t)^[k + 1] c)
    have A := pos_wt (t := t) ha pa
    --> A : Pos fun x => wt t x * a x
    have B := pos_wt (t := t) hb pb
    --> B : Pos fun x => wt t x * b x
    have C := pos_wt (t := t) hc pc
    --> C : Pos fun x => wt t x * c x
    exact ih ((Four2.G (by exact m) A B C).G A.G B.G C.G) (bd_K ha) (bd_K hb) (bd_K hc) A.G.G.p B.G.G.p C.G.G.p

theorem convex (n) : 2 * groundEnergy (n + 2) ≤ groundEnergy (n + 3) + groundEnergy (n + 1) := by
  refine le_of_forall_pos_le_add fun e e0 => ?_
  --> e : ℝ;  e0 : 0 < e  ⊢ 2 * groundEnergy (n + 2) ≤ groundEnergy (n + 3) + groundEnergy (n + 1) + e
  have e1 : 0 < e / 5 := by positivity
  obtain ⟨t, t0, ⟨⟨⟨A, B⟩, C⟩, t1⟩, t2⟩ := growth (n := n + 3) (lt_add_of_pos_right _ e1)
    |>.and (growth (n := n + 1) (lt_add_of_pos_right _ e1)) |>.and (decay (n := n + 2) (sub_lt_self _ e1))
    |>.and (small (· * (groundEnergy (n + 2) - e / 5)) 1 (by simp))
    |>.and (small (· * ((groundEnergy (n + 2) - e / 5) ^ 2 -
      (groundEnergy (n + 3) + e / 5) * (groundEnergy (n + 1) + e / 5))) (e / 5) (by simpa)) |>.exists_gt
  --> t : ℝ;  t0 : 0 < t
  --> t2 : t * ((groundEnergy (n + 2) - e / 5) ^ 2 - (groundEnergy (n + 3) + e / 5) * (groundEnergy (n + 1) + e / 5)) < e / 5
  --> t1 : t * (groundEnergy (n + 2) - e / 5) < 1
  --> C : ∀ [Fact (0 < t)] (f : V (n + 2) → ℝ), Bd f → ∀ (k : ℕ), nm t ((K t)^[k] f) ≤ ((1 - t * (groundEnergy (n + 2) - e / 5)) ^ 2) ^ k * nm t f
  --> A : ∀ [Fact (0 < t)], ∃ c > 0, ∀ (k : ℕ), ((1 - t * (groundEnergy (n + 3) + e / 5)) ^ 2) ^ k * c ≤ nm t ((K t)^[k] fun x => 1)
  --> B : ∀ [Fact (0 < t)], ∃ c > 0, ∀ (k : ℕ), ((1 - t * (groundEnergy (n + 1) + e / 5)) ^ 2) ^ k * c ≤ nm t ((K t)^[k] fun x => 1)
  have := Fact.mk t0
  --> this : Fact (0 < t)
  obtain ⟨a, a0, A⟩ := A
  --> a : ℝ;  a0 : a > 0
  --> A : ∀ (k : ℕ), ((1 - t * (groundEnergy (n + 3) + e / 5)) ^ 2) ^ k * a ≤ nm t ((K t)^[k] fun x => 1)
  obtain ⟨b, b0, B⟩ := B
  --> b : ℝ;  b0 : b > 0
  --> B : ∀ (k : ℕ), ((1 - t * (groundEnergy (n + 1) + e / 5)) ^ 2) ^ k * b ≤ nm t ((K t)^[k] fun x => 1)
  have := le_of_pow (a := (1 - t * (groundEnergy (n + 3) + e / 5)) * (1 - t * (groundEnergy (n + 1) + e / 5)))
    (C := nm t (fun _ : V (n + 2) => 1) ^ 2) (mul_pos a0 b0) (pow_pos (sub_pos.2 t1) 2) fun k => by
    --> k : ℕ
    --> ⊢ (((1 - t * (groundEnergy (n + 3) + e / 5)) * (1 - t * (groundEnergy (n + 1) + e / 5))) ^ 2) ^ k * (a * b) ≤ (((1 - t * (groundEnergy (n + 2) - e / 5)) ^ 2) ^ 2) ^ k * (nm t fun x => 1) ^ 2
    simp only [mul_pow, pow_right_comm (_ ^ 2) 2 k]
    --> ⊢ (… ^ 2) ^ k * (… ^ 2) ^ k * (a * b) ≤ (… ^ k) ^ 2 * (nm t fun x => 1) ^ 2
    linarith [mul_le_mul (A k) (B k) (by positivity) (nm_nonneg _), mul_self_le_mul_self (nm_nonneg _) (C _ (.const 1) k),
      Ks_four2 (t := t) (n := n) (fun _ _ _ _ => le_rfl) (.const 1) (.const 1) (.const 1) (by simp) (by simp) (by simp) k]
  --> this : (1 - t * (groundEnergy (n + 3) + e / 5)) * (1 - t * (groundEnergy (n + 1) + e / 5)) ≤ (1 - t * (groundEnergy (n + 2) - e / 5)) ^ 2
  exact le_of_mul_le_mul_left (by linear_combination this + t * t2.le) t0

structure Mo (γ L : ℝ) (U F : V n → ℝ) : Prop where
  bu : Bd U
  bf : Bd F
  pu : ∀ x, 0 ≤ U x
  pf : ∀ x, 0 < F x
  four : Four U F
  inv : ∀ a, weyl (γ * a) a F = F
  lip : ∀ a ≥ 0, ∀ x, weyl (γ * a) a U x ≤ 1 * U x + L * a * F x

variable {γ L : ℝ}
lemma Mo.step (h : Mo γ L f g) (e : γ * (γ + 2 * t) = 1) : Mo γ (L * γ ^ 2) (K t f) (K t g) := by
  have A := pos_wt (t := t) h.bu h.pu
  --> A : Pos fun x => wt t x * f x
  have B := pos_wt (t := t) h.bf fun x => (h.pf x).le
  --> B : Pos fun x => wt t x * g x
  have w (a) (f : V n → ℝ) : weyl (γ * a) a (K t f) = K t (weyl (γ * (γ ^ 2 * a)) (γ ^ 2 * a) f) := by
    have (c a : ℝ) (x) : wt t x * weyl c a f x = weyl (c + 2 * t * a) a (fun x => wt t x * f x) x := by
      have : (x + fun _ => a) ∈ Om ↔ x ∈ Om := by simp [Om, StrictMono, add_right_comm _ a]
      --> this : (x + fun x => a) ∈ Om ↔ x ∈ Om
      by_cases o : x ∉ Om
      --> o : x ∉ Om
      · simp [wt, weyl, this, o]
      --> o : ¬x ∉ Om
      rw [not_not] at o
      --> o : x ∈ Om
      simp only [wt, weyl, indicator_of_mem o, indicator_of_mem (this.2 o), ← mul_assoc, ← exp_add, sq2,
        Finset.mul_sum, ← Finset.sum_add_distrib, Pi.add_apply]
      --> ⊢ rexp (∑ x_1, (-t * x x_1 ^ 2 + c * (x x_1 + a / 2))) * f (x + fun x => a) = rexp (∑ x_1, ((c + 2 * t * a) * (x x_1 + a / 2) + -t * (x x_1 + a) ^ 2)) * f (x + fun x => a)
      congr 3; ext; /-> x✝ : Fin n  ⊢ -t * x x✝ ^ 2 + c * (x x✝ + a / 2) = (c + 2 * t * a) * (x x✝ + a / 2) + -t * (x x✝ + a) ^ 2 -/ ring
    simp only [K, this, G_weyl]
    --> ⊢ weyl (γ * a) a (G t (G t fun x => wt t x * f x)) = weyl (γ * (γ ^ 2 * a) + 2 * t * (γ ^ 2 * a)) (γ ^ 2 * a + (γ * (γ ^ 2 * a) + 2 * t * (γ ^ 2 * a)) * t + (γ * (γ ^ 2 * a) + 2 * t * (γ ^ 2 * a)) * t) (G t (G t fun x => wt t x * f x))
    congr 1 <;> grind
  refine ⟨bd_K h.bu, bd_K h.bf, A.G.G.p, G_pos B.G isOpen_univ univ_nonempty fun x _ =>
    G_pos B om_open ⟨_, om_zero⟩ (fun x o => by simp [wt, o, exp_pos, h.pf]) x,
    .G (.G (fun x y => mul_four (wt_four x y) (h.four x y) (wt_nonneg _) (wt_nonneg _) (h.pu _) (h.pf _).le) A B) A.G B.G,
    fun a => by rw [w, h.inv], fun a a0 x => ?_⟩
  --> a : ℝ;  a0 : a ≥ 0;  x : V n  ⊢ weyl (γ * a) a (K t f) x ≤ 1 * K t f x + L * γ ^ 2 * a * K t g x
  have l := h.lip (γ ^ 2 * a) (by positivity)
  --> l : ∀ (x : V n), weyl (γ * (γ ^ 2 * a)) (γ ^ 2 * a) f x ≤ 1 * f x + L * (γ ^ 2 * a) * g x
  have b := ((Bd.const 1).mul h.bu).add ((Bd.const (L * (γ ^ 2 * a))).mul h.bf)
  --> b : Bd fun x => 1 * f x + L * (γ ^ 2 * a) * g x
  have m := h.bu.1
  --> m : Measurable f
  have := K_mono (t := t) ⟨by unfold weyl; fun_prop, b.2.imp fun C k x =>
    (abs_le_abs_of_nonneg (by exact mul_nonneg (exp_nonneg _) (h.pu _)) (l x)).trans (k x)⟩ b l x
  --> this : K t (weyl (γ * (γ ^ 2 * a)) (γ ^ 2 * a) f) x ≤ K t (fun x => 1 * f x + L * (γ ^ 2 * a) * g x) x
  rwa [K_lin h.bu h.bf, ← w, ← mul_assoc] at this

lemma Mo.iter (h : Mo γ L f g) (e : γ * (γ + 2 * t) = 1) (k : ℕ) : Mo γ (L * (γ ^ 2) ^ k) ((K t)^[k] f) ((K t)^[k] g) := by
  induction k with
  --> ⊢ Mo γ (L * (γ ^ 2) ^ 0) ((K t)^[0] f) ((K t)^[0] g)
  | zero => simpa
  --> j : ℕ;  ih : Mo γ (L * (γ ^ 2) ^ j) ((K t)^[j] f) ((K t)^[j] g)
  --> ⊢ Mo γ (L * (γ ^ 2) ^ (j + 1)) ((K t)^[j + 1] f) ((K t)^[j + 1] g)
  | succ j ih => simpa only [Function.iterate_succ_apply', pow_succ _ j, mul_assoc] using ih.step e

lemma Mo.near (h : Mo γ L f g) (x) : |f x / g x - f 0 / g 0| ≤ L * ‖x‖ := by
  have k (x y : V n) : f x / g x - f y / g y ≤ L * ‖x - y‖ := by
    have l : x ≤ y + fun _ => ‖x - y‖ := fun i => sub_le_iff_le_add'.1 (le_of_abs_le (norm_le_pi_norm (x - y) i))
    --> l : x ≤ y + fun x_1 => ‖x - y‖
    have a := h.four x (y + fun _ => ‖x - y‖)
    --> a : f x * g (y + fun x_1 => ‖x - y‖) ≤ f (x ⊔ (y + fun x_1 => ‖x - y‖)) * g (x ⊓ (y + fun x_1 => ‖x - y‖))
    have b := h.lip _ (norm_nonneg (x - y)) y
    --> b : weyl (γ * ‖x - y‖) ‖x - y‖ f y ≤ 1 * f y + L * ‖x - y‖ * g y
    have c := congrFun (h.inv ‖x - y‖) y
    --> c : weyl (γ * ‖x - y‖) ‖x - y‖ g y = g y
    rw [sup_eq_right.2 l, inf_eq_left.2 l] at a
    --> a : f x * g (y + fun x_1 => ‖x - y‖) ≤ f (y + fun x_1 => ‖x - y‖) * g x
    have p := h.pf x
    --> p : 0 < g x
    have q := h.pf y
    --> q : 0 < g y
    unfold weyl at *
    --> b : rexp (γ * ‖x - y‖ * ∑ i, (y i + ‖x - y‖ / 2)) * f (y + fun x_1 => ‖x - y‖) ≤ 1 * f y + L * ‖x - y‖ * g y
    --> c : rexp (γ * ‖x - y‖ * ∑ i, (y i + ‖x - y‖ / 2)) * g (y + fun x_1 => ‖x - y‖) = g y
    field_simp
    --> ⊢ f x * g y - g x * f y ≤ g x * g y * L * ‖x - y‖
    linear_combination exp (γ * ‖x - y‖ * ∑ i, (y i + ‖x - y‖ / 2)) * a + g x * b - f x * c
  exact abs_sub_le_iff.2 ⟨by simpa using k x 0, by simpa using k 0 x⟩

lemma Mo.near2 {f' r} (h : Mo γ (L * r) f g) (k : Mo γ (L * r) f' g) :
    ∃ c, ∀ x, |1 * f x + -1 * f' x - c * g x| ≤ 2 * L * (r * ‖x‖ * g x) := ⟨f 0 / g 0 - f' 0 / g 0, fun x => by
  --> ⊢ |1 * f x + -1 * f' x - (f 0 / g 0 - f' 0 / g 0) * g x| ≤ 2 * L * (r * ‖x‖ * g x)
  have p := h.pf x
  --> p : 0 < g x
  have := mul_le_mul ((abs_sub _ _).trans (add_le_add (h.near x) (k.near x))) (abs_of_pos p).le (abs_nonneg _)
    (by linarith [(abs_nonneg _).trans (h.near x)])
  --> this : |f x / g x - f 0 / g 0 - (f' x / g x - f' 0 / g 0)| * |g x| ≤ (L * r * ‖x‖ + L * r * ‖x‖) * g x
  rw [← abs_mul] at this
  --> this : |(f x / g x - f 0 / g 0 - (f' x / g x - f' 0 / g 0)) * g x| ≤ (L * r * ‖x‖ + L * r * ‖x‖) * g x
  refine le_trans (congrArg _ ?_).le (this.trans_eq (by ring))
  --> ⊢ … = (f x / g x - f 0 / g 0 - (f' x / g x - f' 0 / g 0)) * g x
  field_simp; /-> ⊢ f x + -f' x - (f 0 - f' 0) * g x / g 0 = f x - f 0 * g x / g 0 - (f' x - f' 0 * g x / g 0) -/ ring⟩

lemma weighted (n t) [ht : Fact (0 < t)] : ∃ C ≥ 0, ∀ (f g : V n → ℝ) (L : ℝ), Bd f → Bd g →
    (∀ x, |f x| ≤ |L * ‖x‖ * K t g x|) → nm t f ≤ L ^ 2 * C * nm t g := by
  obtain ⟨-, C, hC⟩ := gau_bd (n := n) (t := t)
  --> C : ℝ;  hC : ∀ (x : V n), |gau t x| ≤ C
  have C0 := (abs_nonneg _).trans (hC 0)
  --> C0 : 0 ≤ C
  have t0 := ht.1
  --> t0 : 0 < t
  refine ⟨2 / t * C * ∫ x : V n, exp (-(t / 2) * sq2 x), by positivity, fun f g L bf bg h => ?_⟩
  --> f g : V n → ℝ;  L : ℝ;  bf : Bd f;  bg : Bd g;  h : ∀ (x : V n), |f x| ≤ |L * ‖x‖ * K t g x|
  --> ⊢ nm t f ≤ L ^ 2 * (2 / t * C * ∫ (x : V n), rexp (-(t / 2) * sq2 x)) * nm t g
  refine ((ip_int t bf bf).le ((Int.of _ _ (int_exp (half_pos t0))).mul (L ^ 2 * (2 / t) * (C * nm t g))) fun x => ?_).trans_eq (by ring)
  --> x : V n  ⊢ wt t x * f x * f x ≤ L ^ 2 * (2 / t) * (C * nm t g) * rexp (-(t / 2) * sq2 x)
  have b := wt_bd (t := t).mul bg
  --> b : Bd fun x => wt t x * g x
  have i := bg.int_mul (wt_int (t := t))
  --> i : Integrable (fun x => wt t x * g x) volume
  have A : K t g x ^ 2 ≤ C * nm t g := (G_sq_le (by simpa using (G_symm (t := t) (.const 1) i).1) b.G x).trans <|
    (G_mono (b.G.pow 2) (.const _) (fun x => (G_sq_le i b x).trans <|
      (Int.of _ _ ((b.pow 2).int_mul (gau_shift x))).le ((ip_int t bg bg).mul C) fun y => by
        --> y : V n  ⊢ gau t (y - x) * (wt t y * g y) ^ 2 ≤ C * (wt t y * g y * g y)
        have := wt_nonneg (t := t) y
        --> this : 0 ≤ wt t y
        linear_combination (wt t y * g y) ^ 2 * le_of_abs_le (hC (y - x)) + C * wt t y * g y ^ 2 * wt_le1 (t := t) y) x).trans
    (G_const _ x).le
  have B : ‖x‖ ^ 2 ≤ sq2 x := (le_sqrt (norm_nonneg _) (sq2_nonneg _)).1 <|
    (pi_norm_le_iff_of_nonneg (sqrt_nonneg _)).2 fun i => abs_le_sqrt (le_sq2 x i)
  have D : sq2 x ≤ 2 / t * exp (t / 2 * sq2 x) := by grw [← add_one_le_exp]; field_simp; /-> ⊢ sq2 x * t ≤ sq2 x * t + 2 -/ simp
  have := wt_nonneg (t := t) x
  --> this : 0 ≤ wt t x
  have := nm_nonneg (t := t) g
  --> this : 0 ≤ nm t g
  grw [mul_assoc, ← sq, sq_le_sq.2 (h x), mul_pow, mul_pow, A, B.trans D, wt_le]
  --> ⊢ rexp (-t * sq2 x) * (L ^ 2 * (2 / t * rexp (t / 2 * sq2 x)) * (C * nm t g)) ≤ …
  rw [show -(t / 2) * sq2 x = -t * sq2 x + t / 2 * sq2 x by ring, exp_add]; /-> ⊢ … ≤ L ^ 2 * (2 / t) * (C * nm t g) * (rexp (-t * sq2 x) * rexp (t / 2 * sq2 x)) -/ linarith

lemma Mo.init (γ0 : 0 < γ) (L0 : 0 ≤ L) {B : ℝ} (c : Continuous f) (m : Monotone f)
    (l : ∀ a ≥ 0, ∀ x, f (x + fun _ => a) ≤ f x + L * a) :
    Mo γ L (fun x => (0 ⊔ f x ⊓ B) * exp (-(γ / 2) * sq2 x)) fun x => exp (-(γ / 2) * sq2 x) := by
  have b := bd_exp (n := n) (half_pos γ0)
  --> b : Bd fun x => rexp (-(γ / 2) * sq2 x)
  have w (a) (x : V n) : weyl (γ * a) a (fun x => exp (-(γ / 2) * sq2 x)) x = exp (-(γ / 2) * sq2 x) := by
    simp only [weyl, ← exp_add, sq2, Finset.mul_sum, ← Finset.sum_add_distrib, Pi.add_apply]
    --> ⊢ rexp (∑ x_1, (γ * a * (x x_1 + a / 2) + -(γ / 2) * (x x_1 + a) ^ 2)) = rexp (∑ i, -(γ / 2) * x i ^ 2)
    congr 2; ext; /-> x✝ : Fin n  ⊢ γ * a * (x x✝ + a / 2) + -(γ / 2) * (x x✝ + a) ^ 2 = -(γ / 2) * x x✝ ^ 2 -/ ring
  refine ⟨.mul ⟨by fun_prop, |B|, fun x => by grind⟩ b, b, fun x => by positivity, fun x => exp_pos _,
    fun x y => ?_, fun a => funext (w a), fun a a0 x => ?_⟩
  --> x y : V n
  --> ⊢ … * rexp (-(γ / 2) * sq2 y) ≤ max 0 (min (f (x ⊔ y)) B) * rexp (-(γ / 2) * sq2 (x ⊔ y)) * rexp (-(γ / 2) * sq2 (x ⊓ y))
  · simp only [mul_assoc]
    --> ⊢ max 0 (min (f x) B) * (rexp (-(γ / 2) * sq2 x) * rexp (-(γ / 2) * sq2 y)) ≤ max 0 (min (f (x ⊔ y)) B) * (rexp (-(γ / 2) * sq2 (x ⊔ y)) * rexp (-(γ / 2) * sq2 (x ⊓ y)))
    grw [exp_four (half_pos γ0) (by simpa using sq2_four x y 0 0), m (le_sup_left (a := x) (b := y))]
  --> a : ℝ;  a0 : a ≥ 0;  x : V n
  --> ⊢ weyl (γ * a) a … x ≤ 1 * (max 0 (min (f x) B) * rexp (-(γ / 2) * sq2 x)) + L * a * rexp (-(γ / 2) * sq2 x)
  · rw [weyl, mul_left_comm, ← mul_assoc 1, ← add_mul]
    --> ⊢ max 0 (min (f (x + fun x => a)) B) * (rexp (γ * a * ∑ i, (x i + a / 2)) * rexp (-(γ / 2) * sq2 (x + fun x => a))) ≤ (1 * max 0 (min (f x) B) + L * a) * rexp (-(γ / 2) * sq2 x)
    simp only [weyl] at w
    --> w : ∀ (a : ℝ) (x : V n), rexp (γ * a * ∑ i, (x i + a / 2)) * rexp (-(γ / 2) * sq2 (x + fun x => a)) = rexp (-(γ / 2) * sq2 x)
    rw [w a x]
    --> ⊢ max 0 (min (f (x + fun x => a)) B) * rexp (-(γ / 2) * sq2 x) ≤ …
    gcongr
    --> ⊢ max 0 (min (f (x + fun x => a)) B) ≤ 1 * max 0 (min (f x) B) + L * a
    have := l a a0 x
    --> this : f (x + fun x => a) ≤ f x + L * a
    have := mul_nonneg L0 a0
    --> this : 0 ≤ L * a
    grind

lemma Test.near (T : Test f) (γ0 : 0 < γ) (e : γ * (γ + 2 * t) = 1) : ∃ L : ℝ, ∀ k, ∃ c : ℝ, ∀ x,
    |(K t)^[k] (fun x => f x * exp (-(γ / 2) * sq2 x)) x - c * (K t)^[k] (fun x => exp (-(γ / 2) * sq2 x)) x| ≤
      L * ((γ ^ 2) ^ k * ‖x‖ * (K t)^[k] (fun x => exp (-(γ / 2) * sq2 x)) x) := by
  obtain ⟨L, hL⟩ := T.1.lipschitzWith_of_hasCompactSupport T.2 one_ne_zero
  --> L : NNReal;  hL : LipschitzWith L f
  have c := T.1.continuous
  --> c : Continuous f
  obtain ⟨B, hB⟩ := T.2.isCompact.exists_bound_of_continuousOn (f := fun x => |f x| + |L * ∑ i, x i|) (by fun_prop)
  --> B : ℝ;  hB : ∀ x ∈ tsupport f, ‖|f x| + |↑L * ∑ i, x i|‖ ≤ B
  have M {f : V n → ℝ} (h : LipschitzWith L f) := Mo.init (f := fun x => f x + L * ∑ i, x i + B) (L := L + L * n) (B := 2 * B)
    γ0 (by positivity) (by have := h.continuous; fun_prop) (fun x y l => by
      --> T : Test f✝;  hL : LipschitzWith L f✝;  c : Continuous f✝
      --> hB : ∀ x ∈ tsupport f✝, ‖|f✝ x| + |↑L * ∑ i, x i|‖ ≤ B;  h : LipschitzWith L f;  x y : V n;  l : x ≤ y
      --> ⊢ (fun x => f x + ↑L * ∑ i, x i + B) x ≤ (fun x => f x + ↑L * ∑ i, x i + B) y
      have p (i) (_ : i ∈ Finset.univ) := sub_nonneg.2 (l i)
      --> p : ∀ i ∈ Finset.univ, 0 ≤ y i - x i
      have := h.le_add_mul x y
      --> this : f x ≤ f y + ↑L * dist x y
      grw [dist_comm, (dist_pi_le_iff (Finset.sum_nonneg p)).2 fun i =>
        (abs_of_nonneg (p i (by simp))).trans_le (Finset.single_le_sum p (by simp)), Finset.sum_sub_distrib] at this
      --> this : f x ≤ f y + ↑L * (∑ x, y x - ∑ x_1, x x_1)
      dsimp; linarith) fun a a0 x => by
      --> T : Test f✝;  hL : LipschitzWith L f✝;  c : Continuous f✝
      --> hB : ∀ x ∈ tsupport f✝, ‖|f✝ x| + |↑L * ∑ i, x i|‖ ≤ B;  h : LipschitzWith L f;  a : ℝ;  a0 : a ≥ 0
      --> x : V n
      --> ⊢ f (x + fun x => a) + ↑L * ∑ i, (x + fun x => a) i + B ≤ f x + ↑L * ∑ i, x i + B + (↑L + ↑L * ↑n) * a
      have := h.le_add_mul (x + fun _ => a) x
      --> this : f (x + fun x => a) ≤ f x + ↑L * dist (x + fun x => a) x
      grw [(dist_pi_le_iff a0).2 fun i => ?_] at this
      --> this : f (x + fun x => a) ≤ f x + ↑L * a
      · simp [Finset.sum_add_distrib]; /-> ⊢ f (x + fun x => a) + ↑L * (∑ x_1, x x_1 + ↑n * a) + B ≤ f x + ↑L * ∑ x_1, x x_1 + B + (↑L + ↑L * ↑n) * a -/ linarith
      --> i : Fin n  ⊢ dist ((x + fun x => a) i) (x i) ≤ a
      · simp [abs_of_nonneg a0]
  --> M : ∀ {f : V n → ℝ}, LipschitzWith L f → Mo γ (↑L + ↑L * ↑n) (fun x => max 0 (min (f x + ↑L * ∑ i, x i + B) (2 * B)) * rexp (-(γ / 2) * sq2 x)) fun x => rexp (-(γ / 2) * sq2 x)
  refine ⟨2 * (L + L * n), fun k => ?_⟩
  --> k : ℕ  ⊢ ∃ c, ∀ (x : V n), … ≤ 2 * (↑L + ↑L * ↑n) * …
  have A := (M hL).iter e k
  --> A : Mo γ ((↑L + ↑L * ↑n) * (γ ^ 2) ^ k) ((K t)^[k] fun x => max 0 (min (f x + ↑L * ∑ i, x i + B) (2 * B)) * rexp (-(γ / 2) * sq2 x)) ((K t)^[k] fun x => rexp (-(γ / 2) * sq2 x))
  have C := (M (.const' 0)).iter e k
  --> C : Mo γ ((↑L + ↑L * ↑n) * (γ ^ 2) ^ k) ((K t)^[k] fun x => max 0 (min (0 + ↑L * ∑ i, x i + B) (2 * B)) * rexp (-(γ / 2) * sq2 x)) ((K t)^[k] fun x => rexp (-(γ / 2) * sq2 x))
  have l := Ks_lin (t := t) (M hL).bu (M (.const' 0)).bu 1 (-1) k
  --> l : ((K t)^[k] fun x => 1 * (max 0 (min (f x + ↑L * ∑ i, x i + B) (2 * B)) * rexp (-(γ / 2) * sq2 x)) + -1 * (max 0 (min (0 + ↑L * ∑ i, x i + B) (2 * B)) * rexp (-(γ / 2) * sq2 x))) = fun x => 1 * (K t)^[k] (fun x => max 0 (min (f x + ↑L * ∑ i, x i + B) (2 * B)) * rexp (-(γ / 2) * sq2 x)) x + -1 * (K t)^[k] (fun x => max 0 (min (0 + ↑L * ∑ i, x i + B) (2 * B)) * rexp (-(γ / 2) * sq2 x)) x
  rw [show (fun x => 1 * _ + _) = fun x => f x * exp (-(γ / 2) * sq2 x) from funext fun x => by
    --> x : V n
    --> ⊢ 1 * (max 0 (min (f x + ↑L * ∑ i, x i + B) (2 * B)) * rexp (-(γ / 2) * sq2 x)) + -1 * (max 0 (min (0 + ↑L * ∑ i, x i + B) (2 * B)) * rexp (-(γ / 2) * sq2 x)) = f x * rexp (-(γ / 2) * sq2 x)
    rw [← mul_assoc, ← mul_assoc, ← add_mul]; congr 1
    --> ⊢ 1 * max 0 (min (f x + ↑L * ∑ i, x i + B) (2 * B)) + -1 * max 0 (min (0 + ↑L * ∑ i, x i + B) (2 * B)) = f x
    by_cases o : x ∈ tsupport f
    --> o : x ∈ tsupport f
    · have := le_of_abs_le (hB x o); clear * - this; /-> this : |f x| + |↑L * ∑ i, x i| ≤ B -/ grind
    --> o : x ∉ tsupport f
    · simp [image_eq_zero_of_notMem_tsupport o]] at l
  --> l : ((K t)^[k] fun x => f x * rexp (-(γ / 2) * sq2 x)) = …
  rw [l]
  --> ⊢ ∃ c, ∀ (x : V n), |(fun x => 1 * (K t)^[k] (fun x => max 0 (min (f x + ↑L * ∑ i, x i + B) (2 * B)) * rexp (-(γ / 2) * sq2 x)) x + -1 * (K t)^[k] (fun x => max 0 (min (0 + ↑L * ∑ i, x i + B) (2 * B)) * rexp (-(γ / 2) * sq2 x)) x) x - …| ≤ …
  exact A.near2 C

theorem gap_two (T : Test f) (U : Test g) {c : ℝ} (c0 : 0 < c)
    (h : ∀ a b : ℝ, c * (a ^ 2 + b ^ 2) ≤ ∫ x, (a * f x + b * g x) ^ 2)
    (l : ∀ a b : ℝ, ∫ x, dens E (fun x => a * f x + b * g x) x ≤ 0) : groundEnergy n + 2 ≤ E := by
  refine le_of_forall_pos_le_add fun e e0 => ?_
  --> e : ℝ;  e0 : 0 < e  ⊢ groundEnergy n + 2 ≤ E + e
  have e1 : 0 < e / 3 := by positivity
  obtain ⟨t, t0, ⟨⟨⟨A, B⟩, t1⟩, t2⟩, t3⟩ := easy (T.2.isCompact.union U.2) (lt_add_of_pos_right E e1)
    |>.and (decay (n := n) (sub_lt_self _ e1)) |>.and (small (· * (groundEnergy n - e / 3)) 1 (by simp))
    |>.and (small (· * (E + e / 3)) 1 (by simp)) |>.and (small (· * (E + e / 3)) (e / 6) (by simpa)) |>.exists_gt
  --> t : ℝ;  t0 : 0 < t;  t3 : t * (E + e / 3) < e / 6;  t2 : t * (E + e / 3) < 1
  --> t1 : t * (groundEnergy n - e / 3) < 1
  --> A : ∀ [Fact (0 < t)] (f_1 : V n → ℝ), Test f_1 → (∀ x ∉ tsupport f ∪ tsupport g, f_1 x = 0) → ∫ (x : V n), dens E f_1 x ≤ 0 → ∀ (k : ℕ), ((1 - t * (E + e / 3)) ^ 2) ^ k * ∫ (x : V n), f_1 x ^ 2 ≤ nm t ((K t)^[k] (up t f_1))
  --> B : ∀ [Fact (0 < t)] (f : V n → ℝ), Bd f → ∀ (k : ℕ), nm t ((K t)^[k] f) ≤ ((1 - t * (groundEnergy n - e / 3)) ^ 2) ^ k * nm t f
  have := Fact.mk t0
  --> this : Fact (0 < t)
  rw [← sub_pos] at t1 t2
  --> t2 : 0 < 1 - t * (E + e / 3);  t1 : 0 < 1 - t * (groundEnergy n - e / 3)
  obtain ⟨γ, γ0, γ1⟩ : ∃ γ > 0, γ * (γ + 2 * t) = 1 := ⟨√(t ^ 2 + 1) - t, sub_pos.2 (lt_sqrt_of_sq_lt (by simp)),
    by linarith [sq_sqrt (x := t ^ 2 + 1) (by positivity)]⟩
  suffices 1 - t * (E + e / 3) ≤ γ ^ 2 * (1 - t * (groundEnergy n - e / 3)) by
    --> this : 1 - t * (E + e / 3) ≤ γ ^ 2 * (1 - t * (groundEnergy n - e / 3))
    have γ2 : γ ≤ 1 := by nlinarith
    refine le_of_mul_le_mul_left ?_ t0
    --> ⊢ t * (groundEnergy n + 2) ≤ t * (E + e)
    linear_combination (1 + 2 * t) * this + 2 * t * t3.le + (1 - t * (groundEnergy n - e / 3)) * (γ1 + 2 * t * γ * γ2)
  obtain ⟨L, hL⟩ := ((T.up t).up (γ / 2)).near γ0 γ1
  --> L : ℝ
  --> hL : ∀ (k : ℕ), ∃ c, ∀ (x : V n), |(K t)^[k] (fun x => up (γ / 2) (up t f) x * rexp (-(γ / 2) * sq2 x)) x - c * (K t)^[k] (fun x => rexp (-(γ / 2) * sq2 x)) x| ≤ L * ((γ ^ 2) ^ k * ‖x‖ * (K t)^[k] (fun x => rexp (-(γ / 2) * sq2 x)) x)
  obtain ⟨M, hM⟩ := ((U.up t).up (γ / 2)).near γ0 γ1
  --> M : ℝ
  --> hM : ∀ (k : ℕ), ∃ c, ∀ (x : V n), |(K t)^[k] (fun x => up (γ / 2) (up t g) x * rexp (-(γ / 2) * sq2 x)) x - c * (K t)^[k] (fun x => rexp (-(γ / 2) * sq2 x)) x| ≤ M * ((γ ^ 2) ^ k * ‖x‖ * (K t)^[k] (fun x => rexp (-(γ / 2) * sq2 x)) x)
  have u (f : V n → ℝ) (x) : up (γ / 2) f x * exp (-(γ / 2) * sq2 x) = f x := by rw [up, mul_right_comm, ← exp_add]; /-> ⊢ rexp (γ / 2 * sq2 x + -(γ / 2) * sq2 x) * f x = f x -/ simp
  simp only [u] at hL hM
  --> hL : ∀ (k : ℕ), ∃ c, ∀ (x : V n), |(K t)^[k] (fun x => up t f x) x - …| ≤ …
  --> hM : ∀ (k : ℕ), ∃ c, ∀ (x : V n), |(K t)^[k] (fun x => up t g x) x - …| ≤ …
  have bF := bd_exp (n := n) (half_pos γ0)
  --> bF : Bd fun x => rexp (-(γ / 2) * sq2 x)
  generalize (fun x : V n => exp (-(γ / 2) * sq2 x)) = F at *
  --> F : V n → ℝ
  --> hL : ∀ (k : ℕ), ∃ c, ∀ (x : V n), |(K t)^[k] (fun x => up t f x) x - c * (K t)^[k] F x| ≤ L * ((γ ^ 2) ^ k * ‖x‖ * (K t)^[k] F x)
  --> hM : ∀ (k : ℕ), ∃ c, ∀ (x : V n), |(K t)^[k] (fun x => up t g x) x - c * (K t)^[k] F x| ≤ M * ((γ ^ 2) ^ k * ‖x‖ * (K t)^[k] F x)
  --> bF : Bd F
  obtain ⟨C, C0, hC⟩ := weighted n t
  --> C : ℝ;  C0 : C ≥ 0
  --> hC : ∀ (f g : V n → ℝ) (L : ℝ), Bd f → Bd g → (∀ (x : V n), |f x| ≤ |L * ‖x‖ * K t g x|) → nm t f ≤ L ^ 2 * C * nm t g
  refine le_of_pow (C := ((|L| + |M|) * γ ^ 2) ^ 2 * C * nm t F) (mul_pos (pow_pos t2 2) c0) (by positivity) fun k => ?_
  --> k : ℕ
  --> ⊢ ((1 - t * (E + e / 3)) ^ 2) ^ k * ((1 - t * (E + e / 3)) ^ 2 * c) ≤ ((γ ^ 2 * (1 - t * (groundEnergy n - e / 3))) ^ 2) ^ k * (((|L| + |M|) * γ ^ 2) ^ 2 * C * nm t F)
  obtain ⟨p, hp⟩ := hL (k + 1)
  --> p : ℝ
  --> hp : ∀ (x : V n), |(K t)^[k + 1] (fun x => up t f x) x - p * (K t)^[k + 1] F x| ≤ L * ((γ ^ 2) ^ (k + 1) * ‖x‖ * (K t)^[k + 1] F x)
  obtain ⟨q, hq⟩ := hM (k + 1)
  --> q : ℝ
  --> hq : ∀ (x : V n), |(K t)^[k + 1] (fun x => up t g x) x - q * (K t)^[k + 1] F x| ≤ M * ((γ ^ 2) ^ (k + 1) * ‖x‖ * (K t)^[k + 1] F x)
  obtain ⟨a, b, o, z⟩ : ∃ a b : ℝ, a ^ 2 + b ^ 2 = 1 ∧ a * p + b * q = 0 := by
    by_cases o : p = 0
    --> o : p = 0
    · exact ⟨1, 0, by simp [o]⟩
    --> o : ¬p = 0
    have : 0 < q ^ 2 + p ^ 2 := by positivity
    exact ⟨q / √(q ^ 2 + p ^ 2), -p / √(q ^ 2 + p ^ 2), by field_simp; simp [this.le], by ring⟩
  have A := A _ (T.lin U a b) (fun x o => by
    --> x : V n;  o : x ∉ tsupport f ∪ tsupport g  ⊢ a * f x + b * g x = 0
    simp [image_eq_zero_of_notMem_tsupport (not_or.1 o).1, image_eq_zero_of_notMem_tsupport (not_or.1 o).2]) (l a b) (k + 1)
  --> A : ((1 - t * (E + e / 3)) ^ 2) ^ (k + 1) * ∫ (x : V n), (a * f x + b * g x) ^ 2 ≤ nm t ((K t)^[k + 1] (up t fun x => a * f x + b * g x))
  grw [← h, o, hC ((K t)^[k + 1] _) ((K t)^[k] F) ((|L| + |M|) * (γ ^ 2) ^ (k + 1))
    (bd_Ks ((T.lin U a b).up t).bd _) (bd_Ks bF _) fun x => ?_, B F bF] at A
  --> A : … * (c * 1) ≤ ((|L| + |M|) * (γ ^ 2) ^ (k + 1)) ^ 2 * C * (((1 - t * (groundEnergy n - e / 3)) ^ 2) ^ k * nm t F)
  · simp only [mul_pow, pow_succ _ k, pow_right_comm _ k 2] at A ⊢; /-> A : ((1 - t * (E + e / 3)) ^ 2) ^ k * (1 - t * (E + e / 3)) ^ 2 * (c * 1) ≤ (|L| + |M|) ^ 2 * (((γ ^ 2) ^ 2) ^ k * (γ ^ 2) ^ 2) * C * …  ⊢ … ≤ ((γ ^ 2) ^ 2) ^ k * ((1 - t * (groundEnergy n - e / 3)) ^ 2) ^ k * ((|L| + |M|) ^ 2 * (γ ^ 2) ^ 2 * C * nm t F) -/ linarith
  --> A : ((1 - t * (E + e / 3)) ^ 2) ^ (k + 1) * (c * 1) ≤ nm t ((K t)^[k + 1] (up t fun x => a * f x + b * g x))
  --> x : V n
  --> ⊢ |(K t)^[k + 1] (up t fun x => a * f x + b * g x) x| ≤ |(|L| + |M|) * (γ ^ 2) ^ (k + 1) * ‖x‖ * K t ((K t)^[k] F) x|
  rw [show up t (fun x => a * f x + b * g x) = fun x => a * up t f x + b * up t g x by ext; unfold up; /-> ⊢ rexp (t * sq2 x✝) * (fun x => a * f x + b * g x) x✝ = a * (rexp (t * sq2 x✝) * f x✝) + b * (rexp (t * sq2 x✝) * g x✝) -/ ring,
    Ks_lin (T.up t).bd (U.up t).bd, ← Function.iterate_succ_apply' (K t)]
  --> ⊢ |(fun x => a * (K t)^[k + 1] (up t f) x + b * (K t)^[k + 1] (up t g) x) x| ≤ |… * (K t)^[k.succ] F x|
  have a1 : |a| ≤ 1 := (sq_le_one_iff_abs_le_one _).1 (by linarith [sq_nonneg b])
  have b1 : |b| ≤ 1 := (sq_le_one_iff_abs_le_one _).1 (by linarith [sq_nonneg a])
  have (u v w : ℝ) : a * u + b * v = a * (u - p * w) + b * (v - q * w) := by linear_combination w * z
  beta_reduce
  --> ⊢ |a * (K t)^[k + 1] (up t f) x + b * (K t)^[k + 1] (up t g) x| ≤ |(|L| + |M|) * (γ ^ 2) ^ (k + 1) * ‖x‖ * (K t)^[k.succ] F x|
  grw [this _ _ ((K t)^[k + 1] F x), abs_add_le, abs_mul a, abs_mul b, a1, b1, hp, hq, le_abs_self (L * _), le_abs_self (M * _)]
  --> ⊢ 1 * |L * ((γ ^ 2) ^ (k + 1) * ‖x‖ * (K t)^[k + 1] F x)| + 1 * |M * ((γ ^ 2) ^ (k + 1) * ‖x‖ * (K t)^[k + 1] F x)| ≤ …
  simp only [abs_mul, abs_of_nonneg (a := |L| + |M|) (by positivity)]; /-> ⊢ 1 * (|L| * (|(γ ^ 2) ^ (k + 1)| * |‖x‖| * |(K t)^[k + 1] F x|)) + 1 * (|M| * (|(γ ^ 2) ^ (k + 1)| * |‖x‖| * |(K t)^[k + 1] F x|)) ≤ (|L| + |M|) * |(γ ^ 2) ^ (k + 1)| * |‖x‖| * |(K t)^[k.succ] F x| -/ linarith

end W
end
end

section -- W.Temple

/-! The variational principle and Temple's inequality for trial functions with a kink at the boundary. -/
open MeasureTheory Real Filter Topology Set Problem
open scoped ContDiff
noncomputable section
namespace W
variable {n : ℕ} {f g : V n → ℝ} {E : ℝ}

def cross (E : ℝ) (f g : V n → ℝ) (x : V n) : ℝ := ∑ i, pd i f x * pd i g x + (sq2 x - E) * f x * g x
def ham (E : ℝ) (f : V n → ℝ) (x : V n) : ℝ := (sq2 x - E) * f x - ∑ i, pd i (pd i f) x

@[fun_prop] lemma pd_smooth (h : ContDiff ℝ ∞ f) (i) : ContDiff ℝ ∞ (pd i f) :=
  (h.fderiv_right le_rfl).clm_apply contDiff_const
@[fun_prop] lemma smooth_diff {X : Type} [NormedAddCommGroup X] [NormedSpace ℝ X] {f : X → ℝ}
    (h : ContDiff ℝ ∞ f) : Differentiable ℝ f := h.differentiable (by simp)

lemma int_mul_cc (h : Continuous f) (k : Continuous g) (c : HasCompactSupport g) :
    Int volume (fun x => f x * g x) (∫ x, f x * g x) := ⟨(bd_cc (h.mul k) c.mul_left).2, rfl⟩

lemma Test.cross (T : Test g) (h : ContDiff ℝ 1 f) (E) : Int volume (cross E f g) (∫ x, cross E f g x) :=
  ⟨((Int.sum .univ fun _ => int_mul_cc (pd_cont h) (pd_cont T.1) (T.2.fderiv_apply ℝ _)).add
    (int_mul_cc (by fun_prop) T.1.continuous T.2)).1, rfl⟩

lemma Test.parts (T : Test g) (h : ContDiff ℝ ∞ f) (E) : Int volume (W.cross E f g) (∫ x, ham E f x * g x) := by
  have a (i) := int_mul_cc (pd_smooth h i).continuous (pd_cont (i := i) T.1) (T.2.fderiv_apply ℝ _)
  --> a : ∀ (i : Fin n), Int volume (fun x => pd i f x * pd i g x) (∫ (x : V n), pd i f x * pd i g x)
  have b {f} (h : ContDiff ℝ ∞ f) := int_mul_cc h.continuous T.1.continuous T.2
  --> b : ∀ {f : V n → ℝ}, ContDiff ℝ ∞ f → Int volume (fun x => f x * g x) (∫ (x : V n), f x * g x)
  have c (i) := b (pd_smooth (pd_smooth h i) i)
  --> c : ∀ (i : Fin n), Int volume (fun x => pd i (pd i f) x * g x) (∫ (x : V n), pd i (pd i f) x * g x)
  have d := b (f := fun x => (sq2 x - E) * f x) (by fun_prop)
  --> d : Int volume (fun x => (sq2 x - E) * f x * g x) (∫ (x : V n), (sq2 x - E) * f x * g x)
  refine ((Int.sum .univ a).add d).congr (fun _ => rfl) (Int.congr (d.sub (Int.sum .univ c))
    (fun x => by simp [ham, sub_mul, Finset.sum_mul]) ?_).2.symm
  --> ⊢ (∫ (x : V n), (sq2 x - E) * f x * g x) - ∑ i, ∫ (x : V n), pd i (pd i f) x * g x = (∑ i, ∫ (x : V n), pd i f x * pd i g x) + ∫ (x : V n), (sq2 x - E) * f x * g x
  have (i : Fin n) : ∫ x, pd i f x * pd i g x = -∫ x, pd i (pd i f) x * g x :=
    integral_mul_fderiv_eq_neg_fderiv_mul_of_integrable (c i).1 (a i).1 (b (pd_smooth h i)).1
      (fun x _ => smooth_diff (pd_smooth h i) x) fun x _ => T.1.differentiable one_ne_zero x
  simp [this]; /-> ⊢ … = (-∑ i, ∫ (x : V n), pd i (pd i f) x * g x) + … -/ ring

lemma Test.inner (T : Test g) (h : ContDiff ℝ 1 f) (E) :
    Int volume (fun x => f x * g x) ((∫ x, W.cross (E - 1) f g x) - ∫ x, W.cross E f g x) :=
  ((T.cross h _).sub (T.cross h _)).congr (fun x => by unfold W.cross; ring) rfl

lemma ky_fan (T : Test f) (U : Test g) {a b c p q r : ℝ} (e : groundEnergy n = E)
    (A : Int volume (fun x => f x * f x) a) (B : Int volume (fun x => f x * g x) b)
    (C : Int volume (fun x => g x ^ 2) c) (P : Int volume (cross E f f) p) (Q : Int volume (cross E f g) q)
    (R : Int volume (dens E g) r) (c1 : c = 1) : 2 * (a - b ^ 2) ≤ p + r * a - 2 * q * b := by
  subst c1
  --> C : Int volume (fun x => g x ^ 2) 1
  have N (u v : ℝ) : ∫ x, (u * f x + v * g x) ^ 2 = u ^ 2 * a + 2 * u * v * b + v ^ 2 :=
    (Int.congr (((A.mul (u ^ 2)).add (B.mul (2 * u * v))).add (C.mul (v ^ 2)))).2
  have df := T.1.differentiable one_ne_zero
  --> df : Differentiable ℝ f
  have dg := U.1.differentiable one_ne_zero
  --> dg : Differentiable ℝ g
  have M (s u v : ℝ) : ∫ x, dens (E + s) (fun x => u * f x + v * g x) x = _ :=
    (Int.congr ((((P.mul (u ^ 2)).add (Q.mul (2 * u * v))).add (R.mul (v ^ 2))).sub
      ((int_sq (T.lin U u v).1.continuous (T.lin U u v).2).mul s)) (fun x => by
      --> s u v : ℝ;  x : V n
      --> ⊢ u ^ 2 * cross E f f x + 2 * u * v * cross E f g x + v ^ 2 * dens E g x - s * (u * f x + v * g x) ^ 2 = dens (E + s) (fun x => u * f x + v * g x) x
      simp (disch := fun_prop) only [dens, cross, gr, sq2, pd_add, pd_mul, pd_const, mul_zero, add_zero, sq,
        add_mul, mul_add, mul_mul_mul_comm _ (pd _ _ _), Finset.sum_add_distrib, ← Finset.mul_sum, mul_comm (pd _ g x) (pd _ f x)]
      ring) rfl).2
  --> M : ∀ (s u v : ℝ), ∫ (x : V n), dens (E + s) (fun x => u * f x + v * g x) x = u ^ 2 * p + 2 * u * v * q + v ^ 2 * r - s * ∫ (x : V n), (u * f x + v * g x) ^ 2
  simp only [N] at M
  --> M : ∀ (s u v : ℝ), … = … - s * (u ^ 2 * a + 2 * u * v * b + v ^ 2)
  have L (u v : ℝ) : 0 ≤ u ^ 2 * p + 2 * u * v * q + v ^ 2 * r := by
    have := (T.lin U u v).nonneg
    --> this : 0 ≤ ∫ (x : V n), dens (groundEnergy n) (fun x => u * f x + v * g x) x
    rw [e, ← add_zero E, M] at this; /-> this : 0 ≤ u ^ 2 * p + 2 * u * v * q + v ^ 2 * r - 0 * (u ^ 2 * a + 2 * u * v * b + v ^ 2) -/ linarith
  have d0 : 0 ≤ a - b ^ 2 := by linarith [(N 1 (-b)).le.trans' (integral_nonneg fun _ => sq_nonneg _)]
  have r0 : 0 ≤ r := by linarith [L 0 1]
  rcases d0.eq_or_lt with d0 | d0
  --> d0 : 0 = a - b ^ 2
  · linear_combination L 1 (-b) + (r - 2) * d0
  --> d0 : 0 < a - b ^ 2
  have a0 : 0 < a := by linarith [sq_nonneg b]
  have := gap_two (E := E + (p + r * a - 2 * q * b) / (a - b ^ 2)) (c := (a - b ^ 2) / (a + 1)) T U (by positivity)
    (fun u v => by rw [N]; field_simp; /-> u v : ℝ  ⊢ (a - b ^ 2) * (u ^ 2 + v ^ 2) ≤ (a + 1) * (u * (a * u + b * v * 2) + v ^ 2) -/ linarith [sq_nonneg (a * u + b * v), sq_nonneg (b * u + v)])
    fun u v => by rw [M]; field_simp; /-> u v : ℝ  ⊢ (u * (u * p + 2 * v * q) + v ^ 2 * r) * (a - b ^ 2) - (p + r * a - 2 * q * b) * (u * (u * a + 2 * v * b) + v ^ 2) ≤ (a - b ^ 2) * 0 -/ linarith [L (b * u + v) (-(a * u + b * v))]
  --> this : groundEnergy n + 2 ≤ E + (p + r * a - 2 * q * b) / (a - b ^ 2)
  rwa [e, add_le_add_iff_left, le_div_iff₀ d0] at this

variable {φ D : V (n + 1) → ℝ}

structure Trial (φ D : V (n + 1) → ℝ) : Prop where
  cd : ContDiff ℝ ∞ φ
  int : Integrable (D · ^ 2)
  le : ∀ x ∈ Om, |φ x| ≤ D x ∧ ∀ j, |φ x| ≤ gap j x * D x
  res : ∀ E, IntegrableOn (fun x => ham E φ x * φ x) Om

lemma pd_min (h : ∀ x, f x ∈ Icc 0 1) {x} (k : f x = 0) (i) : pd i f x = 0 := by
  simp [pd, IsLocalMin.fderiv_eq_zero (.of_forall fun y => k.trans_le (h y).1)]

lemma Test.pd_zero (T : Test φ) {x} (o : x ∉ Om) (i) : pd i φ x = 0 := by
  obtain ⟨j, h⟩ := not_forall.1 (om_iff.not.1 o)
  --> j : Fin n;  h : ¬0 < gap j x
  have c := pd_cont (i := i) T.1
  --> c : Continuous (pd i φ)
  have := (isClosed_eq (f := fun s : ℝ => pd i φ (x - s • lat 1)) (g := fun _ => 0) (by fun_prop)
    (by fun_prop)).closure_subset_iff (s := Ioi 0) |>.2 fun s (s0 : 0 < s) => by
    --> s : ℝ;  s0 : 0 < s  ⊢ s ∈ {y | pd i φ (x - y • lat 1) = 0}
    have : φ =ᶠ[𝓝 (x - s • lat 1)] 0 := ((show Continuous (gap j) by unfold gap; fun_prop).tendsto _ |>.eventually_lt_const (u := 0)
      (by simp [gap, lat] at *; linarith)).mono fun y l => T.3 y fun o => (om_iff.1 o j).not_gt l
    simp [pd, this.fderiv_eq]
  --> this : closure (Ioi 0) ⊆ {y | pd i φ (x - y • lat 1) = 0}
  simpa using @this 0 (by simp)

lemma Trial.cutoff (T : Trial φ D) (S : Finset (Fin n)) : ∃ (χ : ℕ → V (n + 1) → ℝ) (C : ℝ),
    (∀ k, ContDiff ℝ 1 (χ k)) ∧ (∀ k, HasCompactSupport (χ k)) ∧ (∀ k x, χ k x ∈ Icc 0 1) ∧
    (∀ j ∈ S, ∀ k x, gap j x ≤ 0 → χ k x = 0) ∧ (∀ x ∈ Om, ∀ᶠ k in atTop, χ k x = 1) ∧
    ∀ x ∈ Om, ∀ k i, |φ x * pd i (χ k) x| ≤ D x * C := by
  induction S using Finset.cons_induction with
  | empty =>
    --> ⊢ ∃ χ C, (∀ (k : ℕ), ContDiff ℝ 1 (χ k)) ∧ … ∧ … ∧ (∀ j ∈ ∅, …) ∧ …
    choose χ a b c using fun k : ℕ => radial (n + 1) k one_pos
    --> χ : ℕ → V (n + 1) → ℝ;  a : ∀ (k : ℕ), ContDiff ℝ 1 (χ k);  b : ∀ (k : ℕ), HasCompactSupport (χ k)
    --> c : ∀ (k : ℕ) (x : V (n + 1)), χ k x ∈ Icc 0 1 ∧ (sq2 x ≤ ↑k → χ k x = 1) ∧ gr (χ k) x ≤ 1
    refine ⟨χ, 1, a, b, fun k x => (c k x).1, by simp,
      fun x _ => (eventually_ge_atTop (sq2 x)).natCast_atTop.mono fun k => (c k x).2.1, fun x o k i => ?_⟩
    --> x : V (n + 1);  o : x ∈ Om;  k : ℕ;  i : Fin (n + 1)  ⊢ |φ x * pd i (χ k) x| ≤ D x * 1
    grw [abs_mul, (sq_le_one_iff_abs_le_one _).1 ((le_sq2 _ i).trans (c k x).2.2), (T.le x o).1]
  | cons j S _ ih =>
    --> j : Fin n;  h✝ : j ∉ S
    --> ih : ∃ χ C, (∀ (k : ℕ), ContDiff ℝ 1 (χ k)) ∧ (∀ (k : ℕ), HasCompactSupport (χ k)) ∧ (∀ (k : ℕ) (x : V (n + 1)), χ k x ∈ Icc 0 1) ∧ (∀ j ∈ S, ∀ (k : ℕ) (x : V (n + 1)), gap j x ≤ 0 → χ k x = 0) ∧ (∀ x ∈ Om, ∀ᶠ (k : ℕ) in atTop, χ k x = 1) ∧ ∀ x ∈ Om, ∀ (k : ℕ) (i : Fin (n + 1)), |φ x * pd i (χ k) x| ≤ D x * C
    --> ⊢ ∃ χ C, (∀ (k : ℕ), ContDiff ℝ 1 (χ k)) ∧ … ∧ … ∧ (∀ j_1 ∈ Finset.cons j S h✝, ∀ (k : ℕ) (x : V (n + 1)), gap j_1 x ≤ 0 → χ k x = 0) ∧ …
    obtain ⟨χ, C, a, b, c, d, e, f⟩ := ih
    --> χ : ℕ → V (n + 1) → ℝ;  C : ℝ;  a : ∀ (k : ℕ), ContDiff ℝ 1 (χ k)
    --> b : ∀ (k : ℕ), HasCompactSupport (χ k);  c : ∀ (k : ℕ) (x : V (n + 1)), χ k x ∈ Icc 0 1
    --> d : ∀ j ∈ S, ∀ (k : ℕ) (x : V (n + 1)), gap j x ≤ 0 → χ k x = 0
    --> e : ∀ x ∈ Om, ∀ᶠ (k : ℕ) in atTop, χ k x = 1
    --> f : ∀ x ∈ Om, ∀ (k : ℕ) (i : Fin (n + 1)), |φ x * pd i (χ k) x| ≤ D x * C
    have s1 := smoothTransition.contDiff (n := 1)
    --> s1 : ContDiff ℝ (↑1) smoothTransition
    have s2 (s) : smoothTransition s ∈ Icc 0 1 := ⟨smoothTransition.nonneg s, smoothTransition.le_one s⟩
    obtain ⟨B, hB⟩ := Continuous.bounded_above_of_compact_support (f := fun s => deriv smoothTransition s * s)
      ((s1.continuous_deriv le_rfl).mul continuous_id) <| .intro (isCompact_Icc (a := 0) (b := 1)) fun s h => by
        --> s : ℝ;  h : s ∉ Icc 0 1  ⊢ deriv smoothTransition s * s = 0
        rcases not_and_or.1 h with h | h
        --> h : ¬0 ≤ s
        · rw [IsLocalMin.deriv_eq_zero (.of_forall fun y => (smoothTransition.zero_of_nonpos (by linarith)).trans_le (s2 y).1), zero_mul]
        --> h : ¬s ≤ 1
        · rw [IsLocalMax.deriv_eq_zero (.of_forall fun y => (s2 y).2.trans (smoothTransition.one_of_one_le (by linarith)).ge), zero_mul]
    --> B : ℝ;  hB : ∀ (x : ℝ), ‖deriv smoothTransition x * x‖ ≤ B
    refine ⟨fun k x => χ k x * smoothTransition (k * gap j x), B + C, fun k => (a k).mul (s1.comp (by unfold gap; /-> k : ℕ  ⊢ ContDiff ℝ ↑1 fun x => ↑k * (x j.succ - x j.castSucc + 9 / 5) -/ fun_prop)),
      fun k => (b k).mul_right, fun k x => unitInterval.mul_mem (c k x) (s2 _), ?_, fun x o => ?_, fun x o k i => ?_⟩
    --> ⊢ ∀ j_1 ∈ Finset.cons j S h✝, ∀ (k : ℕ) (x : V (n + 1)), gap j_1 x ≤ 0 → (fun k x => χ k x * (↑k * gap j x).smoothTransition) k x = 0
    · refine (Finset.forall_mem_cons ..).2 ⟨fun k x h => ?_, fun j m k x h => by simp [d j m k x h]⟩
      --> k : ℕ;  x : V (n + 1);  h : gap j x ≤ 0
      simp [mul_nonpos_of_nonneg_of_nonpos k.cast_nonneg h]
    --> x : V (n + 1);  o : x ∈ Om
    --> ⊢ ∀ᶠ (k : ℕ) in atTop, (fun k x => χ k x * (↑k * gap j x).smoothTransition) k x = 1
    · filter_upwards [e x o, (eventually_ge_atTop (1 / gap j x)).natCast_atTop] with k h l
      --> k : ℕ;  h : χ k x = 1;  l : 1 / gap j x ≤ ↑k  ⊢ χ k x * (↑k * gap j x).smoothTransition = 1
      rw [h, smoothTransition.one_of_one_le ((div_le_iff₀ (om_iff.1 o j)).1 l), mul_one]
    --> x : V (n + 1);  o : x ∈ Om;  k : ℕ;  i : Fin (n + 1)
    --> ⊢ |φ x * pd i ((fun k x => χ k x * (↑k * gap j x).smoothTransition) k) x| ≤ D x * (B + C)
    have d1 := s1.differentiable one_ne_zero
    --> d1 : Differentiable ℝ smoothTransition
    have d2 := (a k).differentiable one_ne_zero
    --> d2 : Differentiable ℝ (χ k)
    have d3 : Differentiable ℝ (gap j) := by unfold gap; /-> ⊢ Differentiable ℝ fun x => x j.succ - x j.castSucc + 9 / 5 -/ fun_prop
    have g1 : |pd i (gap j) x| ≤ 1 := by
      unfold gap; simp (disch := fun_prop) only [pd_add, pd_sub, pd_const, pd_coord]; /-> ⊢ |((if j.succ = i then 1 else 0) - if j.castSucc = i then 1 else 0) + 0| ≤ 1 -/ split_ifs <;> simp
    have I {s : ℝ} (h : s ∈ Icc 0 1) : |s| ≤ 1 := (abs_of_nonneg h.1).trans_le h.2
    have D0 := (abs_nonneg _).trans (T.le x o).1
    --> D0 : 0 ≤ D x
    simp (disch := fun_prop) only [pd_mul, pd_comp d1, pd_const, mul_zero, add_zero, mul_add]
    --> ⊢ |φ x * (χ k x * (deriv smoothTransition (↑k * gap j x) * (↑k * pd i (gap j) x))) + φ x * ((↑k * gap j x).smoothTransition * pd i (χ k) x)| ≤ D x * B + D x * C
    grw [abs_add_le, ← f x o k i, ← hB (k * gap j x)]
    --> ⊢ |…| + |…| ≤ D x * ‖deriv smoothTransition (↑k * gap j x) * (↑k * gap j x)‖ + |φ x * pd i (χ k) x|
    simp only [norm_eq_abs, abs_mul, abs_of_pos (om_iff.1 o j)]
    --> ⊢ |φ x| * (|χ k x| * (|…| * (|↑k| * |pd i (gap j) x|))) + |φ x| * (|(↑k * gap j x).smoothTransition| * |pd i (χ k) x|) ≤ D x * (|…| * (|↑k| * gap j x)) + |φ x| * |pd i (χ k) x|
    grw [I (c k x), I (s2 _), g1]
    --> ⊢ |φ x| * (1 * (… * (|↑k| * 1))) + |φ x| * (1 * |pd i (χ k) x|) ≤ …
    linear_combination |deriv smoothTransition (k * gap j x)| * |(k : ℝ)| * (T.le x o).2 j

lemma dct {F : ℕ → V n → ℝ} {a : ℕ → ℝ} {b : ℝ} (h : ∀ k, Int volume (F k) (a k)) (l : Int volume f b)
    (i : Integrable g) (d : ∀ k x, |F k x| ≤ g x) (e : ∀ x, ∀ᶠ k in atTop, f x = F k x) : Tendsto a atTop (𝓝 b) := by
  simpa only [(h _).2, l.2] using tendsto_integral_of_dominated_convergence g (fun k => (h k).1.1) i
    (fun k => .of_forall (d k)) (.of_forall fun x => tendsto_const_nhds.congr' (e x))

lemma Trial.approx (T : Trial φ D) : ∃ f : ℕ → V (n + 1) → ℝ, (∀ k, Test (f k)) ∧ ∀ E,
    Tendsto (fun k => ∫ x, cross E (f k) (f k) x) atTop (𝓝 (∫ x in Om, ham E φ x * φ x)) ∧
    ∀ g, Test g → Tendsto (fun k => ∫ x, cross E (f k) g x) atTop (𝓝 (∫ x in Om, ham E φ x * g x)) := by
  obtain ⟨χ, C, a, b, c, d, e, f⟩ := T.cutoff .univ
  --> χ : ℕ → V (n + 1) → ℝ;  C : ℝ;  a : ∀ (k : ℕ), ContDiff ℝ 1 (χ k)
  --> b : ∀ (k : ℕ), HasCompactSupport (χ k);  c : ∀ (k : ℕ) (x : V (n + 1)), χ k x ∈ Icc 0 1
  --> d : ∀ j ∈ Finset.univ, ∀ (k : ℕ) (x : V (n + 1)), gap j x ≤ 0 → χ k x = 0
  --> e : ∀ x ∈ Om, ∀ᶠ (k : ℕ) in atTop, χ k x = 1
  --> f : ∀ x ∈ Om, ∀ (k : ℕ) (i : Fin (n + 1)), |φ x * pd i (χ k) x| ≤ D x * C
  have z (k x) (o : x ∉ Om) : χ k x = 0 := (not_forall.1 (om_iff.not.1 o)).elim fun j h => d j (by simp) k x (not_lt.1 h)
  have c1 : ContDiff ℝ 1 φ := T.cd.of_le (by simp)
  have d1 := smooth_diff T.cd
  --> d1 : Differentiable ℝ φ
  have d2 (k) := (a k).differentiable one_ne_zero
  --> d2 : ∀ (k : ℕ), Differentiable ℝ (χ k)
  have U (k) {f} (h : ContDiff ℝ 1 f) : Test fun x => χ k x * f x := ⟨(a k).mul h, (b k).mul_right, fun x o => by simp [z k x o]⟩
  have B (k x) : ∑ i, (φ x * pd i (χ k) x) ^ 2 ≤ (n + 1) * C ^ 2 * D x ^ 2 := by
    by_cases o : x ∈ Om
    --> o : x ∈ Om
    · grw [Finset.sum_le_sum fun i _ => sq_le_sq.2 ((f x o k i).trans (le_abs_self _))]; simp; /-> ⊢ (↑n + 1) * (D x * C) ^ 2 ≤ (↑n + 1) * C ^ 2 * D x ^ 2 -/ linarith
    --> o : x ∉ Om
    · simp [pd_min (c k) (z k x o)]; /-> ⊢ 0 ≤ (↑n + 1) * C ^ 2 * D x ^ 2 -/ positivity
  refine ⟨_, fun k => U k c1, fun E => ⟨?_, fun g G => ?_⟩⟩
  --> E : ℝ
  --> ⊢ Tendsto (fun k => ∫ (x : V (n + 1)), cross E (fun x => χ k x * φ x) (fun x => χ k x * φ x) x) atTop …
  · have I := (T.res E).integrable_indicator om_open.measurableSet
    --> I : Integrable (Om.indicator fun x => ham E φ x * φ x) volume
    have Q (k) := U k (U k c1).1
    --> Q : ∀ (k : ℕ), Test fun x => χ k x * (χ k x * φ x)
    have cd := T.cd
    --> cd : ContDiff ℝ ∞ φ
    refine dct (F := fun k x => ham E φ x * φ x * χ k x ^ 2 + ∑ i, (φ x * pd i (χ k) x) ^ 2)
      (fun k => ((((U k c1).cross (U k c1).1 E).sub ((Q k).parts cd E)).add (int_mul_cc
        (show ContDiff ℝ ∞ (ham E φ) by unfold ham; fun_prop).continuous (Q k).1.continuous (Q k).2)).congr fun x => ?_)
      ⟨I, integral_indicator om_open.measurableSet⟩ (I.abs.add (T.int.const_mul ((n + 1) * C ^ 2))) (fun k x => ?_) fun x => ?_
    --> k : ℕ;  x : V (n + 1)
    --> ⊢ … - cross E φ (fun x => χ k x * (χ k x * φ x)) x + ham E φ x * (χ k x * (χ k x * φ x)) = ham E φ x * φ x * χ k x ^ 2 + ∑ i, (φ x * pd i (χ k) x) ^ 2
    · simp (disch := fun_prop) only [cross, pd_mul]
      --> ⊢ ∑ x_1, (χ k x * pd x_1 φ x + φ x * pd x_1 (χ k) x) * (χ k x * pd x_1 φ x + φ x * pd x_1 (χ k) x) + (sq2 x - E) * (χ k x * φ x) * (χ k x * φ x) - (∑ x_1, pd x_1 φ x * (χ k x * (χ k x * pd x_1 φ x + φ x * pd x_1 (χ k) x) + χ k x * φ x * pd x_1 (χ k) x) + (sq2 x - E) * φ x * (χ k x * (χ k x * φ x))) + ham E φ x * (χ k x * (χ k x * φ x)) = …
      rw [add_sub_add_comm, ← Finset.sum_sub_distrib, add_assoc, add_comm]
      --> ⊢ … - … + ham E φ x * (χ k x * (χ k x * φ x)) + ∑ x_1, ((χ k x * pd x_1 φ x + φ x * pd x_1 (χ k) x) * (χ k x * pd x_1 φ x + φ x * pd x_1 (χ k) x) - pd x_1 φ x * (χ k x * (χ k x * pd x_1 φ x + φ x * pd x_1 (χ k) x) + χ k x * φ x * pd x_1 (χ k) x)) = …
      exact congrArg₂ _ (by ring) (Finset.sum_congr rfl fun _ _ => by ring)
    --> k : ℕ;  x : V (n + 1)
    --> ⊢ |ham E φ x * φ x * χ k x ^ 2 + ∑ i, (φ x * pd i (χ k) x) ^ 2| ≤ ((fun a => |Om.indicator (fun x => ham E φ x * φ x) a|) + fun x => (↑n + 1) * C ^ 2 * D x ^ 2) x
    · refine (abs_add_le _ _).trans (add_le_add ?_ ((abs_of_nonneg (by positivity)).trans_le (B k x)))
      --> ⊢ |ham E φ x * φ x * χ k x ^ 2| ≤ (fun a => |Om.indicator (fun x => ham E φ x * φ x) a|) x
      by_cases o : x ∈ Om
      --> o : x ∈ Om
      · grw [abs_mul, abs_sq, pow_le_one₀ (c k x).1 (c k x).2]; /-> ⊢ |ham E φ x * φ x| * 1 ≤ (fun a => |Om.indicator (fun x => ham E φ x * φ x) a|) x -/ simp [o]
      --> o : x ∉ Om
      · simp [z k x o]
    --> x : V (n + 1)
    --> ⊢ ∀ᶠ (k : ℕ) in atTop, Om.indicator (fun x => ham E φ x * φ x) x = ham E φ x * φ x * χ k x ^ 2 + ∑ i, (φ x * pd i (χ k) x) ^ 2
    · by_cases o : x ∈ Om
      --> o : x ∈ Om
      · exact (e x o).mono fun k h => by simp [o, h, pd_max (c k) h]
      --> o : x ∉ Om
      · simp [o, z _ x o, pd_min (c _) (z _ x o)]
  --> E : ℝ;  g : V (n + 1) → ℝ;  G : Test g
  --> ⊢ Tendsto (fun k => ∫ (x : V (n + 1)), cross E (fun x => χ k x * φ x) g x) atTop …
  rw [setIntegral_eq_integral_of_forall_compl_eq_zero fun x o => by simp [G.3 x o]]
  --> ⊢ Tendsto … atTop (𝓝 (∫ (x : V (n + 1)), ham E φ x * g x))
  refine dct (F := fun k x => χ k x * cross E φ g x + ∑ i, φ x * pd i (χ k) x * pd i g x)
    (fun k => (G.cross (U k c1).1 E).congr fun x => ?_) (G.parts T.cd E)
    ((G.cross c1 E).1.abs.add ((T.int.const_mul ((n + 1) * C ^ 2)).add (gr_int G.1 G.2))) (fun k x => ?_) fun x => ?_
  --> k : ℕ;  x : V (n + 1)
  --> ⊢ cross E (fun x => χ k x * φ x) g x = χ k x * cross E φ g x + ∑ i, φ x * pd i (χ k) x * pd i g x
  · simp only [cross, pd_mul (d2 k) d1, add_mul, Finset.sum_add_distrib, mul_assoc, ← Finset.mul_sum]; /-> ⊢ χ k x * ∑ i, pd i φ x * pd i g x + φ x * ∑ i, pd i (χ k) x * pd i g x + (sq2 x - E) * (χ k x * (φ x * g x)) = χ k x * (∑ i, pd i φ x * pd i g x + (sq2 x - E) * (φ x * g x)) + φ x * ∑ i, pd i (χ k) x * pd i g x -/ ring
  --> k : ℕ;  x : V (n + 1)
  --> ⊢ |χ k x * cross E φ g x + ∑ i, φ x * pd i (χ k) x * pd i g x| ≤ ((fun a => |cross E φ g a|) + ((fun x => (↑n + 1) * C ^ 2 * D x ^ 2) + gr g)) x
  · simp only [Pi.add_apply]
    --> ⊢ … ≤ |cross E φ g x| + ((↑n + 1) * C ^ 2 * D x ^ 2 + gr g x)
    grw [abs_add_le, abs_mul, abs_of_nonneg (c k x).1, (c k x).2, one_mul, ← B k x, gr, sq2,
      ← Finset.sum_add_distrib, Finset.abs_sum_le_sum_abs]
    --> ⊢ |cross E φ g x| + ∑ i, |φ x * pd i (χ k) x * pd i g x| ≤ |cross E φ g x| + ∑ x_1, ((φ x * pd x_1 (χ k) x) ^ 2 + pd x_1 g x ^ 2)
    gcongr with i
    --> i : Fin (n + 1);  a✝ : i ∈ Finset.univ
    --> ⊢ |φ x * pd i (χ k) x * pd i g x| ≤ (φ x * pd i (χ k) x) ^ 2 + pd i g x ^ 2
    generalize φ x * _ = u, pd i g x = v
    --> u v : ℝ  ⊢ |u * v| ≤ u ^ 2 + v ^ 2
    exact abs_le.2 ⟨by nlinarith [sq_nonneg (u + v)], by nlinarith [sq_nonneg (u - v)]⟩
  --> x : V (n + 1)
  --> ⊢ ∀ᶠ (k : ℕ) in atTop, cross E φ g x = χ k x * cross E φ g x + ∑ i, φ x * pd i (χ k) x * pd i g x
  · by_cases o : x ∈ Om
    --> o : x ∈ Om
    · exact (e x o).mono fun k h => by simp [h, pd_max (c k) h]
    --> o : x ∉ Om
    · simp [cross, G.3 x o, G.pd_zero o]

/-- What the moments `Z, M, S` of `H - s` say about the ground-state energy `s - δ`. -/
def Temple (δ Z M S : ℝ) : Prop := 0 ≤ M + δ * Z ∧ 2 * (M + δ * Z) ≤ S + 2 * δ * M + δ ^ 2 * Z

theorem Trial.temple (T : Trial φ D) {s Z M S : ℝ} (hZ : Int (volume.restrict Om) (fun x => φ x * φ x) Z)
    (hM : Int (volume.restrict Om) (fun x => ham s φ x * φ x) M)
    (hS : Int (volume.restrict Om) (fun x => ham s φ x * ham s φ x) S) : Temple (s - groundEnergy (n + 1)) Z M S := by
  obtain ⟨f, F, H⟩ := T.approx
  --> f : ℕ → V (n + 1) → ℝ;  F : ∀ (k : ℕ), Test (f k)
  --> H : ∀ (E : ℝ), Tendsto (fun k => ∫ (x : V (n + 1)), cross E (f k) (f k) x) atTop (𝓝 (∫ (x : V (n + 1)) in Om, ham E φ x * φ x)) ∧ ∀ (g : V (n + 1) → ℝ), Test g → Tendsto (fun k => ∫ (x : V (n + 1)), cross E (f k) g x) atTop (𝓝 (∫ (x : V (n + 1)) in Om, ham E φ x * g x))
  have e (E) {g : V (n + 1) → ℝ} {a b} (h : Int (volume.restrict Om) (fun x => ham s φ x * g x) a) (k : Int (volume.restrict Om) (fun x => φ x * g x) b) :
      ∫ x in Om, ham E φ x * g x = a + (s - E) * b := ((h.add (k.mul _)).congr (fun x => by unfold ham; ring) rfl).2
  simp only [e _ hM hZ] at H
  --> H : ∀ (E : ℝ), Tendsto … atTop (𝓝 (M + (s - E) * Z)) ∧ …
  refine ⟨ge_of_tendsto' (H _).1 fun k => by simpa [dens, cross, gr, sq2, sq, mul_assoc] using (F k).nonneg,
    le_of_forall_pos_le_add fun ε ε0 => ?_⟩
  --> ε : ℝ;  ε0 : 0 < ε
  --> ⊢ 2 * (M + (s - groundEnergy (n + 1)) * Z) ≤ S + 2 * (s - groundEnergy (n + 1)) * M + (s - groundEnergy (n + 1)) ^ 2 * Z + ε
  obtain ⟨η, η0, η1⟩ := (small (2 * · * Z) ε (by simpa)).exists_gt
  --> η : ℝ;  η0 : 0 < η;  η1 : 2 * η * Z < ε
  obtain ⟨g, G, g1, g2⟩ := ground_lt (n := n + 1) (lt_add_of_pos_right _ η0)
  --> g : V (n + 1) → ℝ;  G : Test g;  g1 : ∫ (x : V (n + 1)), g x ^ 2 = 1
  --> g2 : ∫ (x : V (n + 1)), dens (groundEnergy (n + 1) + η) g x ≤ 0
  set E := groundEnergy (n + 1)
  --> ⊢ 2 * (M + (s - E) * Z) ≤ S + 2 * (s - E) * M + (s - E) ^ 2 * Z + ε
  have cd := T.cd
  --> cd : ContDiff ℝ ∞ φ
  have I {f} (h : Continuous f) : Int (volume.restrict Om) (fun x => f x * g x) (∫ x, f x * g x) :=
    ⟨(int_mul_cc h G.1.continuous G.2).1.restrict, setIntegral_eq_integral_of_forall_compl_eq_zero fun x o => by simp [G.3 x o]⟩
  have A := I (show ContDiff ℝ ∞ (ham s φ) by unfold ham; fun_prop).continuous
  --> A : Int (volume.restrict Om) (fun x => ham s φ x * g x) (∫ (x : V (n + 1)), ham s φ x * g x)
  have B := I cd.continuous
  --> B : Int (volume.restrict Om) (fun x => φ x * g x) (∫ (x : V (n + 1)), φ x * g x)
  have C := I G.1.continuous
  --> C : Int (volume.restrict Om) (fun x => g x * g x) (∫ (x : V (n + 1)), g x * g x)
  have N := int_sq G.1.continuous G.2
  --> N : Int volume (fun x => g x ^ 2) (∫ (x : V (n + 1)), g x ^ 2)
  have L (E) := (H E).2 g G
  --> L : ∀ (E : ℝ), Tendsto (fun k => ∫ (x : V (n + 1)), cross E (f k) g x) atTop (𝓝 (∫ (x : V (n + 1)) in Om, ham E φ x * g x))
  simp only [e _ A B, ← sq, g1] at L C
  --> L : ∀ (E : ℝ), Tendsto … atTop (𝓝 ((∫ (x : V (n + 1)), ham s φ x * g x) + (s - E) * ∫ (x : V (n + 1)), φ x * g x))
  --> C : Int (volume.restrict Om) (fun x => g x ^ 2) 1
  have a := (H (E - 1)).1.sub (H E).1
  --> a : Tendsto (fun x => (∫ (x_1 : V (n + 1)), cross (E - 1) (f x) (f x) x_1) - ∫ (x_1 : V (n + 1)), cross E (f x) (f x) x_1) atTop (𝓝 (M + (s - (E - 1)) * Z - (M + (s - E) * Z)))
  have b := (L (E - 1)).sub (L E)
  --> b : Tendsto (fun x => (∫ (x_1 : V (n + 1)), cross (E - 1) (f x) g x_1) - ∫ (x_1 : V (n + 1)), cross E (f x) g x_1) atTop (𝓝 (((∫ (x : V (n + 1)), ham s φ x * g x) + (s - (E - 1)) * ∫ (x : V (n + 1)), φ x * g x) - ((∫ (x : V (n + 1)), ham s φ x * g x) + (s - E) * ∫ (x : V (n + 1)), φ x * g x)))
  have k1 := le_of_tendsto_of_tendsto' ((a.sub (b.pow 2)).const_mul 2)
    (((H E).1.add (a.const_mul _)).sub (((L E).const_mul 2).mul b)) fun k =>
    ky_fan (F k) G rfl ((F k).inner (F k).1 E) (G.inner (F k).1 E) N ((F k).cross (F k).1 E) (G.cross (F k).1 E) (G.int E) g1
  generalize ∫ x, φ x * g x = c at *
  --> c : ℝ;  B : Int (volume.restrict Om) (fun x => φ x * g x) c
  --> L : ∀ (E : ℝ), Tendsto … atTop (𝓝 (… + (s - E) * c))
  --> b : Tendsto … atTop (𝓝 (… + (s - (E - 1)) * c - (… + (s - E) * c)))
  let w := s - E - 2
  have k2 := (((hS.add (hZ.mul (w ^ 2))).add (hM.mul (2 * w))).add (((A.add (B.mul w)).add (C.mul c)).mul (4 * c))).nonneg
    fun x => by linarith [sq_nonneg (ham s φ x + w * φ x + 2 * c * g x)]
  --> k2 : 0 ≤ S + w ^ 2 * Z + 2 * w * M + 4 * c * ((∫ (x : V (n + 1)), ham s φ x * g x) + w * c + c * 1)
  unfold w at k2
  --> k2 : 0 ≤ S + (s - E - 2) ^ 2 * Z + 2 * (s - E - 2) * M + 4 * c * (… + (s - E - 2) * c + c * 1)
  have k3 := (G.int E).le ((G.int (E + η)).add (N.mul η)) fun x => by unfold dens; /-> x : V (n + 1)  ⊢ gr g x + (sq2 x - E) * g x ^ 2 ≤ gr g x + (sq2 x - (E + η)) * g x ^ 2 + η * g x ^ 2 -/ linarith
  --> k3 : ∫ (x : V (n + 1)), dens E g x ≤ (∫ (x : V (n + 1)), dens (E + η) g x) + η * ∫ (x : V (n + 1)), g x ^ 2
  have Z0 := hZ.nonneg fun x => mul_self_nonneg _
  --> Z0 : 0 ≤ Z
  linear_combination 2 * k1 + k2 + 2 * Z * (k3 + g2 + η * g1) + η1.le

end W
end
end

section -- W.Jet

/-! Sums of products of functions of the gaps. -/
open MeasureTheory Real Filter Topology Set Problem
open scoped ContDiff
noncomputable section
namespace W
variable {n : ℕ} {ε c : ℝ}

def ou (f : V n → ℝ) (x : V n) : ℝ := ∑ i, (2 * x i * pd i f x - pd i (pd i f) x)
def cut (φ : ℝ → ℝ) (g : ℝ) : ℝ := if 0 < g then φ g else 0

structure Good (ε : ℝ) (φ : ℕ → ℝ → ℝ) : Prop where
  cd : ContDiff ℝ ∞ (φ 0)
  d0 : ∀ g, HasDerivAt (φ 0) (φ 1 g) g
  d1 : ∀ g, HasDerivAt (φ 1) ((g - 9 / 5) * φ 1 g - ε / 2 * φ 0 g - 1 / 2 * φ 2 g) g
  bd : ∀ t < 3, Bd (cut (φ t))

lemma cut_sum {ι : Type} (φ : ι → ℝ → ℝ) (s : Finset ι) (c : ι → ℝ) :
    cut (fun g => ∑ i ∈ s, c i * φ i g) = fun g => ∑ i ∈ s, c i * cut (φ i) g := by ext; /-> x✝ : ℝ  ⊢ cut (fun g => ∑ i ∈ s, c i * φ i g) x✝ = ∑ i ∈ s, c i * cut (φ i) x✝ -/ simp [cut]

lemma Good.sum {ι : Type} {φ : ι → ℕ → ℝ → ℝ} (s : Finset ι) (c : ι → ℝ) (h : ∀ i, Good ε (φ i)) :
    Good ε fun t g => ∑ i ∈ s, c i * φ i t g where
  cd := .sum fun i _ => contDiff_const.mul (h i).1
  d0 g := .fun_sum fun i _ => ((h i).2 g).const_mul _
  d1 g := (HasDerivAt.fun_sum fun i _ => ((h i).3 g).const_mul _).congr_deriv <| by
    --> ⊢ ∑ i ∈ s, c i * ((g - 9 / 5) * φ i 1 g - ε / 2 * φ i 0 g - 1 / 2 * φ i 2 g) = (g - 9 / 5) * ∑ i ∈ s, c i * φ i 1 g - ε / 2 * ∑ i ∈ s, c i * φ i 0 g - 1 / 2 * ∑ i ∈ s, c i * φ i 2 g
    simp only [Finset.mul_sum, ← Finset.sum_sub_distrib]; congr! 1; /-> x✝ : ι;  a✝ : x✝ ∈ s  ⊢ c x✝ * ((g - 9 / 5) * φ x✝ 1 g - ε / 2 * φ x✝ 0 g - 1 / 2 * φ x✝ 2 g) = (g - 9 / 5) * (c x✝ * φ x✝ 1 g) - ε / 2 * (c x✝ * φ x✝ 0 g) - 1 / 2 * (c x✝ * φ x✝ 2 g) -/ ring
  bd t l := cut_sum .. ▸ .sum _ fun i => (Bd.const _).mul ((h i).4 t l)

lemma Good.le {φ} (h : Good ε φ) (z : φ 0 0 = 0) : φ 0 =O[𝓟 (Ioi 0)] (fun _ => (1 : ℝ)) ∧ φ 0 =O[𝓟 (Ioi 0)] id := by
  simp only [Asymptotics.isBigO_principal, mem_Ioi]
  --> ⊢ (∃ c, ∀ (x : ℝ), 0 < x → ‖φ 0 x‖ ≤ c * ‖1‖) ∧ ∃ c, ∀ (x : ℝ), 0 < x → ‖φ 0 x‖ ≤ c * ‖id x‖
  refine ⟨(h.4 0 (by simp)).2.imp fun C k g l => by simpa [cut, l] using k g, (h.4 1 (by simp)).2.imp fun C k g l => ?_⟩
  --> C : ℝ;  k : ∀ (x : ℝ), |cut (φ 1) x| ≤ C;  g : ℝ;  l : 0 < g  ⊢ ‖φ 0 g‖ ≤ C * ‖id g‖
  obtain ⟨s, s0, e⟩ := exists_hasDerivAt_eq_slope _ _ l h.1.continuous.continuousOn fun x _ => h.2 x
  --> s : ℝ;  s0 : s ∈ Ioo 0 g;  e : φ 1 s = (φ 0 g - φ 0 0) / (g - 0)
  simpa [cut, s0.1, e, z, abs_div, div_le_iff₀, l.ne'] using k s

structure Jet (c : ℝ) (v : ℕ → V (n + 1) → ℝ) : Prop where
  cd : ContDiff ℝ ∞ (v 0)
  p : ∀ x, v 1 x = -pd 0 (v 0) x
  l : ∀ x, v 2 x = ou (v 0) x - c * v 0 x
  b : v 0 =O[𝓟 Om] fun _ => (1 : ℝ)
  g : ∀ j, v 0 =O[𝓟 Om] gap j

lemma Jet.sum {ι : Type} {v : ι → ℕ → V (n + 1) → ℝ} (s : Finset ι) (h : ∀ i, Jet c (v i)) :
    Jet c fun t x => ∑ i ∈ s, v i t x := by
  have (i : _) := (h i).1
  --> this : ∀ (i : ι), ContDiff ℝ ∞ (v i 0)
  refine ⟨.sum fun i _ => this i, fun x => ?_, fun x => ?_, .fun_sum fun i _ => (h i).b, fun j => .fun_sum fun i _ => (h i).g j⟩
  --> x : V (n + 1)  ⊢ ∑ i ∈ s, v i 1 x = -pd 0 (fun x => ∑ i ∈ s, v i 0 x) x
  · simp [pd_sum _ fun i => smooth_diff (this i), (h _).p]
  --> x : V (n + 1)  ⊢ ∑ i ∈ s, v i 2 x = ou (fun x => ∑ i ∈ s, v i 0 x) x - c * ∑ i ∈ s, v i 0 x
  · simp [pd_sum _ fun i => smooth_diff (this i), pd_sum _ fun i => smooth_diff (pd_smooth (this i) _), (h _).l, ou, Finset.mul_sum, Finset.sum_comm (s := s)]

lemma pd_tail {f : V n → ℝ} (h : Differentiable ℝ f) (i) :
    pd i (fun x : V (n + 1) => f (Fin.tail x)) = Fin.cases (fun _ => 0) (fun j x => pd j f (Fin.tail x)) i := by
  ext x
  --> x : V (n + 1)
  --> ⊢ pd i (fun x => f (Fin.tail x)) x = Fin.cases (motive := fun x => V (n + 1) → ℝ) (fun x => 0) (fun j x => pd j f (Fin.tail x)) i x
  refine congr($(((h _).hasFDerivAt.comp x (ContinuousLinearMap.pi fun j : Fin n => .proj j.succ).hasFDerivAt).fderiv) _).trans ?_
  --> ⊢ (fderiv ℝ f ((ContinuousLinearMap.pi fun j => ContinuousLinearMap.proj j.succ) x) ∘SL ContinuousLinearMap.pi fun j => ContinuousLinearMap.proj j.succ) (Pi.single i 1) = …
  cases i using Fin.cases
  --> ⊢ … (Pi.single 0 1) = Fin.cases (motive := fun x => V (n + 1) → ℝ) (fun x => 0) (fun j x => pd j f (Fin.tail x)) 0 x
  · exact (congrArg (fderiv ℝ f _) (by ext; simp)).trans (map_zero _)
  --> i✝ : Fin n
  --> ⊢ … (Pi.single i✝.succ 1) = Fin.cases (motive := fun x => V (n + 1) → ℝ) (fun x => 0) (fun j x => pd j f (Fin.tail x)) i✝.succ x
  · exact congrArg (fderiv ℝ f _) (by ext; /-> ⊢ ↑… (Pi.single i✝.succ 1) x✝ = Pi.single ⟨↑i✝, ⋯⟩ 1 x✝ -/ simp [Pi.single_apply])

@[fun_prop] lemma tail_cd : ContDiff ℝ ∞ fun x : V (n + 1) => Fin.tail x := by unfold Fin.tail; /-> ⊢ ContDiff ℝ ∞ fun x i => x i.succ -/ fun_prop
@[fun_prop] lemma gap_cd (j : Fin n) : ContDiff ℝ ∞ (gap j) := by unfold gap; /-> ⊢ ContDiff ℝ ∞ fun x => x j.succ - x j.castSucc + 9 / 5 -/ fun_prop
@[fun_prop] lemma tail_diff : Differentiable ℝ fun x : V (n + 1) => Fin.tail x := tail_cd.differentiable (by simp)
@[fun_prop] lemma gap_diff (j : Fin n) : Differentiable ℝ (gap j) := smooth_diff (gap_cd j)
lemma pd_gap (j : Fin n) (i) : pd i (gap j) = fun _ => (if j.succ = i then 1 else 0) - if j.castSucc = i then 1 else 0 := by
  unfold gap; /-> ⊢ (pd i fun x => x j.succ - x j.castSucc + 9 / 5) = … -/ simp (disch := fun_prop) [pd_add, pd_sub]
lemma om_tail {x : V (n + 2)} : x ∈ Om ↔ 0 < gap 0 x ∧ Fin.tail x ∈ Om := by
  rw [om_iff, om_iff, Fin.forall_fin_succ]; /-> ⊢ (0 < gap 0 x ∧ ∀ (i : Fin n), 0 < gap i.succ x) ↔ 0 < gap 0 x ∧ ∀ (j : Fin n), 0 < gap j (Fin.tail x) -/ rfl

def jmul {α : Type} [Ring α] (φ v : ℕ → α) : ℕ → α
  | 0 => φ 0 * v 0
  | 1 => φ 1 * v 0
  | _ => φ 2 * v 0 + 2 * φ 1 * v 1 + φ 0 * v 2

lemma Jet.step {v : ℕ → V (n + 1) → ℝ} {φ} (J : Jet c v) (h : Good ε φ) (z : φ 0 0 = 0) :
    Jet (c + ε) fun t (x : V (n + 2)) => jmul (φ · (gap 0 x)) (v · (Fin.tail x)) t := by
  have d0 : deriv (φ 0) = φ 1 := deriv_eq h.2
  have c0 := h.1
  --> c0 : ContDiff ℝ ∞ (φ 0)
  have c1 : ContDiff ℝ ∞ (φ 1) := d0 ▸ c0.iterate_deriv 1
  have c2 := J.1
  --> c2 : ContDiff ℝ ∞ (v 0)
  have t0 : Tendsto (gap (n := n + 1) 0) (𝓟 Om) (𝓟 (Ioi 0)) := by simp +contextual [om_tail]
  have t1 : Tendsto (fun x : V (n + 2) => Fin.tail x) (𝓟 Om) (𝓟 Om) := by simp +contextual [om_tail]
  have m {f g} (a : φ 0 =O[_] (f : _ → ℝ)) (b : v 0 =O[_] (g : _ → ℝ)) := (a.comp_tendsto t0).mul (b.comp_tendsto t1)
  --> m : ∀ {f : ℝ → ℝ} {g : V (n + 1) → ℝ}, φ 0 =O[𝓟 (Ioi 0)] f → v 0 =O[𝓟 Om] g → (fun x => (φ 0 ∘ gap 0) x * (v 0 ∘ fun x => Fin.tail x) x) =O[𝓟 Om] fun x => (f ∘ gap 0) x * (g ∘ fun x => Fin.tail x) x
  refine ⟨by simp only [jmul]; fun_prop, fun x => ?_, fun x => ?_, (m (h.le z).1 J.b).congr_right (by simp),
    Fin.cases ((m (h.le z).2 J.b).congr_right (by simp)) fun j => (m (h.le z).1 (J.g j)).congr_right fun _ => one_mul _⟩
  --> x : V (n + 1 + 1)
  --> ⊢ jmul (fun x_1 => φ x_1 (gap 0 x)) (fun x_1 => v x_1 (Fin.tail x)) 1 = -pd 0 (fun x => jmul (fun x_1 => φ x_1 (gap 0 x)) (fun x_1 => v x_1 (Fin.tail x)) 0) x
  all_goals simp (disch := fun_prop) only [jmul, J.p, J.l, ou, Fin.sum_univ_succ, pd_mul, pd_add, pd_comp (smooth_diff c0),
    pd_comp (smooth_diff c1), d0, (h.3 _).deriv, pd_gap, pd_const, pd_tail, Fin.cases_zero, Fin.cases_succ, Fin.succ_inj]
  --> ⊢ φ 1 (gap 0 x) * v 0 (Fin.tail x) = -(φ 0 (gap 0 x) * 0 + v 0 (Fin.tail x) * (φ 1 (gap 0 x) * ((if Fin.succ 0 = 0 then 1 else 0) - if Fin.castSucc 0 = 0 then 1 else 0)))
  · simp [mul_comm]
  · simp [(Fin.succ_ne_zero _).symm, gap, Fin.tail, mul_left_comm _ (φ 0 _), ← Finset.mul_sum]; ring

theorem Jet.temple {v : ℕ → V (n + 1) → ℝ} (J : Jet c v) {Z M S : ℝ}
    (hZ : Int (volume.restrict Om) (fun x => exp (-sq2 x) * (v 0 x * v 0 x)) Z)
    (hM : Int (volume.restrict Om) (fun x => exp (-sq2 x) * (v 2 x * v 0 x)) M)
    (hS : Int (volume.restrict Om) (fun x => exp (-sq2 x) * (v 2 x * v 2 x)) S) :
    Temple (n + 1 + c - groundEnergy (n + 1)) Z M S := by
  have cd := J.1
  --> cd : ContDiff ℝ ∞ (v 0)
  have e (x : V (n + 1)) : exp (-sq2 x) = exp (-1 / 2 * sq2 x) ^ 2 := by rw [← exp_nat_mul]; /-> ⊢ rexp (-sq2 x) = rexp (↑2 * (-1 / 2 * sq2 x)) -/ ring_nf
  have H (E x) : ham E (fun x => exp (-1 / 2 * sq2 x) * v 0 x) x = exp (-1 / 2 * sq2 x) * (v 2 x + (n + 1 + c - E) * v 0 x) := by
    have (i : _) : pd i (pd i fun x => exp (-1 / 2 * sq2 x) * v 0 x) x =
        exp (-1 / 2 * sq2 x) * (v 0 x * (x i ^ 2 - 1) - (2 * x i * pd i (v 0) x - pd i (pd i (v 0)) x)) := by
      simp (disch := fun_prop) only [pd_mul, pd_add, pd_comp differentiable_exp, Real.deriv_exp, pd_sq2, pd_const, pd_coord, if_true]
      --> ⊢ rexp (-1 / 2 * sq2 x) * pd i (pd i (v 0)) x + pd i (v 0) x * (rexp (-1 / 2 * sq2 x) * (-1 / 2 * (2 * x i) + sq2 x * 0)) + (v 0 x * (rexp (-1 / 2 * sq2 x) * (-1 / 2 * (2 * 1 + x i * 0) + 2 * x i * 0 + (sq2 x * 0 + 0 * (2 * x i))) + (-1 / 2 * (2 * x i) + sq2 x * 0) * (rexp (-1 / 2 * sq2 x) * (-1 / 2 * (2 * x i) + sq2 x * 0))) + rexp (-1 / 2 * sq2 x) * (-1 / 2 * (2 * x i) + sq2 x * 0) * pd i (v 0) x) = …
      ring
    simp only [ham, this]
    --> ⊢ (sq2 x - E) * (rexp (-1 / 2 * sq2 x) * v 0 x) - ∑ x_1, rexp (-1 / 2 * sq2 x) * (v 0 x * (x x_1 ^ 2 - 1) - (2 * x x_1 * pd x_1 (v 0) x - pd x_1 (pd x_1 (v 0)) x)) = …
    simp [J.l, ou, ← Finset.mul_sum, sq2]; /-> ⊢ (∑ i, x i ^ 2 - E) * (rexp (-1 / 2 * ∑ i, x i ^ 2) * v 0 x) - rexp (-1 / 2 * ∑ i, x i ^ 2) * (v 0 x * (∑ i, x i ^ 2 - (↑n + 1)) - (∑ x_1, 2 * x x_1 * pd x_1 (v 0) x - ∑ x_1, pd x_1 (pd x_1 (v 0)) x)) = rexp (-1 / 2 * ∑ i, x i ^ 2) * (∑ x_1, 2 * x x_1 * pd x_1 (v 0) x - ∑ x_1, pd x_1 (pd x_1 (v 0)) x - c * v 0 x + (↑n + 1 + c - E) * v 0 x) -/ ring
  obtain ⟨C, a, b⟩ := ((Asymptotics.isBigO_iff_eventually.1 J.b).and
    (eventually_all.2 fun j => Asymptotics.isBigO_iff_eventually.1 (J.g j))).exists
  --> C : ℝ;  a : ∀ᶠ (x : V (n + 1)) in 𝓟 Om, ‖v 0 x‖ ≤ C * ‖1‖
  --> b : ∀ (i : Fin n), ∀ᶠ (x : V (n + 1)) in 𝓟 Om, ‖v 0 x‖ ≤ C * ‖gap i x‖
  simp only [e] at hZ hM hS
  --> hZ : Int (volume.restrict Om) (fun x => rexp (-1 / 2 * sq2 x) ^ 2 * (v 0 x * v 0 x)) Z
  --> hM : Int (volume.restrict Om) (fun x => rexp (-1 / 2 * sq2 x) ^ 2 * (v 2 x * v 0 x)) M
  --> hS : Int (volume.restrict Om) (fun x => rexp (-1 / 2 * sq2 x) ^ 2 * (v 2 x * v 2 x)) S
  refine Trial.temple (φ := fun x => exp (-1 / 2 * sq2 x) * v 0 x) (D := fun x => exp (-1 / 2 * sq2 x) * C)
    ⟨by fun_prop, by simpa [mul_pow, e] using (int_exp (n := n + 1) one_pos).mul_const (C ^ 2), fun x o => ?_,
      fun E => ((hM.add (hZ.mul (n + 1 + c - E))).congr (fun x => ?_) rfl).1⟩ hZ.congr (hM.congr fun x => ?_) (hS.congr fun x => ?_)
  --> x : V (n + 1);  o : x ∈ Om
  --> ⊢ |rexp (-1 / 2 * sq2 x) * v 0 x| ≤ rexp (-1 / 2 * sq2 x) * C ∧ ∀ (j : Fin n), |rexp (-1 / 2 * sq2 x) * v 0 x| ≤ gap j x * (rexp (-1 / 2 * sq2 x) * C)
  · simp only [eventually_principal, norm_eq_abs, abs_mul, abs_exp] at a b ⊢
    --> a : ∀ x ∈ Om, |v 0 x| ≤ C * |1|;  b : ∀ (i : Fin n), ∀ x ∈ Om, |v 0 x| ≤ C * |gap i x|
    --> ⊢ rexp (-1 / 2 * sq2 x) * |v 0 x| ≤ rexp (-1 / 2 * sq2 x) * C ∧ ∀ (j : Fin n), rexp (-1 / 2 * sq2 x) * |v 0 x| ≤ …
    exact ⟨by grw [a x o]; simp, fun j => by grw [b j x o, abs_of_pos (om_iff.1 o j)]; /-> j : Fin n  ⊢ rexp (-1 / 2 * sq2 x) * (C * gap j x) ≤ gap j x * (rexp (-1 / 2 * sq2 x) * C) -/ linarith⟩
  --> E : ℝ;  x : V (n + 1)
  --> ⊢ rexp (-1 / 2 * sq2 x) ^ 2 * (v 2 x * v 0 x) + (↑n + 1 + c - E) * (rexp (-1 / 2 * sq2 x) ^ 2 * (v 0 x * v 0 x)) = ham E (fun x => rexp (-1 / 2 * sq2 x) * v 0 x) x * (rexp (-1 / 2 * sq2 x) * v 0 x)
  all_goals rw [H]; ring

def bvec {α : Type} [Ring α] (b : α) (s : ℕ) : α := if s = 0 then 1 else if s = 1 then 0 else b

lemma Jet.zero (b a : ℝ) : Jet (-b) fun s (_ : V 1) => bvec b s * a :=
  ⟨contDiff_const, by simp [bvec], by simp [bvec, ou], Asymptotics.isBigO_const_one _ _ _, nofun⟩

lemma ground_one : groundEnergy 1 ≤ 1 := by
  have I := Int.of _ _ ((int_exp (n := 1) one_pos).restrict (s := Om))
  --> I : Int (volume.restrict Om) (fun x => rexp (-1 * sq2 x)) (∫ (x : V 1) in Om, rexp (-1 * sq2 x))
  have : NeZero (volume (Om (n := 1))) := ⟨om_open.measure_ne_zero _ ⟨_, om_zero⟩⟩
  have p := integral_exp_pos I.1
  --> p : 0 < ∫ (x : V 1) in Om, rexp (-1 * sq2 x)
  have := ((Jet.zero 0 1).temple (I.congr (by simp [bvec]) rfl) ((I.mul 0).congr (by simp [bvec]) rfl)
    ((I.mul 0).congr (by simp [bvec]) rfl)).1
  --> this : 0 ≤ (0 * ∫ (x : V 1) in Om, rexp (-1 * sq2 x)) + (↑0 + 1 + -0 - groundEnergy (0 + 1)) * ∫ (x : V 1) in Om, rexp (-1 * sq2 x)
  simp_all

lemma two_body : ∃ β : ℝ → ℝ, ∀ g ≥ 0, ContDiffAt ℝ 1 β g ∧ 1 / 8 ≤ (g - 9 / 5) * β g - β g ^ 2 - deriv β g := by
  refine ⟨fun g => (3.7 - 0.1 * g + 0.24 * g ^ 2) / ((g + 0.001) * (g ^ 2 + 3.3 * g + 3.8)), fun g h => ⟨by fun_prop (disch := positivity), ?_⟩⟩
  --> g : ℝ;  h : g ≥ 0
  --> ⊢ 1 / 8 ≤ (g - 9 / 5) * (fun g => (3.7 - 0.1 * g + 0.24 * g ^ 2) / ((g + 1e-3) * (g ^ 2 + 3.3 * g + 3.8))) g - (fun g => (3.7 - 0.1 * g + 0.24 * g ^ 2) / ((g + 1e-3) * (g ^ 2 + 3.3 * g + 3.8))) g ^ 2 - deriv (fun g => (3.7 - 0.1 * g + 0.24 * g ^ 2) / ((g + 1e-3) * (g ^ 2 + 3.3 * g + 3.8))) g
  rw [deriv_fun_div (by fun_prop) (by fun_prop) (by positivity)]
  --> ⊢ 1 / 8 ≤ … - (deriv (fun g => 3.7 - 0.1 * g + 0.24 * g ^ 2) g * … - (3.7 - 0.1 * g + 0.24 * g ^ 2) * deriv (fun g => (g + 1e-3) * (g ^ 2 + 3.3 * g + 3.8)) g) / ((g + 1e-3) * (g ^ 2 + 3.3 * g + 3.8)) ^ 2
  simp (disch := fun_prop)
  --> ⊢ 8⁻¹ ≤ (g - 9 / 5) * ((3.7 - 0.1 * g + 0.24 * g ^ 2) / …) - ((3.7 - 0.1 * g + 0.24 * g ^ 2) / …) ^ 2 - ((-0.1 + 0.24 * (2 * g)) * … - (3.7 - 0.1 * g + 0.24 * g ^ 2) * (g ^ 2 + 3.3 * g + 3.8 + (g + 1e-3) * (2 * g + 3.3))) / …
  norm_num
  field_simp
  have (k : ℕ) (r : ℝ) := mul_nonneg (pow_nonneg h k) (sq_nonneg (g - r))
  --> this : ∀ (k : ℕ) (r : ℝ), 0 ≤ g ^ k * (g - r) ^ 2  ⊢ (long)
  linarith [this 4 2.5, this 0 1, this 1 0.8, this 3 0, this 2 0, this 1 0, this 0 0, this 4 0]

lemma ground_two : 9 / 4 ≤ groundEnergy 2 := by
  refine le_of_forall_gt_imp_ge_of_dense fun E l => ?_
  --> E : ℝ;  l : groundEnergy 2 < E  ⊢ 9 / 4 ≤ E
  obtain ⟨f, T, f1, f2⟩ := ground_lt l
  --> f : V 2 → ℝ;  T : Test f;  f1 : ∫ (x : V 2), f x ^ 2 = 1;  f2 : ∫ (x : V 2), dens E f x ≤ 0
  obtain ⟨β, B⟩ := two_body
  --> β : ℝ → ℝ;  B : ∀ g ≥ 0, ContDiffAt ℝ 1 β g ∧ 1 / 8 ≤ (g - 9 / 5) * β g - β g ^ 2 - deriv β g
  have c := T.1
  --> c : ContDiff ℝ 1 f
  have U : Test fun x => β (gap 0 x) * (f x * f x) := by
    refine ⟨contDiff_iff_contDiffAt.2 fun x => ?_, T.2.mul_left.mul_left, fun x o => by simp [T.3 x o]⟩
    --> x : V (1 + 1)  ⊢ ContDiffAt ℝ 1 (fun x => β (gap 0 x) * (f x * f x)) x
    rcases le_or_gt 0 (gap 0 x) with h | h
    --> h : 0 ≤ gap 0 x
    · exact ((B _ h).1.comp x (by unfold gap; fun_prop)).mul (by fun_prop)
    --> h : gap 0 x < 0
    · exact (contDiffAt_const (c := 0)).congr_of_eventuallyEq <| (((gap_cd 0).continuous.tendsto x).eventually_lt_const h).mono
        fun y h => by simp [T.3 y fun o => (om_iff.1 o 0).not_gt h]
  have U' (i) : Test fun x => x i * (f x * f x) := ⟨by fun_prop, T.2.mul_left.mul_left, fun x o => by simp [T.3 x o]⟩
  have Z {g : V 2 → ℝ} (G : Test g) (i) : Int volume (pd i g) 0 := by
    have I := (bd_cc (pd_cont (i := i) G.1) (G.2.fderiv_apply ℝ _)).2
    --> I : Integrable (pd i g) volume
    exact ⟨I, by simpa [pd] using (integral_mul_fderiv_eq_neg_fderiv_mul_of_integrable (f := fun _ => 1) (by simp)
      (I.const_mul 1) ((bd_cc G.1.continuous G.2).2.const_mul 1) (by simp) fun x _ => G.1.differentiable one_ne_zero x)⟩
  have := ((((int_sq c.continuous T.2).mul (9 / 4 - E)).add (Z U 1)).le
    ((((T.int E).add (Z U 0)).add (Z (U' 0) 0)).add (Z (U' 1) 1))) fun x => by
    --> x : V 2
    --> ⊢ (9 / 4 - E) * f x ^ 2 + pd 1 (fun x => β (gap 0 x) * (f x * f x)) x ≤ dens E f x + pd 0 (fun x => β (gap 0 x) * (f x * f x)) x + pd 0 (fun x => x 0 * (f x * f x)) x + pd 1 (fun x => x 1 * (f x * f x)) x
    by_cases o : x ∈ Om
    swap; /-> o : x ∉ Om -/ simp [dens, gr, sq2, T.3 x o, T.pd_zero o, U.pd_zero o, (U' _).pd_zero o]
    --> o : x ∈ Om
    obtain ⟨a, b⟩ := B _ (om_iff.1 o 0).le
    --> a : ContDiffAt ℝ 1 β (gap 0 x)
    --> b : 1 / 8 ≤ (gap 0 x - 9 / 5) * β (gap 0 x) - β (gap 0 x) ^ 2 - deriv β (gap 0 x)
    have d := c.differentiable one_ne_zero
    --> d : Differentiable ℝ f
    have (i : _) : pd i (fun x => β (gap 0 x) * (f x * f x)) x = β (gap 0 x) * pd i (fun x => f x * f x) x + f x * f x * (deriv β (gap 0 x) * pd i (gap 0) x) :=
      congr($((((a.differentiableAt one_ne_zero).hasDerivAt.comp_hasFDerivAt x (smooth_diff (gap_cd 0) x).hasFDerivAt).mul (d.mul d x).hasFDerivAt).fderiv) _)
    simp (disch := fun_prop) [this, pd_mul, pd_gap, dens, gr, sq2]
    --> ⊢ (9 / 4 - E) * f x ^ 2 + (β (gap 0 x) * (f x * pd 1 f x + f x * pd 1 f x) + f x * f x * deriv β (gap 0 x)) ≤ pd 0 f x ^ 2 + pd 1 f x ^ 2 + (x 0 ^ 2 + x 1 ^ 2 - E) * f x ^ 2 + (β (gap 0 x) * (f x * pd 0 f x + f x * pd 0 f x) + -(f x * f x * deriv β (gap 0 x))) + (x 0 * (f x * pd 0 f x + f x * pd 0 f x) + f x * f x) + (x 1 * (f x * pd 1 f x + f x * pd 1 f x) + f x * f x)
    rw [show gap 0 x - 9 / 5 = x 1 - x 0 by simp [gap]] at b
    --> b : 1 / 8 ≤ (x 1 - x 0) * β (gap 0 x) - β (gap 0 x) ^ 2 - deriv β (gap 0 x)
    linear_combination 2 * f x ^ 2 * b + sq_nonneg (pd 0 f x + (x 0 + β (gap 0 x)) * f x) + sq_nonneg (pd 1 f x + (x 1 - β (gap 0 x)) * f x)
  --> this : ((9 / 4 - E) * ∫ (x : V 2), f x ^ 2) + 0 ≤ (∫ (x : V 2), dens E f x) + 0 + 0 + 0
  rw [f1] at this; /-> this : (9 / 4 - E) * 1 + 0 ≤ (∫ (x : V 2), dens E f x) + 0 + 0 + 0 -/ linarith

lemma slope_mono : Monotone fun n => groundEnergy (n + 2) - groundEnergy (n + 1) :=
  monotone_nat_of_le_succ fun n => by linarith [convex n]

lemma value_mem {L U : ℝ} (l : ∃ n, L ≤ groundEnergy (n + 2) - groundEnergy (n + 1))
    (u : ∀ᶠ n in atTop, groundEnergy (n + 1) ≤ n * U + c) : L ≤ value ∧ value ≤ U := by
  obtain ⟨m, l⟩ := l
  --> m : ℕ;  l : L ≤ groundEnergy (m + 2) - groundEnergy (m + 1)
  have t (a b : ℝ) : Tendsto (fun n : ℕ => (b + a * n) / (1 + n)) atTop (𝓝 a) := by
    simpa using tendsto_add_mul_div_add_mul_atTop_nhds b 1 a one_ne_zero
  have a : ∀ᶠ n : ℕ in atTop, (groundEnergy (m + 1) - L * m + L * n) / (1 + n) ≤ groundEnergy (n + 1) / (n + 1 : ℕ) :=
    (eventually_ge_atTop m).mono fun n h => by
      --> n : ℕ;  h : m ≤ n
      --> ⊢ (groundEnergy (m + 1) - L * ↑m + L * ↑n) / (1 + ↑n) ≤ groundEnergy (n + 1) / ↑(n + 1)
      rw [Nat.cast_succ, add_comm 1]; gcongr
      --> ⊢ groundEnergy (m + 1) - L * ↑m + L * ↑n ≤ groundEnergy (n + 1)
      induction n, h using Nat.le_induction with
      --> ⊢ groundEnergy (m + 1) - L * ↑m + L * ↑m ≤ groundEnergy (m + 1)
      | base => simp
      --> ih : groundEnergy (m + 1) - L * ↑m + L * ↑n ≤ groundEnergy (n + 1)
      --> ⊢ groundEnergy (m + 1) - L * ↑m + L * ↑(n + 1) ≤ groundEnergy (n + 1 + 1)
      | succ n h ih => have := slope_mono h; push_cast at *; /-> this : groundEnergy (m + 2) - groundEnergy (m + 1) ≤ groundEnergy (n + 2) - groundEnergy (n + 1)  ⊢ groundEnergy (m + 1) - L * ↑m + L * (↑n + 1) ≤ groundEnergy (n + 1 + 1) -/ linarith
  have b : ∀ᶠ n : ℕ in atTop, groundEnergy (n + 1) / (n + 1 : ℕ) ≤ (c + U * n) / (1 + n) :=
    u.mono fun n h => by rw [Nat.cast_succ, add_comm 1]; gcongr; /-> n : ℕ;  h : groundEnergy (n + 1) ≤ ↑n * U + c  ⊢ groundEnergy (n + 1) ≤ c + U * ↑n -/ linarith
  have A := (t _ _).isBoundedUnder_ge.mono_ge a
  --> A : IsBoundedUnder (fun x1 x2 => x2 ≤ x1) atTop fun x => groundEnergy (x + 1) / ↑(x + 1)
  have B := (t _ _).isBoundedUnder_le.mono_le b
  --> B : IsBoundedUnder (fun x1 x2 => x1 ≤ x2) atTop fun x => groundEnergy (x + 1) / ↑(x + 1)
  rw [value, ← limsup_nat_add _ 1]
  --> ⊢ L ≤ limsup (fun i => groundEnergy (i + 1) / ↑(i + 1)) atTop ∧ limsup (fun i => groundEnergy (i + 1) / ↑(i + 1)) atTop ≤ U
  exact ⟨(t _ _).limsup_eq.ge.trans (limsup_le_limsup a (t _ _).isCoboundedUnder_le B),
    (limsup_le_limsup b A.isCoboundedUnder_le (t _ _).isBoundedUnder_le).trans (t _ _).limsup_eq.le⟩

/-- Convexity keeps the energies on the lower branch of Temple's inequality. -/
theorem branch {s e η v : ℝ} (v0 : 0 < v) (v1 : v ≤ 1e-9) (η0 : 0 ≤ η) (η1 : η ≤ v / 3) (hs : s ≤ 0.81) (he : e ≤ 1.407)
    (H : ∀ n ≥ (10 : ℕ), ∃ x d : ℝ, d ≤ 0.25 ∧ (100 ≤ n → d ≤ 1e-7) ∧ |x - (s + n * e - groundEnergy (n + 1))| ≤ n * η + d ∧
      0 ≤ x ∧ 2 * x ≤ n * v + 0.00378 + 1.25 * d + x ^ 2) : e - η - 0.5329 * v ≤ value ∧ value ≤ e + η := by
  simp only [abs_le] at H
  --> H : ∀ n ≥ 10, ∃ x, ∃ d ≤ 0.25, (100 ≤ n → d ≤ 1e-7) ∧ (-(↑n * η + d) ≤ … ∧ x - (s + ↑n * e - groundEnergy (n + 1)) ≤ ↑n * η + d) ∧ …
  obtain ⟨N, N0, N1, N2⟩ : ∃ N : ℕ, 100 < N ∧ 0.1154 ≤ N * v ∧ ∀ n ≤ N, n * v ≤ 0.115401 ∧ n * η ≤ 0.051 := by
    have a := (div_le_iff₀ v0).1 (Nat.le_ceil (0.1154 / v))
    --> a : 0.1154 ≤ ↑⌈0.1154 / v⌉₊ * v
    refine ⟨_, (Nat.cast_lt (α := ℝ)).1 (by push_cast; nlinarith), a, fun n h => ?_⟩
    --> n : ℕ;  h : n ≤ ⌈0.1154 / v⌉₊
    have := mul_lt_mul_of_pos_right ((Nat.cast_le.2 h).trans_lt (Nat.ceil_lt_add_one (by positivity))) v0
    --> this : ↑n * v < (0.1154 / v + 1) * v
    rw [add_mul, div_mul_cancel₀ _ v0.ne'] at this
    --> this : ↑n * v < 0.1154 + 1 * v
    grw [η1]; /-> ⊢ ↑n * v ≤ 0.115401 ∧ ↑n * (v / 3) ≤ 51e-3 -/ constructor <;> linarith
  have A (n) (k : 1 ≤ n) (h : n ≤ N) : s + n * e - groundEnergy (n + 1) ≤ 1.38 ∧ s + n * e - groundEnergy (n + 1) ≤ 0.157 * n - 0.19 := by
    have := ground_two
    --> this : 9 / 4 ≤ groundEnergy 2
    induction n, k using Nat.le_induction with
    --> h : 1 ≤ N
    --> ⊢ s + ↑1 * e - groundEnergy (1 + 1) ≤ 1.38 ∧ s + ↑1 * e - groundEnergy (1 + 1) ≤ 0.157 * ↑1 - 0.19
    | base => push_cast; /-> ⊢ s + 1 * e - groundEnergy 2 ≤ 1.38 ∧ s + 1 * e - groundEnergy 2 ≤ 0.157 * 1 - 0.19 -/ constructor <;> linarith
    | succ n k ih =>
      --> ih : n ≤ N → s + ↑n * e - groundEnergy (n + 1) ≤ 1.38 ∧ s + ↑n * e - groundEnergy (n + 1) ≤ 0.157 * ↑n - 0.19
      --> h : n + 1 ≤ N
      --> ⊢ s + ↑(n + 1) * e - groundEnergy (n + 1 + 1) ≤ 1.38 ∧ s + ↑(n + 1) * e - groundEnergy (n + 1 + 1) ≤ 0.157 * ↑(n + 1) - 0.19
      obtain ⟨⟨_, _⟩, _, _⟩ := And.intro (ih (by omega)) (N2 n (by omega))
      --> left✝¹ : s + ↑n * e - groundEnergy (n + 1) ≤ 1.38
      --> right✝¹ : s + ↑n * e - groundEnergy (n + 1) ≤ 0.157 * ↑n - 0.19;  left✝ : ↑n * v ≤ 0.115401
      --> right✝ : ↑n * η ≤ 51e-3
      have m := slope_mono n.zero_le
      --> m : (fun n => groundEnergy (n + 2) - groundEnergy (n + 1)) 0 ≤ (fun n => groundEnergy (n + 2) - groundEnergy (n + 1)) n
      have := ground_one
      --> this : groundEnergy 1 ≤ 1
      push_cast at m ⊢
      --> m : groundEnergy 2 - groundEnergy 1 ≤ groundEnergy (n + 2) - groundEnergy (n + 1)
      --> ⊢ s + (↑n + 1) * e - groundEnergy (n + 1 + 1) ≤ 1.38 ∧ s + (↑n + 1) * e - groundEnergy (n + 1 + 1) ≤ 0.157 * (↑n + 1) - 0.19
      refine ⟨?_, by linarith⟩
      --> ⊢ s + (↑n + 1) * e - groundEnergy (n + 1 + 1) ≤ 1.38
      rcases le_or_gt n 9 with l | l
      --> l : n ≤ 9
      · rify at l; /-> l : ↑n ≤ 9 -/ linarith
      --> l : 9 < n
      obtain ⟨x, d, _, -, ⟨_, _⟩, _, _⟩ := H n l
      --> x d : ℝ;  left✝² : d ≤ 0.25;  left✝¹ : -(↑n * η + d) ≤ x - (s + ↑n * e - groundEnergy (n + 1))
      --> right✝¹ : x - (s + ↑n * e - groundEnergy (n + 1)) ≤ ↑n * η + d;  left✝ : 0 ≤ x
      --> right✝ : 2 * x ≤ ↑n * v + 378e-5 + 1.25 * d + x ^ 2
      have : x ≤ 1.7 := by linarith
      have : x ≤ 0.3 := by nlinarith only [this, show 2 * x ≤ 0.5 + x ^ 2 by linarith]
      linarith
  refine value_mem (c := s + 1) ?_ ((eventually_ge_atTop 10).mono fun n h => ?_)
  swap; obtain ⟨x, d, _, -, ⟨_, _⟩, _, _⟩ := H n h; /-> n : ℕ;  h : 10 ≤ n;  x d : ℝ;  left✝² : d ≤ 0.25;  left✝¹ : -(↑n * η + d) ≤ x - (s + ↑n * e - groundEnergy (n + 1));  right✝¹ : x - (s + ↑n * e - groundEnergy (n + 1)) ≤ ↑n * η + d;  left✝ : 0 ≤ x;  right✝ : 2 * x ≤ ↑n * v + 378e-5 + 1.25 * d + x ^ 2  ⊢ groundEnergy (n + 1) ≤ ↑n * (e + η) + (s + 1) -/ linarith
  --> ⊢ ∃ n, e - η - 0.5329 * v ≤ groundEnergy (n + 2) - groundEnergy (n + 1)
  by_contra! h
  --> h : ∀ (n : ℕ), groundEnergy (n + 2) - groundEnergy (n + 1) < e - η - 0.5329 * v  ⊢ False
  have B (n) (k : 100 ≤ n) : groundEnergy (n + 1) ≤ groundEnergy 101 + (n - 100) * (e - η - 0.5329 * v) := by
    induction n, k using Nat.le_induction with
    --> ⊢ groundEnergy (100 + 1) ≤ groundEnergy 101 + (↑100 - 100) * (e - η - 0.5329 * v)
    | base => simp
    --> ih : groundEnergy (n + 1) ≤ groundEnergy 101 + (↑n - 100) * (e - η - 0.5329 * v)
    --> ⊢ groundEnergy (n + 1 + 1) ≤ groundEnergy 101 + (↑(n + 1) - 100) * (e - η - 0.5329 * v)
    | succ n k ih => push_cast; /-> ⊢ groundEnergy (n + 1 + 1) ≤ groundEnergy 101 + (↑n + 1 - 100) * (e - η - 0.5329 * v) -/ linarith [h n]
  obtain ⟨x, d, -, a, ⟨_, _⟩, -, _⟩ := H N (by omega)
  --> x d : ℝ;  a : 100 ≤ N → d ≤ 1e-7;  left✝ : -(↑N * η + d) ≤ x - (s + ↑N * e - groundEnergy (N + 1))
  --> right✝¹ : x - (s + ↑N * e - groundEnergy (N + 1)) ≤ ↑N * η + d
  --> right✝ : 2 * x ≤ ↑N * v + 378e-5 + 1.25 * d + x ^ 2
  obtain ⟨y, d', -, b, ⟨-, c⟩, _, -⟩ := H 100 (by omega)
  --> y d' : ℝ;  b : 100 ≤ 100 → d' ≤ 1e-7;  c : y - (s + ↑100 * e - groundEnergy (100 + 1)) ≤ ↑100 * η + d'
  --> left✝ : 0 ≤ y
  obtain ⟨_, _⟩ := N2 N le_rfl
  --> left✝ : ↑N * v ≤ 0.115401;  right✝ : ↑N * η ≤ 51e-3
  specialize a N0.le
  --> a : d ≤ 1e-7
  have : x ≤ 1.7 := by linarith [(A N (by omega) le_rfl).1]
  have : x ≤ 0.06149 := by nlinarith only [this, show 2 * x ≤ 0.11919 + x ^ 2 by linarith]
  push_cast at c
  --> c : y - (s + 100 * e - groundEnergy 101) ≤ 100 * η + d'
  linarith [B N N0.le, b le_rfl]

end W
end
end

section -- W.Gauss

/-! Gaussians: integrals over the line and the half-line, and the trapezoid rule. -/
open MeasureTheory Real Filter Topology Set
noncomputable section
namespace W

section
variable {α β : Type} [MeasurableSpace α] [MeasurableSpace β] {f g : α → ℝ} {μ : Measure α} {ν : Measure β} {a b c : ℝ}
lemma Int.mp (h : Int μ f a) {e : β → α} (m : MeasurePreserving e ν μ) : Int ν (fun x => f (e x)) a :=
  ⟨m.integrable_comp_of_integrable h.1, by rw [← integral_map m.1.aemeasurable (m.2 ▸ h.1.1), m.2, h.2]⟩
lemma Int.fub [SFinite μ] [SFinite ν] {F : α → β → ℝ} (h : Int μ f a) (k : ∀ x, Int ν (F x) (f x))
    (i : Integrable (fun z => F z.1 z.2) (μ.prod ν)) : Int (μ.prod ν) (fun z => F z.1 z.2) a :=
  ⟨i, by simpa [integral_prod _ i, (k _).2] using h.2⟩
lemma Int.abs_le (h : Int μ f a) (k : Int μ g b) (e : ∀ x, |f x| ≤ g x) : |a| ≤ b :=
  h.2 ▸ k.2 ▸ norm_integral_le_of_norm_le (f := f) k.1 (.of_forall e)
lemma Int.cs {p : α → ℝ} (h : Int μ f a) (k : Int μ g b) (l : Int μ p c) (f0 : ∀ x, 0 ≤ f x) (g0 : ∀ x, 0 ≤ g x)
    (e : ∀ x, p x ^ 2 ≤ f x * g x) : c ^ 2 ≤ a * b := by
  have := discrim_le_zero (a := a) (b := -2 * c) (c := b) fun t => by
    --> t : ℝ  ⊢ 0 ≤ a * (t * t) + -2 * c * t + b
    have := (l.mul (2 * t)).le ((h.mul (t ^ 2)).add k) fun x => by
      --> x : α  ⊢ 2 * t * p x ≤ t ^ 2 * f x + g x
      rw [mul_assoc]
      --> ⊢ 2 * (t * p x) ≤ t ^ 2 * f x + g x
      exact two_mul_le_add_of_sq_le_mul (mul_nonneg (sq_nonneg t) (f0 x)) (g0 x) (by linear_combination t ^ 2 * e x)
    --> this : 2 * t * c ≤ t ^ 2 * a + b
    linarith
  --> this : discrim a (-2 * c) b ≤ 0
  unfold discrim at this; /-> this : (-2 * c) ^ 2 - 4 * a * b ≤ 0 -/ linarith
lemma Int.both [SFinite μ] [SFinite ν] {g : β → ℝ} (h : Int μ f a) (k : Int ν g b) :
    Int (μ.prod ν) (fun z => f z.1 * g z.2) (a * b) := ⟨h.1.mul_prod k.1, by rw [integral_prod_mul, h.2, k.2]⟩
end

structure Ga where
  (c b d : ℝ)
  p : 0 < c
def Ga.f (g : Ga) (y : ℝ) : ℝ := exp (-g.c * y ^ 2 + g.b * y + g.d)
def Ga.i (g : Ga) : ℝ := √(π / g.c) * exp (g.b ^ 2 / (4 * g.c) + g.d)
@[simps] instance Ga.mul : Mul Ga := ⟨fun g k => ⟨g.c + k.c, g.b + k.b, g.d + k.d, add_pos g.p k.p⟩⟩
@[simps] def Ga.rf (g : Ga) : Ga := ⟨g.c, -g.b, g.d, g.p⟩
@[simps] def Ga.sh (g : Ga) (s : ℝ) : Ga := ⟨g.c, g.b - 2 * g.c * s, -g.c * s ^ 2 + g.b * s + g.d, g.p⟩

namespace Ga
variable (g k : Ga) (y s : ℝ)
lemma pos : 0 < g.f y := exp_pos _
@[simp] lemma mul_f : (g * k).f y = g.f y * k.f y := by simp [f, ← exp_add]; /-> ⊢ (-k.c + -g.c) * y ^ 2 + (g.b + k.b) * y + (g.d + k.d) = -(g.c * y ^ 2) + g.b * y + g.d + (-(k.c * y ^ 2) + k.b * y + k.d) -/ ring
@[simp] lemma rf_f : g.rf.f y = g.f (-y) := by simp [f]
@[simp] lemma sh_f : (g.sh s).f y = g.f (y + s) := by simp [f]; /-> ⊢ -(g.c * y ^ 2) + (g.b - 2 * g.c * s) * y + (-(g.c * s ^ 2) + g.b * s + g.d) = -(g.c * (y + s) ^ 2) + g.b * (y + s) + g.d -/ ring
lemma eq : g.f y = exp (g.b ^ 2 / (4 * g.c) + g.d) * exp (-g.c * (y + -g.b / (2 * g.c)) ^ 2) := by
  have := g.p; rw [f, ← exp_add]; congr 1; /-> this : 0 < g.c  ⊢ -g.c * y ^ 2 + g.b * y + g.d = g.b ^ 2 / (4 * g.c) + g.d + -g.c * (y + -g.b / (2 * g.c)) ^ 2 -/ field
lemma int : Int volume g.f g.i :=
  ((Int.shift ⟨integrable_exp_neg_mul_sq g.p, integral_gaussian _⟩ _).mul _).congr (fun y => (g.eq y).symm) (mul_comm _ _)
@[fun_prop] lemma integrable : Integrable g.f := g.int.1
@[fun_prop] lemma bd : Bd g.f := ⟨by unfold f; fun_prop, exp (g.b ^ 2 / (4 * g.c) + g.d), fun y => by
  --> ⊢ |g.f y| ≤ rexp (g.b ^ 2 / (4 * g.c) + g.d)
  simp [eq, exp_pos, g.p, sq_nonneg]⟩
@[fun_prop] lemma meas : Measurable g.f := g.bd.1
end Ga

lemma tails {E : Type} [NormedAddCommGroup E] [CompleteSpace E] (f : ℤ → E) (n : ℕ) (K L : ℝ) (K0 : 0 ≤ K)
    (h : ∀ k : ℕ, ‖f (k + n)‖ ≤ K * exp (-L - k) ∧ ‖f (-(k + 1))‖ ≤ K * exp (-L - k)) :
    ‖∑' l, f l - ∑ l : Fin n, f l‖ ≤ 4 * K * exp (-L) := by
  have g := hasSum_geometric_two.mul_left (K * exp (-L))
  --> g : HasSum (fun i => K * rexp (-L) * (1 / 2) ^ i) (K * rexp (-L) * 2)
  have A {f : ℕ → E} (h : ∀ k, ‖f k‖ ≤ K * exp (-L - k)) : ∃ s, HasSum f s ∧ ‖s‖ ≤ K * exp (-L) * 2 := by
    have (k : ℕ) : ‖f k‖ ≤ K * exp (-L) * (1 / 2) ^ k := by
      grw [h, ← exp_neg_one_lt_half, mul_assoc, ← exp_nat_mul, ← exp_add, mul_neg_one]; /-> ⊢ K * rexp (-L - ↑k) ≤ K * rexp (-L + -↑k) -/ rfl
    exact ⟨_, (g.summable.of_norm_bounded this).hasSum, tsum_of_norm_bounded g this⟩
  obtain ⟨a, a0, a1⟩ := A fun k => (h k).1
  --> a : E;  a0 : HasSum (fun k => f (↑k + ↑n)) a;  a1 : ‖a‖ ≤ K * rexp (-L) * 2
  obtain ⟨b, b0, b1⟩ := A fun k => (h k).2
  --> b : E;  b0 : HasSum (fun k => f (-(↑k + 1))) b;  b1 : ‖b‖ ≤ K * rexp (-L) * 2
  rw [((a0.sum_range_add (f := fun k : ℕ => f k)).of_nat_of_neg_add_one b0).tsum_eq, Finset.sum_range, add_assoc, add_sub_cancel_left]
  --> ⊢ ‖a + b‖ ≤ 4 * K * rexp (-L)
  linarith [norm_add_le a b]

lemma Ga.poisson (g : Ga) (Y : ℝ) {h L : ℝ} (h0 : 0 < h) (L1 : 1 ≤ L) (l : L * h ^ 2 * g.c ≤ π ^ 2) :
    |h * ∑' l : ℤ, g.f (Y - l * h) - g.i| ≤ g.i * (4 * exp (-L)) := by
  have p := g.p
  --> p : 0 < g.c
  obtain ⟨a, ha⟩ : ∃ a, a = g.c * h ^ 2 / π := ⟨_, rfl⟩
  obtain ⟨b, hb⟩ : ∃ b, b = (2 * g.c * Y - g.b) * h / (2 * π) := ⟨_, rfl⟩
  have a0 : 0 < a := by rw [ha]; /-> ⊢ 0 < g.c * h ^ 2 / π -/ positivity
  have e := Complex.tsum_exp_neg_quadratic (a := a) a0 b
  --> e : ∑' (n : ℤ), Complex.exp (-↑π * ↑a * ↑n ^ 2 + 2 * ↑π * ↑b * ↑n) = 1 / ↑a ^ (1 / 2) * ∑' (n : ℤ), Complex.exp (-↑π / ↑a * (↑n + Complex.I * ↑b) ^ 2)
  have l : L ≤ π / a := by rw [ha]; field_simp; /-> ⊢ L * g.c * h ^ 2 ≤ π ^ 2 -/ linarith
  have t := tails (fun n => (exp (-(π / a) * n ^ 2) : ℂ) * Complex.exp ((-2 * π * b / a * n : ℝ) * .I)) 1 1 L one_pos.le fun k => by
    --> k : ℕ
    --> ⊢ ‖↑(rexp (-(π / a) * ↑(↑k + ↑1) ^ 2)) * Complex.exp (↑(-2 * π * b / a * ↑(↑k + ↑1)) * Complex.I)‖ ≤ 1 * rexp (-L - ↑k) ∧ ‖↑(rexp (-(π / a) * ↑(-(↑k + 1)) ^ 2)) * Complex.exp (↑(-2 * π * b / a * ↑(-(↑k + 1))) * Complex.I)‖ ≤ 1 * rexp (-L - ↑k)
    simp only [norm_mul, Complex.norm_exp_ofReal_mul_I, Complex.norm_real]
    --> ⊢ ‖rexp (-(π / a) * ↑(↑k + ↑1) ^ 2)‖ * 1 ≤ 1 * rexp (-L - ↑k) ∧ ‖rexp (-(π / a) * ↑(-(↑k + 1)) ^ 2)‖ * 1 ≤ 1 * rexp (-L - ↑k)
    have := k.cast_nonneg (α := ℝ)
    --> this : 0 ≤ ↑k
    simp only [norm_eq_abs, abs_exp, one_mul, mul_one, exp_le_exp]; push_cast
    --> ⊢ -(π / a) * (↑k + 1) ^ 2 ≤ -L - ↑k ∧ -(π / a) * (-(↑k + 1)) ^ 2 ≤ -L - ↑k
    constructor <;> nlinarith [sq_nonneg (k : ℝ)]
  --> t : ‖∑' (l : ℤ), ↑(rexp (-(π / a) * ↑l ^ 2)) * Complex.exp (↑(-2 * π * b / a * ↑l) * Complex.I) - ∑ l, ↑(rexp (-(π / a) * ↑↑↑l ^ 2)) * Complex.exp (↑(-2 * π * b / a * ↑↑↑l) * Complex.I)‖ ≤ 4 * 1 * rexp (-L)
  have i : g.i = h * g.f Y * (1 / a ^ (1 / 2 : ℝ)) * exp (π * b ^ 2 / a) := by
    rw [mul_right_comm h, mul_assoc, Ga.i, Ga.f, ← exp_add, ← sqrt_eq_rpow, ha, hb]
    --> ⊢ √(π / g.c) * rexp (g.b ^ 2 / (4 * g.c) + g.d) = h * (1 / √(g.c * h ^ 2 / π)) * rexp (-g.c * Y ^ 2 + g.b * Y + g.d + π * ((2 * g.c * Y - g.b) * h / (2 * π)) ^ 2 / (g.c * h ^ 2 / π))
    congr 1
    --> ⊢ √(π / g.c) = h * (1 / √(g.c * h ^ 2 / π))
    · simp [p.le, pi_pos.le, h0.le]; /-> ⊢ √π / √g.c = h * (√π / (√g.c * h)) -/ field
    --> ⊢ rexp (g.b ^ 2 / (4 * g.c) + g.d) = …
    · congr 1; /-> ⊢ g.b ^ 2 / (4 * g.c) + g.d = -g.c * Y ^ 2 + g.b * Y + g.d + … -/ field
  have i0 := g.int.nonneg fun y => (g.pos y).le
  --> i0 : 0 ≤ g.i
  grw [← mul_one 4, ← t, ← norm_smul_of_nonneg i0, ← norm_eq_abs, ← Complex.norm_real, smul_sub, Complex.ofReal_sub]
  --> ⊢ ‖↑(h * ∑' (l : ℤ), g.f (Y - ↑l * h)) - ↑g.i‖ ≤ ‖g.i • ∑' (l : ℤ), ↑(rexp (-(π / a) * ↑l ^ 2)) * Complex.exp (↑(-2 * π * b / a * ↑l) * Complex.I) - g.i • ∑ l, ↑(rexp (-(π / a) * ↑↑↑l ^ 2)) * Complex.exp (↑(-2 * π * b / a * ↑↑↑l) * Complex.I)‖
  refine (congrArg norm (congrArg₂ _ ?_ (by simp))).le
  --> ⊢ ↑(h * ∑' (l : ℤ), g.f (Y - ↑l * h)) = …
  convert congr((h * g.f Y : ℂ) * $e) using 1
  --> ⊢ ↑(h * ∑' (l : ℤ), g.f (Y - ↑l * h)) = ↑h * ↑(g.f Y) * ∑' (n : ℤ), Complex.exp (-↑π * ↑a * ↑n ^ 2 + 2 * ↑π * ↑b * ↑n)
  all_goals
    simp only [i, Complex.real_smul, Ga.f]; push_cast [Complex.ofReal_cpow a0.le, ← tsum_mul_left, mul_assoc, ← Complex.exp_add]
    refine tsum_congr fun n => ?_
  --> n : ℤ
  --> ⊢ ↑h * Complex.exp (-↑g.c * (↑Y - ↑n * ↑h) ^ 2 + ↑g.b * (↑Y - ↑n * ↑h) + ↑g.d) = ↑h * Complex.exp (-↑g.c * ↑Y ^ 2 + ↑g.b * ↑Y + ↑g.d + (-↑π * (↑a * ↑n ^ 2) + 2 * (↑π * (↑b * ↑n))))
  · congr 2; simp [ha, hb]; /-> ⊢ -(↑g.c * (↑Y - ↑n * ↑h) ^ 2) + ↑g.b * (↑Y - ↑n * ↑h) + ↑g.d = -(↑g.c * ↑Y ^ 2) + ↑g.b * ↑Y + ↑g.d + (-(↑π * (↑g.c * ↑h ^ 2 / ↑π * ↑n ^ 2)) + 2 * (↑π * ((2 * ↑g.c * ↑Y - ↑g.b) * ↑h / (2 * ↑π) * ↑n))) -/ field
  --> n : ℤ
  --> ⊢ ↑h * (Complex.exp (-↑g.c * ↑Y ^ 2 + ↑g.b * ↑Y + ↑g.d) * (1 / ↑a ^ (1 / 2) * Complex.exp (↑π * ↑b ^ 2 / ↑a + (-(↑π / ↑a) * ↑n ^ 2 + -2 * (↑π * ↑b) / ↑a * (↑n * Complex.I))))) = ↑h * (Complex.exp (-↑g.c * ↑Y ^ 2 + ↑g.b * ↑Y + ↑g.d) * (1 / ↑a ^ (1 / 2) * Complex.exp (-↑π / ↑a * (↑n + Complex.I * ↑b) ^ 2)))
  · congr 4; /-> ⊢ ↑π * ↑b ^ 2 / ↑a + … = -↑π / ↑a * (↑n + Complex.I * ↑b) ^ 2 -/ linear_combination (π / a * b ^ 2) * Complex.I_sq

structure Grid where
  (h Y β κ L : ℝ) (n : ℕ)
  ok : 0 < h ∧ h ≤ 1 ∧ 1 / 4 ≤ β ∧ 1 ≤ 4 * β * Y * h ∧ 2 * Y ≤ n * h ∧ 1 ≤ L ∧ L ≤ 2 * β * Y ^ 2 ∧ L * h ^ 2 * (2 * κ) ≤ 9.869

def Grid.y (Q : Grid) (l : ℕ) : ℝ := l * Q.h - Q.Y
def Grid.Atom (Q : Grid) (m : ℝ) (g : Ga) : Prop := g.c ≤ Q.κ ∧ ∀ y, g.f y ≤ m * exp (-Q.β * y ^ 2)

lemma Grid.Atom.pos {Q : Grid} {m g} (h : Q.Atom m g) : 0 < m := by simpa using (g.pos 0).trans_le (h.2 0)
lemma Grid.Atom.quad {Q : Grid} {m m' g k} (a : Q.Atom m g) (b : Q.Atom m' k) :
    |Q.h * ∑ l : Fin Q.n, (g * k).f (Q.y l) - (g * k).i| ≤ 16 * exp (-Q.L) * m * m' := by
  have m0 := a.pos
  --> m0 : 0 < m
  have m1 := b.pos
  --> m1 : 0 < m'
  obtain ⟨h0, h1, β0, e1, e2, L1, L2, L3⟩ := Q.ok
  --> h0 : 0 < Q.h;  h1 : Q.h ≤ 1;  β0 : 1 / 4 ≤ Q.β;  e1 : 1 ≤ 4 * Q.β * Q.Y * Q.h
  --> e2 : 2 * Q.Y ≤ ↑Q.n * Q.h;  L1 : 1 ≤ Q.L;  L2 : Q.L ≤ 2 * Q.β * Q.Y ^ 2
  --> L3 : Q.L * Q.h ^ 2 * (2 * Q.κ) ≤ 9.869
  have l (y) : (g * k).f y ≤ m * m' * exp (-(2 * Q.β) * y ^ 2) := by
    have := k.pos y
    --> this : 0 < k.f y
    grw [Ga.mul_f, a.2, b.2, mul_mul_mul_comm, ← exp_add]; gcongr; /-> ⊢ -Q.β * y ^ 2 + -Q.β * y ^ 2 ≤ -(2 * Q.β) * y ^ 2 -/ linarith
  have i := (g * k).int.le (.mul ⟨integrable_exp_neg_mul_sq (by positivity), integral_gaussian _⟩ _) l
  --> i : (g * k).i ≤ m * m' * √(π / (2 * Q.β))
  grw [sqrt_le_iff.2 ⟨three_pos.le, by field_simp; linarith [pi_le_four]⟩] at i
  --> i : (g * k).i ≤ m * m' * 3
  have p := (g * k).rf.poisson Q.Y h0 L1 (by grw [Ga.rf_c, Ga.mul_mul_c, a.1, b.1, ← pi_gt_d4]; /-> ⊢ Q.L * Q.h ^ 2 * (Q.κ + Q.κ) ≤ 3.1415 ^ 2 -/ linarith)
  --> p : |Q.h * ∑' (l : ℤ), (g * k).rf.f (Q.Y - ↑l * Q.h) - (g * k).rf.i| ≤ (g * k).rf.i * (4 * rexp (-Q.L))
  simp only [Ga.rf_f, neg_sub, show ∀ g : Ga, g.rf.i = g.i by simp [Ga.i]] at p
  --> p : |Q.h * ∑' (l : ℤ), (g * k).f (↑l * Q.h - Q.Y) - (g * k).i| ≤ (g * k).i * (4 * rexp (-Q.L))
  have Y0 : 0 < Q.Y := pos_of_mul_pos_right (a := Q.β * Q.h) (by linarith) (by positivity)
  have t := tails (fun l => (g * k).f (l * Q.h - Q.Y)) Q.n (m * m') Q.L (by positivity) fun j => by
    --> j : ℕ
    --> ⊢ ‖(g * k).f (↑(↑j + ↑Q.n) * Q.h - Q.Y)‖ ≤ m * m' * rexp (-Q.L - ↑j) ∧ ‖(g * k).f (↑(-(↑j + 1)) * Q.h - Q.Y)‖ ≤ m * m' * rexp (-Q.L - ↑j)
    have (y : ℝ) (e : Q.Y + j * Q.h ≤ |y|) : ‖(g * k).f y‖ ≤ m * m' * exp (-Q.L - j) := by
      grw [norm_of_nonneg (Ga.pos ..).le, l, neg_mul, ← sq_abs, ← e]; gcongr
      --> ⊢ -(2 * Q.β * (Q.Y + ↑j * Q.h) ^ 2) ≤ -Q.L - ↑j
      linear_combination L2 + (j : ℝ) * e1 + 2 * Q.β * sq_nonneg (j * Q.h)
    push_cast
    --> ⊢ ‖(g * k).f ((↑j + ↑Q.n) * Q.h - Q.Y)‖ ≤ m * m' * rexp (-Q.L - ↑j) ∧ ‖(g * k).f (-(↑j + 1) * Q.h - Q.Y)‖ ≤ m * m' * rexp (-Q.L - ↑j)
    exact ⟨this _ (le_abs.2 (.inl (by linarith))), this _ (le_abs.2 (.inr (by linarith)))⟩
  --> t : ‖∑' (l : ℤ), (g * k).f (↑l * Q.h - Q.Y) - ∑ l, (g * k).f (↑↑↑l * Q.h - Q.Y)‖ ≤ 4 * (m * m') * rexp (-Q.L)
  replace t := mul_le_mul h1 t (norm_nonneg _) one_pos.le
  --> t : Q.h * … ≤ 1 * (4 * (m * m') * rexp (-Q.L))
  rw [← norm_smul_of_nonneg h0.le] at t
  --> t : ‖Q.h • (… - ∑ l, (g * k).f (↑↑↑l * Q.h - Q.Y))‖ ≤ 1 * (4 * (m * m') * rexp (-Q.L))
  simp only [norm_eq_abs, smul_eq_mul, abs_le, Grid.y, Int.cast_natCast] at p t ⊢
  --> p : -((g * k).i * (4 * rexp (-Q.L))) ≤ … ∧ Q.h * ∑' (l : ℤ), (g * k).f (↑l * Q.h - Q.Y) - (g * k).i ≤ (g * k).i * (4 * rexp (-Q.L))
  --> t : -(1 * (4 * (m * m') * rexp (-Q.L))) ≤ Q.h * (… - ∑ x, (g * k).f (↑↑x * Q.h - Q.Y)) ∧ Q.h * (∑' (l : ℤ), (g * k).f (↑l * Q.h - Q.Y) - ∑ x, (g * k).f (↑↑x * Q.h - Q.Y)) ≤ 1 * (4 * (m * m') * rexp (-Q.L))
  --> ⊢ -(16 * rexp (-Q.L) * m * m') ≤ Q.h * ∑ l, (g * k).f (↑↑l * Q.h - Q.Y) - (g * k).i ∧ Q.h * ∑ l, (g * k).f (↑↑l * Q.h - Q.Y) - (g * k).i ≤ 16 * rexp (-Q.L) * m * m'
  constructor <;> linarith [mul_le_mul_of_nonneg_right i (exp_nonneg (-Q.L))]

def hm (c t : ℝ) (n : ℕ) : ℝ := ∫ g in Ioi 0, g ^ n * exp (-c * g ^ 2 - t * g)

variable {c : ℝ} (c0 : 0 < c) (t : ℝ)
include c0
lemma hm_int (n) : Int (volume.restrict (Ioi 0)) (fun g => g ^ n * exp (-c * g ^ 2 - t * g)) (hm c t n) := by
  refine ⟨((Ga.integrable ⟨c, 1 - t, 0, c0⟩).const_mul n.factorial).restrict.mono' (by fun_prop)
    (ae_restrict_of_forall_mem measurableSet_Ioi fun g (h : 0 < g) => ?_), rfl⟩
  --> g : ℝ;  h : 0 < g
  --> ⊢ ‖g ^ n * rexp (-c * g ^ 2 - t * g)‖ ≤ ↑n.factorial * { c := c, b := 1 - t, d := 0, p := c0 }.f g
  grw [norm_of_nonneg (by positivity), (div_le_iff₀' (by positivity)).1 (pow_div_factorial_le_exp g h.le n), mul_assoc, ← exp_add, Ga.f]
  --> ⊢ ↑n.factorial * rexp (g + (-c * g ^ 2 - t * g)) ≤ ↑n.factorial * rexp (-….c * g ^ 2 + { c := c, b := 1 - t, d := 0, p := c0 }.b * g + { c := c, b := 1 - t, d := 0, p := c0 }.d)
  gcongr _ * exp ?_; /-> ⊢ g + (-c * g ^ 2 - t * g) ≤ … + … -/ linarith

lemma hm_pos (n) : 0 < hm c t n :=
  (setIntegral_pos_iff_support_of_nonneg_ae (ae_restrict_of_forall_mem measurableSet_Ioi fun g (h : 0 < g) => by
    --> ⊢ 0 g ≤ g ^ n * rexp (-c * g ^ 2 - t * g)
    simp; positivity) (hm_int c0 t n).1).2 <| by
    --> ⊢ 0 < volume ((Function.support fun g => g ^ n * rexp (-c * g ^ 2 - t * g)) ∩ Ioi 0)
    rw [inter_eq_right.2 fun g h => by simp [(mem_Ioi.1 h).ne']]; /-> ⊢ 0 < volume (Ioi 0) -/ simp

lemma hm_rec (n) : 2 * c * hm c t (n + 1) + t * hm c t n = n * hm c t (n - 1) + 0 ^ n := by
  have I := (((hm_int c0 t (n - 1)).mul n).sub ((hm_int c0 t n).mul t)).sub ((hm_int c0 t (n + 1)).mul (2 * c))
  --> I : Int (volume.restrict (Ioi 0)) (fun x => ↑n * (x ^ (n - 1) * rexp (-c * x ^ 2 - t * x)) - t * (x ^ n * rexp (-c * x ^ 2 - t * x)) - 2 * c * (x ^ (n + 1) * rexp (-c * x ^ 2 - t * x))) (↑n * hm c t (n - 1) - t * hm c t n - 2 * c * hm c t (n + 1))
  have D (g : ℝ) := (hasDerivAt_pow n g).fun_mul (((hasDerivAt_pow 2 g).const_mul (-c)).fun_sub ((hasDerivAt_id' g).const_mul t)).exp
  --> D : ∀ (g : ℝ), HasDerivAt (fun i => i ^ n * rexp (-c * i ^ 2 - t * i)) (↑n * g ^ (n - 1) * rexp (-c * g ^ 2 - t * g) + g ^ n * (rexp (-c * g ^ 2 - t * g) * (-c * (↑2 * g ^ (2 - 1)) - t * 1))) g
  have A {f f' : ℝ → ℝ} {a b} (D : ∀ g, HasDerivAt f (f' g) g) (i : Int (volume.restrict (Ioi 0)) f b) (j : Int (volume.restrict (Ioi 0)) f' a) : a = 0 - f 0 :=
    j.2 ▸ integral_Ioi_of_hasDerivAt_of_tendsto' (fun g _ => D g) j.1 (tendsto_zero_of_hasDerivAt_of_integrableOn_Ioi (fun g _ => D g) j.1 i.1)
  have := A D (hm_int c0 t n) (I.congr (fun g => by push_cast; ring) rfl)
  --> this : ↑n * hm c t (n - 1) - t * hm c t n - 2 * c * hm c t (n + 1) = 0 - 0 ^ n * rexp (-c * 0 ^ 2 - t * 0)
  simp at this; /-> this : ↑n * hm c t (n - 1) - t * hm c t n - 2 * c * hm c t (n + 1) = -0 ^ n -/ linarith

lemma hm_zero : hm c t 0 = √(π / c) / 2 * exp (t ^ 2 / (4 * c)) * (1 - 2 / √π * ∫ x in (0 : ℝ)..t / (2 * √c), exp (-x ^ 2)) := by
  obtain ⟨r, r0, rfl⟩ : ∃ r, 0 < r ∧ r ^ 2 = c := ⟨√c, by positivity, sq_sqrt c0.le⟩
  have i : Integrable fun x : ℝ => exp (-x ^ 2) := by simpa using integrable_exp_neg_mul_sq one_pos
  have a := integral_gaussian_Ioi 1
  --> a : ∫ (x : ℝ) in Ioi 0, rexp (-1 * x ^ 2) = √(π / 1) / 2
  have b := integral_comp_mul_left_Ioi (fun x => exp (-(x + t / (2 * r)) ^ 2)) 0 r0
  --> b : ∫ (x : ℝ) in Ioi 0, rexp (-(r * x + t / (2 * r)) ^ 2) = r⁻¹ • ∫ (x : ℝ) in Ioi (r * 0), rexp (-(x + t / (2 * r)) ^ 2)
  have d := (measurePreserving_add_right volume (t / (2 * r))).setIntegral_preimage_emb (measurableEmbedding_addRight _)
    (fun x => exp (-x ^ 2)) (Ioi (t / (2 * r)))
  --> d : ∫ (x : ℝ) in (fun x => x + t / (2 * r)) ⁻¹' Ioi (t / (2 * r)), rexp (-(x + t / (2 * r)) ^ 2) = ∫ (y : ℝ) in Ioi (t / (2 * r)), rexp (-y ^ 2)
  have e : hm (r ^ 2) t 0 = exp (t ^ 2 / (4 * r ^ 2)) * ∫ x in Ioi 0, exp (-(r * x + t / (2 * r)) ^ 2) := by
    simp only [hm, ← integral_const_mul, ← exp_add, pow_zero, one_mul]; congr! 3; /-> ⊢ -r ^ 2 * x✝ ^ 2 - t * x✝ = t ^ 2 / (4 * r ^ 2) + -(r * x✝ + t / (2 * r)) ^ 2 -/ field
  simp at a b d
  --> a : ∫ (x : ℝ) in Ioi 0, rexp (-x ^ 2) = √π / 2
  --> b : … = r⁻¹ * ∫ (x : ℝ) in Ioi 0, rexp (-(x + t / (2 * r)) ^ 2)
  --> d : ∫ (x : ℝ) in Ioi 0, rexp (-(x + t / (2 * r)) ^ 2) = ∫ (y : ℝ) in Ioi (t / (2 * r)), rexp (-y ^ 2)
  rw [← intervalIntegral.integral_Ioi_sub_Ioi' i.restrict i.restrict, e, b, d, a, sqrt_div pi_pos.le, sqrt_sq r0.le]
  --> ⊢ rexp (t ^ 2 / (4 * r ^ 2)) * (r⁻¹ * ∫ (y : ℝ) in Ioi (t / (2 * r)), rexp (-y ^ 2)) = √π / r / 2 * rexp (t ^ 2 / (4 * r ^ 2)) * (1 - 2 / √π * (√π / 2 - ∫ (x : ℝ) in Ioi (t / (2 * r)), rexp (-x ^ 2) ∂volume))
  generalize ∫ x in Ioi (t / (2 * r)), exp (-x ^ 2) = u
  --> u : ℝ
  --> ⊢ rexp (t ^ 2 / (4 * r ^ 2)) * (r⁻¹ * u) = √π / r / 2 * rexp (t ^ 2 / (4 * r ^ 2)) * (1 - 2 / √π * (√π / 2 - u))
  field

variable {t} (t0 : 0 < t)
include t0
lemma hm_ratio (n) : hm c t (n + 1) / hm c t n = (n + 1) / (t + 2 * c * (hm c t (n + 1 + 1) / hm c t (n + 1))) := by
  have := hm_pos c0 t n; have := hm_pos c0 t (n + 1); have := hm_pos c0 t (n + 1 + 1)
  --> this✝¹ : 0 < hm c t n;  this✝ : 0 < hm c t (n + 1);  this : 0 < hm c t (n + 1 + 1)
  have e := hm_rec c0 t (n + 1)
  --> e : 2 * c * hm c t (n + 1 + 1) + t * hm c t (n + 1) = ↑(n + 1) * hm c t (n + 1 - 1) + 0 ^ (n + 1)
  simp at e; field_simp; /-> e : 2 * c * hm c t (n + 1 + 1) + t * hm c t (n + 1) = (↑n + 1) * hm c t n  ⊢ hm c t (n + 1) * t + 2 * c * hm c t (n + 1 + 1) = hm c t n * (↑n + 1) -/ linarith

lemma hm_lower {f : ℕ → ℕ → ℝ} (h : ∀ n k, f n k = if k = 0 then 0 else (n + 1) / (t + 2 * c * ((n + 2) / (t + 2 * c * f (n + 2) (k - 1)))))
    (k n) : 0 ≤ f n k ∧ f n k ≤ hm c t (n + 1) / hm c t n := by
  induction k generalizing n with
  --> ⊢ 0 ≤ f n 0 ∧ f n 0 ≤ hm c t (n + 1) / hm c t n
  | zero => simp [h n, (div_pos (hm_pos c0 t _) (hm_pos c0 t _)).le]
  | succ k ih =>
    --> ih : ∀ (n : ℕ), 0 ≤ f n k ∧ f n k ≤ hm c t (n + 1) / hm c t n
    --> ⊢ 0 ≤ f n (k + 1) ∧ f n (k + 1) ≤ hm c t (n + 1) / hm c t n
    obtain ⟨a, b⟩ := ih (n + 2)
    --> a : 0 ≤ f (n + 2) k;  b : f (n + 2) k ≤ hm c t (n + 2 + 1) / hm c t (n + 2)
    have := a.trans b
    --> this : 0 ≤ hm c t (n + 2 + 1) / hm c t (n + 2)
    rw [h, if_neg (by simp), hm_ratio c0 t0, hm_ratio c0 t0, Nat.add_sub_cancel]
    --> ⊢ 0 ≤ (↑n + 1) / (t + 2 * c * ((↑n + 2) / (t + 2 * c * f (n + 2) k))) ∧ (↑n + 1) / (t + 2 * c * ((↑n + 2) / (t + 2 * c * f (n + 2) k))) ≤ (↑n + 1) / (t + 2 * c * ((↑(n + 1) + 1) / (t + 2 * c * (hm c t (n + 1 + 1 + 1) / hm c t (n + 1 + 1)))))
    exact ⟨by positivity, by gcongr _ / (t + _ * (?_ / (t + _ * ?_))); push_cast; /-> ⊢ ↑n + 1 + 1 ≤ ↑n + 2 -/ linarith⟩

lemma hm_frac {a b : ℝ} (h : 0 ≤ a ∧ a ≤ hm c t 1 / hm c t 0) (k : 0 ≤ b ∧ b ≤ hm c t 2 / hm c t 1) :
    1 / (t + 2 * c * (1 / (t + 2 * c * b))) ≤ hm c t 0 ∧ hm c t 0 ≤ 1 / (t + 2 * c * a) := by
  have := hm_pos c0 t 0; have := hm_pos c0 t 1
  --> this✝ : 0 < hm c t 0;  this : 0 < hm c t 1
  obtain ⟨⟨_, _⟩, _, _⟩ := And.intro h k
  --> left✝¹ : 0 ≤ a;  right✝¹ : a ≤ hm c t 1 / hm c t 0;  left✝ : 0 ≤ b;  right✝ : b ≤ hm c t 2 / hm c t 1
  have e := hm_rec c0 t 0
  --> e : 2 * c * hm c t (0 + 1) + t * hm c t 0 = ↑0 * hm c t (0 - 1) + 0 ^ 0
  rw [show hm c t 0 = 1 / (t + 2 * c * (hm c t 1 / hm c t 0)) by simp at e; field_simp; /-> e : 2 * c * hm c t 1 + t * hm c t 0 = 1  ⊢ hm c t 0 * t + 2 * c * hm c t 1 = 1 -/ linarith]
  --> ⊢ … ≤ 1 / (t + 2 * c * (hm c t 1 / hm c t 0)) ∧ 1 / (t + 2 * c * (hm c t 1 / hm c t 0)) ≤ 1 / (t + 2 * c * a)
  exact ⟨by rw [hm_ratio c0 t0]; have := hm_pos c0 t 2; gcongr; simp, by gcongr⟩

end W
end
end

section -- W.Fun

/-! Matrix-valued functions of one variable and the transfer operator. -/
open MeasureTheory Real Set Matrix
open scoped RealInnerProductSpace
noncomputable section
namespace W
variable {N : ℕ}

abbrev Mat (N : ℕ) := Matrix (Fin N) (Fin N) ℝ
instance : NormedRing (Mat N) := frobeniusNormedRing
lemma mat_norm (M : Mat N) : ‖M‖ ^ 2 = (Mᵀ * M).trace := by
  rw [frobenius_norm_def, ← sqrt_eq_rpow, sq_sqrt (by positivity), Finset.sum_comm]; /-> ⊢ ∑ y, ∑ x, ‖M x y‖ ^ 2 = (Mᵀ * M).trace -/ simp [trace, mul_apply, sq]
instance : InnerProductSpace ℝ (Mat N) where
  toModule := inferInstance
  norm_smul_le := frobeniusNormedSpace.norm_smul_le
  inner M K := (Mᵀ * K).trace
  norm_sq_eq_re_inner := mat_norm
  conj_inner_symm M K := by simp [← trace_transpose (Kᵀ * M)]
  add_left := by simp [add_mul]
  smul_left := by simp
lemma mat_inner (M K : Mat N) : ⟪M, K⟫ = (Mᵀ * K).trace := rfl
@[simp] lemma norm_tr (M : Mat N) : ‖Mᵀ‖ = ‖M‖ := frobenius_norm_transpose M
lemma tr_le (M K : Mat N) : |(M * K).trace| ≤ ‖M‖ * ‖K‖ := norm_tr M ▸ abs_real_inner_le_norm Mᵀ K

section
variable {α β : Type} [MeasurableSpace α] [MeasurableSpace β] {f g : α → Mat N}
@[fun_prop] structure Bm (f : α → Mat N) : Prop where at' : ∀ i j, Bd (f · i j)
@[fun_prop] lemma Bm.const (M : Mat N) : Bm fun _ : α => M := ⟨fun _ _ => .const _⟩
@[fun_prop] lemma Bm.comp {u : β → α} (h : Bm f) (k : Measurable u) : Bm fun x => f (u x) := ⟨fun i j => (h.1 i j).comp k⟩
@[fun_prop] lemma Bm.add (h : Bm f) (k : Bm g) : Bm fun x => f x + g x := ⟨fun i j => (h.1 i j).add (k.1 i j)⟩
@[fun_prop] lemma Bm.sub (h : Bm f) (k : Bm g) : Bm fun x => f x - g x := ⟨fun i j => (h.1 i j).sub (k.1 i j)⟩
@[fun_prop] lemma Bm.mul (h : Bm f) (k : Bm g) : Bm fun x => f x * g x := ⟨fun i j => .sum .univ fun l => (h.1 i l).mul (k.1 l j)⟩
@[fun_prop] lemma Bm.smul {c : α → ℝ} (h : Bd c) (k : Bm g) : Bm fun x => c x • g x := ⟨fun i j => h.mul (k.1 i j)⟩
@[fun_prop] lemma Bm.tr (h : Bm f) : Bm fun x => (f x)ᵀ := ⟨fun i j => h.1 j i⟩
@[fun_prop] lemma Bm.sum {ι : Type} {f : ι → α → Mat N} (s : Finset ι) (h : ∀ i, Bm (f i)) : Bm fun x => ∑ i ∈ s, f i x :=
  ⟨fun i j => by simpa only [Matrix.sum_apply] using Bd.sum s fun l => (h l).1 i j⟩
@[fun_prop] lemma Bm.trace (h : Bm f) : Bd fun x => (f x).trace := .sum .univ fun i => h.1 i i
@[fun_prop] lemma Bm.inner (h : Bm f) (k : Bm g) : Bd fun x => ⟪f x, g x⟫ := (h.tr.mul k).trace
@[fun_prop] lemma Bm.norm (h : Bm f) : Bd fun x => ‖f x‖ := by
  obtain ⟨m, C, k⟩ := h.inner h
  --> m : Measurable fun x => ⟪f x, f x⟫;  C : ℝ;  k : ∀ (x : α), |(fun x => ⟪f x, f x⟫) x| ≤ C
  exact ⟨by simpa using m.sqrt, √C, fun x => abs_le_sqrt (by simpa using k x)⟩
lemma Int.mat {μ : Measure α} {K : Mat N} (h : ∀ i j, Int μ (f · i j) (K i j)) (M : Mat N) :
    Int μ (fun x => (M * f x).trace) (M * K).trace := .sum .univ fun i => .sum .univ fun j => (h j i).mul _
end

def nice (N) : Submodule ℝ (ℝ → Mat N) where
  carrier := {f | Bm f ∧ ∀ i j, Integrable (f · i j) volume}
  zero_mem' := ⟨.const _, by simp⟩
  add_mem' h k := ⟨h.1.add k.1, fun i j => (h.2 i j).add (k.2 i j)⟩
  smul_mem' c _ h := ⟨.smul (.const c) h.1, fun i j => (h.2 i j).const_mul c⟩
def Fn (N : ℕ) : Type := nice N
instance : AddCommGroup (Fn N) := inferInstanceAs (AddCommGroup (nice N))
instance : Module ℝ (Fn N) := inferInstanceAs (Module ℝ (nice N))
def Fn.f (X : Fn N) : ℝ → Mat N := X.1

variable (X Y : Fn N) (y : ℝ) (M K : Mat N) (g k : Ga)
@[ext (iff := false)] lemma Fn.ext {X Y : Fn N} (h : ∀ y, X.f y = Y.f y) : X = Y := Subtype.ext (funext h)
@[simp] lemma Fn.add_f : (X + Y).f y = X.f y + Y.f y := rfl
@[simp] lemma Fn.sub_f : (X - Y).f y = X.f y - Y.f y := rfl
@[simp] lemma Fn.zero_f : (0 : Fn N).f y = 0 := rfl
@[simp] lemma Fn.smul_f (c : ℝ) : (c • X).f y = c • X.f y := rfl
@[simp] lemma Fn.sum_f {ι : Type} (X : ι → Fn N) (s : Finset ι) : (∑ i ∈ s, X i).f y = ∑ i ∈ s, (X i).f y :=
  map_sum (AddMonoidHom.mk' (Fn.f · y) fun _ _ => rfl) _ _
@[fun_prop] lemma Fn.bm : Bm X.f := X.2.1
lemma Fn.int' : Integrable fun y => ⟪X.f y, Y.f y⟫ :=
  int_sum .univ fun i => int_sum .univ fun j => (Y.bm.1 j i).int_mul (X.2.2 j i)

@[reducible] def Fn.core : PreInnerProductSpace.Core ℝ (Fn N) where
  inner X Y := ∫ y, ⟪X.f y, Y.f y⟫
  conj_inner_symm X Y := by simp [real_inner_comm]
  re_inner_nonneg X := integral_nonneg fun _ => real_inner_self_nonneg
  add_left X Y Z := by simp [inner_add_left, integral_add, Fn.int']
  smul_left X Y c := by simp [inner_smul_left, integral_const_mul]
instance : SeminormedAddCommGroup (Fn N) := InnerProductSpace.Core.toSeminormedAddCommGroup (c := Fn.core)
instance : InnerProductSpace ℝ (Fn N) := { InnerProductSpace.ofCore Fn.core with toModule := inferInstance }
lemma Fn.int : Int volume (fun y => ⟪X.f y, Y.f y⟫) ⟪X, Y⟫ := ⟨X.int' Y, rfl⟩
lemma Fn.sq : Int volume (‖X.f ·‖ ^ 2) (‖X‖ ^ 2) := by simpa using X.int X
lemma Fn.le {X Y : Fn N} {c : ℝ} (c0 : 0 ≤ c) (h : ∀ y, ‖X.f y‖ ≤ c * ‖Y.f y‖) : ‖X‖ ≤ c * ‖Y‖ :=
  le_of_sq_le_sq (by rw [mul_pow]; exact X.sq.le (Y.sq.mul _) fun y => by grw [h, mul_pow]) (by positivity)

def Ga.t (g : Ga) : Mat N →ₗ[ℝ] Fn N where
  toFun M := ⟨(g.f · • M), by fun_prop, fun _ _ => g.int.1.mul_const _⟩
  map_add' _ _ := Fn.ext fun _ => smul_add ..
  map_smul' _ _ := Fn.ext fun _ => smul_comm ..
def lm : Fn N →ₗ[ℝ] Fn N where
  toFun X := ⟨(M * X.f · * K), by fun_prop, fun _ _ => int_sum .univ fun j => (int_sum .univ fun i => (X.2.2 i j).const_mul _).mul_const _⟩
  map_add' X Y := Fn.ext fun y => show M * (X.f y + Y.f y) * K = _ + _ by simp [mul_add, add_mul]
  map_smul' c X := Fn.ext fun y => show M * (c • X.f y) * K = c • _ by simp
def rf : Fn N →ₗ[ℝ] Fn N where
  toFun X := ⟨fun y => (X.f (-y))ᵀ, by fun_prop, fun i j => (X.2.2 j i).comp_neg⟩
  map_add' _ _ := rfl
  map_smul' _ _ := rfl
@[simp] lemma Ga.t_f : (g.t M).f y = g.f y • M := rfl
@[simp] lemma lm_f : (lm M K X).f y = M * X.f y * K := rfl
@[simp] lemma rf_f : (rf X).f y = (X.f (-y))ᵀ := rfl
@[simp] lemma lm_one : lm 1 1 X = X := by ext1; /-> y✝ : ℝ  ⊢ ((lm 1 1) X).f y✝ = X.f y✝ -/ simp
@[simp] lemma lm_zero : lm 0 M X = 0 ∧ lm M 0 X = 0 := by constructor <;> ext1 <;> simp
@[simp] lemma lm_lm (M' K') : lm M K (lm M' K' X) = lm (M * M') (K' * K) X := by ext1; /-> y✝ : ℝ  ⊢ ((lm M K) ((lm M' K') X)).f y✝ = ((lm (M * M') (K' * K)) X).f y✝ -/ simp [mul_assoc]
@[simp] lemma lm_t (Z) : lm M K (g.t Z) = g.t (M * Z * K) := by ext1; /-> y✝ : ℝ  ⊢ ((lm M K) (g.t Z)).f y✝ = (g.t (M * Z * K)).f y✝ -/ simp
@[simp] lemma rf_t : rf (g.t M) = g.rf.t Mᵀ := by ext1; /-> y✝ : ℝ  ⊢ (rf (g.t M)).f y✝ = (g.rf.t Mᵀ).f y✝ -/ simp
@[simp] lemma inner_t : ⟪g.t M, k.t K⟫ = (g * k).i * ⟪M, K⟫ :=
  (((g * k).int.mul ⟪M, K⟫).congr fun y => by simp [inner_smul_left, inner_smul_right]; ring).2
@[simp] lemma norm_rf : ‖rf X‖ = ‖X‖ := by
  have := (X.sq.mp (Measure.measurePreserving_neg _)).2
  --> this : ∫ (x : ℝ), (fun x => ‖X.f (-x)‖ ^ 2) x = ‖X‖ ^ 2
  simpa [this, eq_comm] using (rf X).sq.2

lemma Fn.pair : Int volume (fun y => (X.f (-y) * Y.f y).trace) ⟪rf X, Y⟫ := (rf X).int Y
lemma pair_comm : ⟪rf X, Y⟫ = ⟪rf Y, X⟫ :=
  (X.pair Y).2 ▸ (((Y.pair X).mp (Measure.measurePreserving_neg _)).congr fun y => by simp [trace_mul_comm (Y.f y)]).2
lemma pair_lm : ⟪rf X, lm M K Y⟫ = ⟪rf (lm K M X), Y⟫ :=
  (X.pair _).2 ▸ (((lm K M X).pair Y).congr fun y => by simp [mul_assoc, trace_mul_comm K]).2
lemma pair_le : |⟪rf X, Y⟫| ≤ ‖X‖ * ‖Y‖ := norm_rf X ▸ abs_real_inner_le_norm _ _

@[simps] def ga : Ga := ⟨1 / 2, 193 / 320, 0, by simp⟩
variable (A : ℝ → Mat N) [hA : Fact (Bm A)]

lemma tr_int (i j) : Integrable (fun z => ga.rf.f z * (A (z - y + 9 / 5) * X.f z * A (z - y + 9 / 5)) i j) :=
  have := hA.1
  (Bm.at' (by fun_prop) i j).int_mul ga.rf.int.1
lemma tr_bd (i j) : Bd fun y => ∫ z, ga.rf.f z * (A (z - y + 9 / 5) * X.f z * A (z - y + 9 / 5)) i j := by
  have := hA.1
  --> this : Bm A
  obtain ⟨m, C, h⟩ := Bm.at' (f := fun p : ℝ × ℝ => A (p.2 - p.1 + 9 / 5) * X.f p.2 * A (p.2 - p.1 + 9 / 5)) (by fun_prop) i j
  --> m : Measurable fun x => (A (x.2 - x.1 + 9 / 5) * X.f x.2 * A (x.2 - x.1 + 9 / 5)) i j;  C : ℝ
  --> h : ∀ (x : ℝ × ℝ), |(fun x => (A (x.2 - x.1 + 9 / 5) * X.f x.2 * A (x.2 - x.1 + 9 / 5)) i j) x| ≤ C
  exact ⟨((ga.rf.meas.comp measurable_snd).mul m).stronglyMeasurable.integral_prod_right'.measurable, _, fun y =>
    (Int.of _ _ (tr_int X y A i j)).abs_le (ga.rf.int.mul C) fun z => by grw [abs_mul, h (y, z), abs_of_pos (Ga.pos ..), mul_comm]⟩

def Tr' : Fn N := ⟨fun y => .of fun i j => ga.f y * ∫ z, ga.rf.f z * (A (z - y + 9 / 5) * X.f z * A (z - y + 9 / 5)) i j,
  ⟨fun i j => ga.bd.mul (tr_bd X A i j)⟩, fun i j => (tr_bd X A i j).int_mul ga.int.1⟩
lemma Tr'_f (i j) : (Tr' X A).f y i j = ga.f y * ∫ z, ga.rf.f z * (A (z - y + 9 / 5) * X.f z * A (z - y + 9 / 5)) i j := rfl
def Tr : Fn N →ₗ[ℝ] Fn N where
  toFun X := Tr' X A
  map_add' X Y := by
    --> ⊢ Tr' (X + Y) A = Tr' X A + Tr' Y A
    ext; simp only [Fn.add_f, Matrix.add_apply, Tr'_f]
    --> i✝ j✝ : Fin N
    --> ⊢ ga.f y✝ * ∫ (z : ℝ), ga.rf.f z * (A (z - y✝ + 9 / 5) * (X.f z + Y.f z) * A (z - y✝ + 9 / 5)) i✝ j✝ = (ga.f y✝ * ∫ (z : ℝ), ga.rf.f z * (A (z - y✝ + 9 / 5) * X.f z * A (z - y✝ + 9 / 5)) i✝ j✝) + ga.f y✝ * ∫ (z : ℝ), ga.rf.f z * (A (z - y✝ + 9 / 5) * Y.f z * A (z - y✝ + 9 / 5)) i✝ j✝
    rw [← mul_add, ← integral_add (tr_int ..) (tr_int ..)]; /-> ⊢ … = ga.f y✝ * ∫ (a : ℝ), ga.rf.f a * (A (a - y✝ + 9 / 5) * X.f a * A (a - y✝ + 9 / 5)) i✝ j✝ + ga.rf.f a * (A (a - y✝ + 9 / 5) * Y.f a * A (a - y✝ + 9 / 5)) i✝ j✝ -/ simp [mul_add, add_mul]
  map_smul' c X := by ext; /-> i✝ j✝ : Fin N  ⊢ (Tr' (c • X) A).f y✝ i✝ j✝ = ((RingHom.id ℝ) c • Tr' X A).f y✝ i✝ j✝ -/ simp [Tr'_f, mul_left_comm _ c, integral_const_mul]

lemma Tr_at : Int volume (fun z => ga.f y * ga.rf.f z * ⟪M, A (z - y + 9 / 5) * X.f z * A (z - y + 9 / 5)⟫) ⟪M, (Tr A X).f y⟫ :=
  (Int.mat (f := fun z => ga.f y • ga.rf.f z • (A (z - y + 9 / 5) * X.f z * A (z - y + 9 / 5)))
    (fun i j => (Int.of _ _ (tr_int X y A i j)).mul _) Mᵀ).congr (by simp [mat_inner, mul_assoc]) rfl
lemma Tr_int : Int (volume.prod volume) (fun p : ℝ × ℝ => ga.f p.1 * ga.rf.f p.2 *
    ⟪Y.f p.1, A (p.2 - p.1 + 9 / 5) * X.f p.2 * A (p.2 - p.1 + 9 / 5)⟫) ⟪Y, Tr A X⟫ :=
  have := hA.1
  ((Y.int _).fub (fun y => Tr_at X y (Y.f y) A) (Bd.int_mul (by fun_prop) (ga.int.both ga.rf.int).1) :)
lemma pair_Tr : ⟪rf X, Tr A Y⟫ = ⟪rf (Tr A X), Y⟫ := by
  have n := Measure.measurePreserving_neg (volume : Measure ℝ)
  --> n : MeasurePreserving Neg.neg volume volume
  rw [pair_comm _ Y, ← (Tr_int ..).2, ← ((Tr_int X ..).swap.mp (n.prod n)).2]
  congr! 2 with p
  --> p : ℝ × ℝ  ⊢ (long)
  simp [mat_inner, neg_add_eq_sub, mul_comm (ga.f p.1), ← mul_assoc]
  --> ⊢ (X.f (-p.1) * A (p.2 - p.1 + 9 / 5) * Y.f p.2 * A (p.2 - p.1 + 9 / 5)).trace = (Y.f p.2 * A (p.2 - p.1 + 9 / 5) * X.f (-p.1) * A (p.2 - p.1 + 9 / 5)).trace ∨ ga.f (-p.2) = 0 ∨ ga.f p.1 = 0
  rw [mul_assoc, trace_mul_comm]; /-> ⊢ (Y.f p.2 * A (p.2 - p.1 + 9 / 5) * (X.f (-p.1) * A (p.2 - p.1 + 9 / 5))).trace = … ∨ ga.f (-p.2) = 0 ∨ ga.f p.1 = 0 -/ simp [mul_assoc]

def path (A : ℝ → Mat N) (K : Mat N) : ∀ n, V (n + 1) → Mat N
  | 0, _ => K
  | n + 1, x => A (gap 0 x) * path A K n (Fin.tail x) * A (gap 0 x)
@[fun_prop] lemma path_bm (n) : Bm (path A K n) := by
  have := hA.1
  --> this : Bm A
  induction n <;> simp only [path, gap, Fin.tail_def] <;> fun_prop

lemma Int.cons2 {n} {F : V (n + 1) → ℝ} {f a} (h : Int volume f a) (b : Bd F)
    (k : ∀ z, Int volume (fun x => ga.f z * ga.f (-z) * exp (-sq2 x) * F (Fin.cons z x)) (f z)) :
    Int volume (fun x => exp (-sq2 x) * F x) a := by
  have i := Int.cons.1 (.of _ _ (b.int_mul (int_exp one_pos)))
  --> i : Int (volume.prod volume) (fun z => rexp (-1 * sq2 (Fin.cons z.1 z.2)) * F (Fin.cons z.1 z.2)) (∫ (x : V (n + 1)), rexp (-1 * sq2 x) * F x)
  refine Int.cons.2 (h.fub (F := fun z x => exp (-sq2 (Fin.cons z x : V _)) * F (Fin.cons z x))
    (fun z => (k z).congr fun x => ?_) (by simpa using i.1))
  --> z : ℝ;  x : Fin n → ℝ
  --> ⊢ ga.f z * ga.f (-z) * rexp (-sq2 x) * F (Fin.cons z x) = rexp (-sq2 (Fin.cons z x)) * F (Fin.cons z x)
  simp [Ga.f, ← exp_add, sq2, Fin.sum_univ_succ]; left; /-> ⊢ -(2⁻¹ * z ^ 2) + 193 / 320 * z + (-(2⁻¹ * z ^ 2) + -(193 / 320 * z)) + -∑ i, x i ^ 2 = -∑ i, x i ^ 2 + -z ^ 2 -/ ring

lemma path_at (n) : Int volume (fun x => exp (-sq2 x) * (ga.f y * (M * path A K n (Fin.cons y x)).trace))
    (M * ((Tr A)^[n] (ga.t K)).f y).trace := by
  induction n generalizing y M with
  --> ⊢ Int volume (fun x => rexp (-sq2 x) * (ga.f y * (M * path A K 0 (Fin.cons y x)).trace)) (M * ((⇑(Tr A))^[0] (ga.t K)).f y).trace
  | zero => simp [Int, Measure.volume_pi_eq_dirac (0 : V 0), path, sq2]
  | succ n ih =>
    --> ih : ∀ (y : ℝ) (M : Mat N), Int volume (fun x => rexp (-sq2 x) * (ga.f y * (M * path A K n (Fin.cons y x)).trace)) (M * ((⇑(Tr A))^[n] (ga.t K)).f y).trace
    --> ⊢ Int volume (fun x => rexp (-sq2 x) * (ga.f y * (M * path A K (n + 1) (Fin.cons y x)).trace)) (M * ((⇑(Tr A))^[n + 1] (ga.t K)).f y).trace
    rw [Function.iterate_succ_apply']
    --> ⊢ Int volume … (M * ((Tr A) ((⇑(Tr A))^[n] (ga.t K))).f y).trace
    refine (Tr_at _ y Mᵀ A).cons2 (Bd.comp (f := fun x => ga.f y * (M * path A K _ x).trace) (by fun_prop)
      (mp_cons.1.comp measurable_prodMk_left)) fun z => ((ih z (A (z - y + 9 / 5) * M * A (z - y + 9 / 5))).mul (ga.f y * ga.f (-z))).congr (fun x => ?_) ?_
    --> z : ℝ;  x : Fin n → ℝ
    --> ⊢ ga.f y * ga.f (-z) * (rexp (-sq2 x) * (ga.f z * (A (z - y + 9 / 5) * M * A (z - y + 9 / 5) * path A K n (Fin.cons z x)).trace)) = ga.f z * ga.f (-z) * rexp (-sq2 x) * (ga.f y * (M * path A K (n + 1) (Fin.cons y (Fin.cons z x))).trace)
    all_goals simp [path, gap, mat_inner, mul_assoc, trace_mul_comm (A _)]
    --> ⊢ ga.f y * (ga.f (-z) * (rexp (-sq2 x) * (ga.f z * (M * (A (z - y + 9 / 5) * (path A K n (Fin.cons z x) * A (z - y + 9 / 5)))).trace))) = ga.f z * (ga.f (-z) * (rexp (-sq2 x) * (ga.f y * (M * (A (z - y + 9 / 5) * (path A K n (Fin.cons z x) * A (z - y + 9 / 5)))).trace)))
    ring

lemma path_int (n) : Int volume (fun x => exp (-sq2 x) * (M * path A K n x).trace) ⟪rf (ga.t M), (Tr A)^[n] (ga.t K)⟫ :=
  (Fn.pair ..).cons2 (by fun_prop) fun z => ((path_at z M K A n).mul (ga.f (-z))).congr (e' := by simp)

def Grid.err (Q : Grid) (Y X : Fn N) : ℝ := Q.h * ∑ l : Fin Q.n, ⟪Y.f (Q.y l), X.f (Q.y l)⟫ - ⟪Y, X⟫
/-- `X` behaves like a mixture of atoms with total mass `m`. -/
def Grid.Mix (Q : Grid) (m : ℝ) (X : Fn N) : Prop := 0 ≤ m ∧
  ∀ Y c, 0 ≤ c → (∀ m g M, Q.Atom m g → |Q.err Y (g.t M)| ≤ c * (m * ‖M‖)) → |Q.err Y X| ≤ c * m

namespace Grid
variable {Q : Grid} {m m' : ℝ} {X Y g}
lemma Atom.mix (h : Q.Atom m g) : Q.Mix (m * ‖M‖) (g.t M) := ⟨by have := h.pos; positivity, fun _ _ _ k => k _ _ _ h⟩
lemma Mix.mono (h : Q.Mix m X) (l : m ≤ m') : Q.Mix m' X := ⟨h.1.trans l, fun Y c c0 k => by grw [h.2 Y c c0 k, l]⟩
lemma Mix.add (h : Q.Mix m X) (k : Q.Mix m' Y) (a : ℝ) : Q.Mix (|a| * m + m') (a • X + Y) :=
  ⟨by have := h.1; have := k.1; positivity, fun Z c c0 l => by
    --> ⊢ |Q.err Z (a • X + Y)| ≤ c * (|a| * m + m')
    grw [show Q.err Z (a • X + Y) = a * Q.err Z X + Q.err Z Y by
      simp [err, inner_add_right, inner_smul_right, Finset.sum_add_distrib, ← Finset.mul_sum]; /-> ⊢ Q.h * (a * ∑ i, ⟪Z.f (Q.y ↑i), X.f (Q.y ↑i)⟫ + ∑ x, ⟪Z.f (Q.y ↑x), Y.f (Q.y ↑x)⟫) - (a * ⟪Z, X⟫ + ⟪Z, Y⟫) = a * (Q.h * ∑ i, ⟪Z.f (Q.y ↑i), X.f (Q.y ↑i)⟫ - ⟪Z, X⟫) + (Q.h * ∑ x, ⟪Z.f (Q.y ↑x), Y.f (Q.y ↑x)⟫ - ⟪Z, Y⟫) -/ ring,
      abs_add_le, abs_mul, h.2 Z c c0 l, k.2 Z c c0 l]
    --> ⊢ |a| * (c * m) + c * m' ≤ c * (|a| * m + m')
    linarith⟩
lemma Mix.sum {ι : Type} {X : ι → Fn N} {m : ι → ℝ} (s : Finset ι) (a : ι → ℝ) (h : ∀ i, Q.Mix (m i) (X i)) :
    Q.Mix (∑ i ∈ s, |a i| * m i) (∑ i ∈ s, a i • X i) := by
  induction s using Finset.cons_induction with
  --> ⊢ Q.Mix (∑ i ∈ ∅, |a i| * m i) (∑ i ∈ ∅, a i • X i)
  | empty => simp [Mix, err]
  --> i : ι;  h✝ : i ∉ s;  ih : Q.Mix (∑ i ∈ s, |a i| * m i) (∑ i ∈ s, a i • X i)
  --> ⊢ Q.Mix (∑ i ∈ Finset.cons i s h✝, |a i| * m i) (∑ i ∈ Finset.cons i s h✝, a i • X i)
  | cons i s _ ih => simpa using (h i).add ih (a i)

lemma Mix.quad (h : Q.Mix m X) (k : Q.Mix m' Y) : |Q.err X Y| ≤ 16 * exp (-Q.L) * m * m' := by
  have := h.1
  --> this : 0 ≤ m
  refine k.2 _ _ (by positivity) fun s g M a => ?_
  --> s : ℝ;  g : Ga;  M : Mat N;  a : Q.Atom s g  ⊢ |Q.err X (g.t M)| ≤ 16 * rexp (-Q.L) * m * (s * ‖M‖)
  have := a.pos
  --> this : 0 < s
  rw [show Q.err X (g.t M) = Q.err (g.t M) X by simp only [err, real_inner_comm]]
  --> ⊢ |Q.err (g.t M) X| ≤ 16 * rexp (-Q.L) * m * (s * ‖M‖)
  refine (h.2 _ (16 * exp (-Q.L) * s * ‖M‖) (by positivity) fun t k K b => ?_).trans_eq (by ring)
  --> t : ℝ;  k : Ga;  K : Mat N;  b : Q.Atom t k
  --> ⊢ |Q.err (g.t M) (k.t K)| ≤ 16 * rexp (-Q.L) * s * ‖M‖ * (t * ‖K‖)
  have := b.pos
  --> this : 0 < t
  refine le_trans ?_ ((mul_le_mul (a.quad b) (abs_real_inner_le_norm M K) (abs_nonneg _) (by positivity)).trans_eq (by ring))
  --> ⊢ |Q.err (g.t M) (k.t K)| ≤ |Q.h * ∑ l, (g * k).f (Q.y ↑l) - (g * k).i| * |⟪M, K⟫|
  simp [-abs_mul, ← abs_mul, err, inner_smul_left, inner_smul_right, sub_mul, Finset.sum_mul, mul_assoc, mul_left_comm (k.f _)]

lemma mix_Tr {w : ℝ → ℝ} (I : Int volume (fun u => w u * ‖A u‖ ^ 2) m') (h : ∀ u, Q.Atom (m * w u) (ga * (ga.rf * g).sh (u - 9 / 5))) :
    Q.Mix (m * ‖M‖ * m') (Tr A (g.t M)) := by
  refine ⟨(I.mul _).nonneg fun u => by linear_combination ‖M‖ * ‖A u‖ ^ 2 * (h u).pos.le, fun Y c c0 k => ?_⟩
  --> Y : Fn N;  c : ℝ;  c0 : 0 ≤ c
  --> k : ∀ (m : ℝ) (g : Ga) (M : Mat N), Q.Atom m g → |Q.err Y (g.t M)| ≤ c * (m * ‖M‖)
  --> ⊢ |Q.err Y ((Tr A) (g.t M))| ≤ c * (m * ‖M‖ * m')
  have e (u y : ℝ) : u + (y - 9 / 5) - y + 9 / 5 = u ∧ y + (u - 9 / 5) = u + (y - 9 / 5) := by constructor <;> ring
  have a := ((Tr_int (g.t M) Y A).mp ((MeasurePreserving.id _).skew_product (μc := volume) (g := fun y u => u + (y - 9 / 5))
    (by fun_prop) (.of_forall fun _ => map_add_right_eq_self _ _))).swap.left
  refine (((Int.sum .univ fun l : Fin Q.n => (Tr_at _ (Q.y l) _ A).shift (Q.y l - 9 / 5)).mul _).sub a).abs_le ((I.mul _).mul c) fun u => ?_
  --> u : ℝ  ⊢ (long)
  have p := (h u).pos
  --> p : 0 < m * w u  ⊢ (long)
  refine le_trans (congrArg abs ?_).le ((k _ _ (A u * M * A u) (h u)).trans (by grw [norm_mul₃_le]; /-> ⊢ c * (m * w u * (‖A u‖ * ‖M‖ * ‖A u‖)) ≤ c * (m * ‖M‖ * (w u * ‖A u‖ ^ 2)) -/ linarith))
  rw [err, ← (Y.int _).2]
  simp [e, inner_smul_right, mul_assoc]

end Grid
end W
end
end

section -- W.Schur

/-! Up to an operator of small rank, the transfer operator is a contraction. -/
open MeasureTheory Real Set Matrix
open scoped RealInnerProductSpace
noncomputable section
namespace W
variable {N : ℕ} {P : Mat N}

lemma shear (f : ℝ → ℝ) (h : Measurable f := by fun_prop) :
    MeasurePreserving (fun p : ℝ × ℝ => (p.1, p.2 + f p.1)) (volume.prod volume) (volume.prod volume) :=
  (MeasurePreserving.id _).skew_product (g := fun y u => u + f y) (by fun_prop) (.of_forall fun _ => map_add_right_eq_self _ _)

lemma Int.rot {f : ℝ → ℝ} {a} (h : Int volume f a) (g : Ga) :
    Int (volume.prod volume) (fun p : ℝ × ℝ => f (p.2 - p.1 + 9 / 5) * g.f ((p.1 + p.2) / 2)) (a * g.i) :=
  (((h.both g.int).mp (shear fun u => (u - 9 / 5) / 2)).swap.mp (shear (9 / 5 - ·))).congr fun _ => by ring_nf

lemma Int.ton {f : ℝ → ℝ} {a} {F : ℝ → ℝ → ℝ} (h : Int volume f a) (k : ∀ x, ∃ v, Int volume (F x) v ∧ v ≤ f x)
    (p : ∀ x y, 0 ≤ F x y) (m : Measurable fun z : ℝ × ℝ => F z.1 z.2) :
    ∃ v, Int (volume.prod volume) (fun z => F z.1 z.2) v ∧ v ≤ a := by
  choose v k l using k
  --> v : ℝ → ℝ;  k : ∀ (x : ℝ), Int volume (F x) (v x);  l : ∀ (x : ℝ), v x ≤ f x
  have := Int.of v _ (h.1.mono' (by simpa [(k _).2] using (m.stronglyMeasurable.integral_prod_right' (ν := volume)).aestronglyMeasurable)
    (.of_forall fun x => (abs_of_nonneg ((k x).nonneg (p x))).trans_le (l x)))
  --> this : Int volume v (∫ (x : ℝ), v x ∂volume)
  exact ⟨_, this.prod k p m, this.le h l⟩

lemma Fn.avg (X : Fn N) (g : Ga) : ∃ K, ∀ M, ⟪g.t M, X⟫ = ⟪M, K⟫ :=
  ⟨.of fun i j => ∫ y, g.f y * X.f y i j, fun M => (Int.congr (Int.mat (f := fun y => g.f y • X.f y)
    (fun i j => .of _ _ ((X.bm.1 i j).int_mul g.int.1)) Mᵀ) (by simp [mat_inner]) rfl).2⟩

def bl (P : Mat N) (a b : ℝ) : Mat N := (a - b) • P + b • 1
@[simp] lemma bl_one : bl P 1 1 = 1 ∧ bl P 1 0 = P := by simp [bl]
structure Proj (P : Mat N) : Prop where
  t : Pᵀ = P
  m : P * P = P

namespace Proj
variable (h : Proj P) (a b c d : ℝ) (X Y : Mat N)
include h
lemma m' : P * (P * X) = P * X := by rw [← mul_assoc, h.m]
lemma mul : bl P a b * bl P c d = bl P (a * c) (b * d) := by simp [bl, mul_add, add_mul, h.m]; /-> ⊢ (c - d) • (a - b) • P + (c - d) • b • P + (d • (a - b) • P + d • b • 1) = (a * c - b * d) • P + (b * d) • 1 -/ module
lemma tr : (bl P a b)ᵀ = bl P a b := by simp [bl, h.t]
lemma left : ‖bl P a b * X‖ ^ 2 = (a ^ 2 - b ^ 2) * ‖P * X‖ ^ 2 + b ^ 2 * ‖X‖ ^ 2 := by
  simp [mat_norm, bl, mul_add, add_mul, mul_assoc, h.t, h.m']; /-> ⊢ (a - b) * ((a - b) * (Xᵀ * (P * X)).trace) + (a - b) * (b * (Xᵀ * (P * X)).trace) + (b * ((a - b) * (Xᵀ * (P * X)).trace) + b * (b * (Xᵀ * X).trace)) = (a ^ 2 - b ^ 2) * (Xᵀ * (P * X)).trace + b ^ 2 * (Xᵀ * X).trace -/ ring
lemma right : ‖X * bl P a b‖ ^ 2 = (a ^ 2 - b ^ 2) * ‖X * P‖ ^ 2 + b ^ 2 * ‖X‖ ^ 2 := by
  simp [-norm_tr, ← norm_tr (X * _), norm_tr X, h.tr, h.left, h.t]
lemma inner : ⟪X, P * Y * P⟫ = ⟪P * X * P, Y⟫ := by
  simp [mat_inner, h.t, mul_assoc, trace_mul_comm P]
end Proj

@[simps] def gw : Ga := ⟨1 / 4, 19 / 64, 441 / 1600, by simp⟩
lemma ga_ga (y z : ℝ) : ga.f y * ga.rf.f z = gw.f (z - y + 9 / 5) * exp (-((y + z) / 2) ^ 2) := by
  simp [Ga.f, ← exp_add]; /-> ⊢ -(2⁻¹ * y ^ 2) + 193 / 320 * y + (-(2⁻¹ * z ^ 2) + -(193 / 320 * z)) = -(4⁻¹ * (z - y + 9 / 5) ^ 2) + 19 / 64 * (z - y + 9 / 5) + 441 / 1600 + -((y + z) / 2) ^ 2 -/ ring

structure Schur (A : ℝ → Mat N) (P : Mat N) (a : ℝ → ℝ) (r t θ α ν γ : ℝ) : Prop where
  pr : Proj P
  bd : Bd a
  col : ∀ M, ∃ v, Int volume (fun g => gw.f g * ‖bl P r 1 * (A g - a g • P) * M‖ ^ 2) v ∧ v ≤ θ * ‖bl P r⁻¹ 1 * M‖ ^ 2
  al : (∫ g, (gw.f g * a g ^ 2) ^ 2) * √π ≤ α ^ 2
  ok : 0 < r ∧ 0 < t ∧ 0 ≤ α ∧ 0 ≤ ν ∧ 0 < γ ∧ θ ≤ γ ∧ θ * (1 + t⁻¹) * r⁻¹ ^ 2 ≤ γ ∧ t * α * r ^ 2 + θ * r⁻¹ ^ 2 ≤ γ ∧
    ν + t * α * (r * r⁻¹) ^ 2 + θ * (1 + t⁻¹) * r⁻¹ ^ 4 ≤ γ

def side (P A X : Mat N) (r t s a k : ℝ) : ℝ := t * ‖bl P r 0 * (X * bl P r⁻¹ 1)‖ ^ 2 * (a ^ 2 * k ^ 2) +
  s⁻¹ * ‖bl P r 1 * (A - a • P) * (X * bl P r⁻¹ 0)‖ ^ 2 + ‖bl P r 1 * (A - a • P) * (X * bl P r⁻¹ 1)‖ ^ 2

def Wok (r θ α ν t s e u w : ℝ) : Prop := 0 < t ∧ 0 < s ∧ θ ≤ e ∧ θ * (1 + s⁻¹) * r⁻¹ ^ 2 ≤ w ∧ t * α * r ^ 2 + θ * r⁻¹ ^ 2 ≤ u ∧
  ν + t * α * (r * r⁻¹) ^ 2 + θ * (1 + s⁻¹) * r⁻¹ ^ 4 ≤ w
def wgt (P : Mat N) (θ γ δ : ℝ) (X : Fn N) : ℝ := θ * ‖X‖ ^ 2 + (γ - θ) * (‖lm P 1 X‖ ^ 2 - ‖lm P P X‖ ^ 2) + (δ - θ) * ‖lm 1 P X‖ ^ 2

variable {r t θ α ν γ δ t₁ t₂ e₁ e₂ u₁ u₂ w₁ w₂ : ℝ}
lemma wgt_int (P : Mat N) (θ γ δ) (X : Fn N) : Int volume (fun y => θ * ‖X.f y‖ ^ 2 +
    (γ - θ) * (‖P * X.f y‖ ^ 2 - ‖P * X.f y * P‖ ^ 2) + (δ - θ) * ‖X.f y * P‖ ^ 2) (wgt P θ γ δ X) :=
  (((X.sq.mul θ).add (((lm P 1 X).sq.sub (lm P P X).sq).mul (γ - θ))).add ((lm 1 P X).sq.mul (δ - θ))).congr (by simp) rfl
lemma Proj.wgt (h : Proj P) (l : θ ≤ γ) (X) : wgt P θ γ γ X ≤ γ * ‖X‖ ^ 2 := (wgt_int ..).le (X.sq.mul _) fun y => by
  --> ⊢ θ * ‖X.f y‖ ^ 2 + (γ - θ) * (‖P * X.f y‖ ^ 2 - ‖P * X.f y * P‖ ^ 2) + (γ - θ) * ‖X.f y * P‖ ^ 2 ≤ γ * ‖X.f y‖ ^ 2
  have := mul_nonneg (sub_nonneg.2 l) (sq_nonneg ‖bl P 0 1 * X.f y * bl P 0 1‖)
  --> this : 0 ≤ (γ - θ) * ‖bl P 0 1 * X.f y * bl P 0 1‖ ^ 2
  rw [h.right, mul_assoc _ _ P, h.left, h.left, ← mul_assoc P] at this; /-> this : 0 ≤ (γ - θ) * ((0 ^ 2 - 1 ^ 2) * ((0 ^ 2 - 1 ^ 2) * ‖P * X.f y * P‖ ^ 2 + 1 ^ 2 * ‖X.f y * P‖ ^ 2) + 1 ^ 2 * ((0 ^ 2 - 1 ^ 2) * ‖P * X.f y‖ ^ 2 + 1 ^ 2 * ‖X.f y‖ ^ 2)) -/ linarith
lemma Proj.lm (h : Proj P) (r K) (X : Fn N) : ‖lm (bl P r 1) K X‖ ^ 2 = (r ^ 2 - 1) * ‖lm P K X‖ ^ 2 + ‖lm 1 K X‖ ^ 2 :=
  (Fn.sq _).2.symm.trans ((((W.lm P K X).sq.mul (r ^ 2 - 1)).add (W.lm 1 K X).sq).congr (by simp [mul_assoc, h.left]) rfl).2
lemma side_le (h : Proj P) (A X Y : Mat N) (a : ℝ) {k : ℝ} (r0 : 0 < r) (t0 : 0 < t) (t1 : 0 < t₂) (k1 : k ^ 2 ≤ 1) :
    2 * k * (⟪Y, A * X * A⟫ - a ^ 2 * ⟪Y, P * X * P⟫) ≤ side P A X r t t₂ a k + side P A Yᵀ r t₂ t a k := by
  obtain ⟨A, rfl⟩ : ∃ B, B + a • P = A := ⟨_, sub_add_cancel _ _⟩
  --> ⊢ 2 * k * (⟪Y, (A + a • P) * X * (A + a • P)⟫ - a ^ 2 * ⟪Y, P * X * P⟫) ≤ side P (A + a • P) X r t t₂ a k + side P (A + a • P) Yᵀ r t₂ t a k
  have am (U V : Mat N) (b c s t : ℝ) (t0 : 0 < t) : 2 * s * (U * bl P 1 c * V * bl P 1 (b * b)).trace ≤
      t * s ^ 2 * ‖bl P r b * U * bl P r⁻¹ c‖ ^ 2 + t⁻¹ * ‖bl P r 1 * V * bl P r⁻¹ b‖ ^ 2 := by
    have := tr_le (bl P r b * U * bl P r⁻¹ c) (bl P r 1 * V * bl P r⁻¹ b)
    --> this : |(bl P r b * U * bl P r⁻¹ c * (bl P r 1 * V * bl P r⁻¹ b)).trace| ≤ ‖bl P r b * U * bl P r⁻¹ c‖ * ‖bl P r 1 * V * bl P r⁻¹ b‖
    conv_lhs at this => simp only [mul_assoc]; rw [trace_mul_comm, ← mul_assoc (bl _ _ _)]; simp [mul_assoc, h.mul, r0.ne']
    --> this : |(U * (bl P 1 c * (V * bl P 1 (b * b)))).trace| ≤ ‖bl P r b * U * bl P r⁻¹ c‖ * ‖bl P r 1 * V * bl P r⁻¹ b‖
    rw [mul_assoc]
    --> ⊢ 2 * (s * (U * bl P 1 c * V * bl P 1 (b * b)).trace) ≤ t * s ^ 2 * ‖bl P r b * U * bl P r⁻¹ c‖ ^ 2 + t⁻¹ * ‖bl P r 1 * V * bl P r⁻¹ b‖ ^ 2
    refine two_mul_le_add_of_sq_le_mul (by positivity) (by positivity) ?_
    --> ⊢ … ^ 2 ≤ … * (t⁻¹ * ‖bl P r 1 * V * bl P r⁻¹ b‖ ^ 2)
    grw [mul_pow, mul_assoc, mul_assoc, ← sq_abs (trace _), this]
    --> ⊢ s ^ 2 * (‖bl P r b * U * bl P r⁻¹ c‖ * ‖bl P r 1 * V * bl P r⁻¹ b‖) ^ 2 ≤ …
    apply le_of_eq; /-> ⊢ s ^ 2 * (‖bl P r b * U * bl P r⁻¹ c‖ * ‖bl P r 1 * V * bl P r⁻¹ b‖) ^ 2 = t * s ^ 2 * ‖bl P r b * U * bl P r⁻¹ c‖ ^ 2 * (t⁻¹ * ‖bl P r 1 * V * bl P r⁻¹ b‖ ^ 2) -/ field
  have a1 := am X (A * Yᵀ) 0 1 (a * k) t t0
  --> a1 : 2 * (a * k) * (X * bl P 1 1 * (A * Yᵀ) * bl P 1 (0 * 0)).trace ≤ t * (a * k) ^ 2 * ‖bl P r 0 * X * bl P r⁻¹ 1‖ ^ 2 + t⁻¹ * ‖bl P r 1 * (A * Yᵀ) * bl P r⁻¹ 0‖ ^ 2
  have a2 := am Yᵀ (A * X) 0 1 (a * k) t₂ t1
  --> a2 : 2 * (a * k) * (Yᵀ * bl P 1 1 * (A * X) * bl P 1 (0 * 0)).trace ≤ t₂ * (a * k) ^ 2 * ‖bl P r 0 * Yᵀ * bl P r⁻¹ 1‖ ^ 2 + t₂⁻¹ * ‖bl P r 1 * (A * X) * bl P r⁻¹ 0‖ ^ 2
  have a3 := am (A * Yᵀ) (A * X) 1 1 k 1 one_pos
  --> a3 : 2 * k * (A * Yᵀ * bl P 1 1 * (A * X) * bl P 1 (1 * 1)).trace ≤ 1 * k ^ 2 * ‖bl P r 1 * (A * Yᵀ) * bl P r⁻¹ 1‖ ^ 2 + 1⁻¹ * ‖bl P r 1 * (A * X) * bl P r⁻¹ 1‖ ^ 2
  grw [k1] at a3
  --> a3 : … ≤ 1 * 1 * … + …
  simp only [bl_one, mul_zero, mul_one, mul_assoc] at a1 a2 a3
  --> a1 : 2 * (a * (k * (X * (A * (Yᵀ * P))).trace)) ≤ t * ((a * k) ^ 2 * ‖bl P r 0 * (X * bl P r⁻¹ 1)‖ ^ 2) + t⁻¹ * ‖bl P r 1 * (A * (Yᵀ * bl P r⁻¹ 0))‖ ^ 2
  --> a2 : 2 * (a * (k * (Yᵀ * (A * (X * P))).trace)) ≤ t₂ * ((a * k) ^ 2 * ‖bl P r 0 * (Yᵀ * bl P r⁻¹ 1)‖ ^ 2) + t₂⁻¹ * ‖bl P r 1 * (A * (X * bl P r⁻¹ 0))‖ ^ 2
  --> a3 : 2 * (k * (A * (Yᵀ * (A * X))).trace) ≤ 1 * ‖bl P r 1 * (A * (Yᵀ * bl P r⁻¹ 1))‖ ^ 2 + 1⁻¹ * ‖bl P r 1 * (A * (X * bl P r⁻¹ 1))‖ ^ 2
  simp only [trace_mul_comm X, trace_mul_comm A, mul_assoc] at a1 a3
  --> a1 : 2 * (a * (k * (Yᵀ * (P * (X * A))).trace)) ≤ …;  a3 : 2 * (k * (Yᵀ * (A * (X * A))).trace) ≤ …
  simp [side, mat_inner, mul_add, add_mul, mul_assoc]
  linarith

variable {A : ℝ → Mat N} [hA : Fact (Bm A)] {a : ℝ → ℝ} (S : Schur A P a r t θ α ν γ) (X : Fn N)
include S
lemma Schur.four : Int volume (fun g => (gw.f g * a g ^ 2) ^ 2) (∫ g, (gw.f g * a g ^ 2) ^ 2) :=
  have := S.bd
  ⟨(Int.congr (.of _ _ (Bd.int_mul (g := fun g => gw.f g * a g ^ 4) (by fun_prop) gw.int.1)) (e' := rfl)).1, rfl⟩

lemma Schur.side_int (o : Wok r θ α ν t₁ t₂ e₁ u₁ w₁) : ∃ v, Int (volume.prod volume) (fun p : ℝ × ℝ => gw.f (p.2 - p.1 + 9 / 5) *
    side P (A (p.2 - p.1 + 9 / 5)) (X.f p.2) r t₁ t₂ (a (p.2 - p.1 + 9 / 5)) (exp (-((p.1 + p.2) / 2) ^ 2))) v ∧
    v ≤ wgt P e₁ u₁ w₁ X - ν * ‖lm P P X‖ ^ 2 := by
  have ⟨h, b, C, al, r0, _, α0, _⟩ := S
  --> h : Proj P;  b : Bd a
  --> C : ∀ (M : Mat N), ∃ v, Int volume (fun g => gw.f g * ‖bl P r 1 * (A g - a g • P) * M‖ ^ 2) v ∧ v ≤ θ * ‖bl P r⁻¹ 1 * M‖ ^ 2
  --> al : (∫ (g : ℝ), (gw.f g * a g ^ 2) ^ 2) * √π ≤ α ^ 2;  r0 : 0 < r;  left✝ : 0 < t;  α0 : 0 ≤ α
  --> right✝ : 0 ≤ ν ∧ 0 < γ ∧ θ ≤ γ ∧ θ * (1 + t⁻¹) * r⁻¹ ^ 2 ≤ γ ∧ t * α * r ^ 2 + θ * r⁻¹ ^ 2 ≤ γ ∧ ν + t * α * (r * r⁻¹) ^ 2 + θ * (1 + t⁻¹) * r⁻¹ ^ 4 ≤ γ
  obtain ⟨t0, t1, o1, o2, o3, o4⟩ := o
  --> t0 : 0 < t₁;  t1 : 0 < t₂;  o1 : θ ≤ e₁;  o2 : θ * (1 + t₂⁻¹) * r⁻¹ ^ 2 ≤ w₁
  --> o3 : t₁ * α * r ^ 2 + θ * r⁻¹ ^ 2 ≤ u₁
  --> o4 : ν + t₁ * α * (r * r⁻¹) ^ 2 + θ * (1 + t₂⁻¹) * r⁻¹ ^ 4 ≤ w₁
  have := hA.1
  --> this : Bm A
  refine (((wgt_int P e₁ u₁ w₁ X).sub ((lm P P X).sq.mul ν)).ton
    (F := fun z g => gw.f g * side P (A g) (X.f z) r t₁ t₂ (a g) (exp (-(z - (g - 9 / 5) / 2) ^ 2))) (fun z => ?_)
    (fun z g => mul_nonneg (gw.pos g).le (by unfold side; positivity)) ?_).imp fun v k =>
    ⟨((k.1.mp (shear (· + 9 / 5))).swap.mp ((Measure.measurePreserving_neg _).prod (.id _))).congr fun p => by
      --> v : ℝ
      --> k : Int (volume.prod volume) (fun z => gw.f z.2 * side P (A z.2) (X.f z.1) r t₁ t₂ (a z.2) (rexp (-(z.1 - (z.2 - 9 / 5) / 2) ^ 2))) v ∧ v ≤ wgt P e₁ u₁ w₁ X - ν * ‖(lm P P) X‖ ^ 2
      --> p : ℝ × ℝ  ⊢ (long)
      simp only [Prod.map, id]; ring_nf, k.2⟩
  swap
  --> ⊢ Measurable fun z => gw.f z.2 * side P (A z.2) (X.f z.1) r t₁ t₂ (a z.2) (rexp (-(z.1 - (z.2 - 9 / 5) / 2) ^ 2))
  · have : Bd fun p : ℝ × ℝ => exp (-(p.1 - (p.2 - 9 / 5) / 2) ^ 2) := ⟨by fun_prop, 1, by simp [sq_nonneg]⟩
    exact (Bd.mul (by fun_prop) (.add (.add (.mul (by fun_prop) (.mul (by fun_prop) (this.pow 2))) (by fun_prop)) (by fun_prop))).1
  --> z : ℝ
  --> ⊢ ∃ v, Int volume (fun g => gw.f g * side P (A g) (X.f z) r t₁ t₂ (a g) (rexp (-(z - (g - 9 / 5) / 2) ^ 2))) v ∧ v ≤ e₁ * ‖X.f z‖ ^ 2 + (u₁ - e₁) * (‖P * X.f z‖ ^ 2 - ‖P * X.f z * P‖ ^ 2) + (w₁ - e₁) * ‖X.f z * P‖ ^ 2 - ν * ‖((lm P P) X).f z‖ ^ 2
  obtain ⟨v, v0, v1⟩ := C (X.f z * bl P r⁻¹ 0)
  --> v : ℝ;  v0 : Int volume (fun g => gw.f g * ‖bl P r 1 * (A g - a g • P) * (X.f z * bl P r⁻¹ 0)‖ ^ 2) v
  --> v1 : v ≤ θ * ‖bl P r⁻¹ 1 * (X.f z * bl P r⁻¹ 0)‖ ^ 2
  obtain ⟨w, w0, w1⟩ := C (X.f z * bl P r⁻¹ 1)
  --> w : ℝ;  w0 : Int volume (fun g => gw.f g * ‖bl P r 1 * (A g - a g • P) * (X.f z * bl P r⁻¹ 1)‖ ^ 2) w
  --> w1 : w ≤ θ * ‖bl P r⁻¹ 1 * (X.f z * bl P r⁻¹ 1)‖ ^ 2
  have I := Int.of (fun g => gw.f g * (a g ^ 2 * exp (-(z - (g - 9 / 5) / 2) ^ 2) ^ 2)) _
    (((b.pow 2).mul (.pow ⟨by fun_prop, 1, by simp [sq_nonneg]⟩ 2)).int_mul gw.int.1)
  --> I : Int volume (fun g => gw.f g * (a g ^ 2 * rexp (-(z - (g - 9 / 5) / 2) ^ 2) ^ 2)) (∫ (x : ℝ), gw.f x * (a x ^ 2 * rexp (-(z - (x - 9 / 5) / 2) ^ 2) ^ 2) ∂volume)
  have := S.four.cs (Int.shift ⟨integrable_exp_neg_mul_sq one_pos, integral_gaussian _⟩ (-9 / 5 - 2 * z)) I
    (fun _ => sq_nonneg _) (fun _ => exp_nonneg _) fun g => by simp only [mul_pow, ← exp_nat_mul]; ring_nf; /-> g : ℝ  ⊢ gw.f g ^ 2 * a g ^ 4 * rexp (-81 / 25 + z * (-36 / 5) + z * g * 4 - z ^ 2 * 4 + g * (18 / 5) - g ^ 2) ≤ gw.f g ^ 2 * a g ^ 4 * rexp (-81 / 25 + z * (-36 / 5) + z * g * 4 - z ^ 2 * 4 + g * (18 / 5) - g ^ 2) -/ rfl
  --> this : (∫ (x : ℝ), gw.f x * (a x ^ 2 * rexp (-(z - (x - 9 / 5) / 2) ^ 2) ^ 2) ∂volume) ^ 2 ≤ (∫ (g : ℝ), (gw.f g * a g ^ 2) ^ 2) * √(π / 1)
  rw [div_one] at this
  --> this : … ≤ (∫ (g : ℝ), (gw.f g * a g ^ 2) ^ 2) * √π
  refine ⟨_, (((I.mul (t₁ * ‖bl P r 0 * (X.f z * bl P r⁻¹ 1)‖ ^ 2)).add (v0.mul t₂⁻¹)).add w0).congr (fun g => by unfold side; ring) rfl, ?_⟩
  --> ⊢ t₁ * ‖bl P r 0 * (X.f z * bl P r⁻¹ 1)‖ ^ 2 * ∫ (x : ℝ), gw.f x * (a x ^ 2 * rexp (-(z - (x - 9 / 5) / 2) ^ 2) ^ 2) ∂volume + t₂⁻¹ * v + w ≤ …
  grw [v1, w1, le_of_sq_le_sq (this.trans al) α0]
  --> ⊢ … * α + t₂⁻¹ * (θ * ‖bl P r⁻¹ 1 * (X.f z * bl P r⁻¹ 0)‖ ^ 2) + θ * ‖bl P r⁻¹ 1 * (X.f z * bl P r⁻¹ 1)‖ ^ 2 ≤ …
  have n (a b : ℝ) {s u : ℝ} (o : s ≤ u) := mul_le_mul_of_nonneg_right o (sq_nonneg ‖bl P a (1 - a) * X.f z * bl P b (1 - b)‖)
  --> n : ∀ (a b : ℝ) {s u : ℝ}, s ≤ u → s * ‖bl P a (1 - a) * X.f z * bl P b (1 - b)‖ ^ 2 ≤ u * ‖bl P a (1 - a) * X.f z * bl P b (1 - b)‖ ^ 2
  have := add_le_add (add_le_add (n 0 0 o1) (n 0 1 o2)) (add_le_add (n 1 0 o3) (n 1 1 o4))
  simp only [← mul_assoc, h.right, lm_f] at this ⊢
  --> ⊢ t₁ * ((r⁻¹ ^ 2 - 1 ^ 2) * ‖bl P r 0 * X.f z * P‖ ^ 2 + 1 ^ 2 * ‖bl P r 0 * X.f z‖ ^ 2) * α + t₂⁻¹ * θ * ((r⁻¹ ^ 2 - 0 ^ 2) * ‖bl P r⁻¹ 1 * X.f z * P‖ ^ 2 + 0 ^ 2 * ‖bl P r⁻¹ 1 * X.f z‖ ^ 2) + θ * ((r⁻¹ ^ 2 - 1 ^ 2) * ‖bl P r⁻¹ 1 * X.f z * P‖ ^ 2 + 1 ^ 2 * ‖bl P r⁻¹ 1 * X.f z‖ ^ 2) ≤ … - ν * ‖P * X.f z * P‖ ^ 2
  simp only [mul_assoc, h.left] at this ⊢
  linarith

theorem Schur.con (f : Ga) {v c : ℝ} (I : Int volume (fun g => (gw * Ga.sh ⟨f.c / 2, 0, 0, half_pos f.p⟩ (-9 / 5)).f g * a g ^ 2) v)
    (l : (∫ g, (gw.f g * a g ^ 2) ^ 2) * Ga.i ⟨2, 0, 0, two_pos⟩ + (c * (f * f).i) ^ 2 ≤
      ν ^ 2 + 2 * c * (v * Ga.i ⟨1 + 2 * f.c, 2 * f.b, 2 * f.d, by linarith [f.p]⟩)) :
    ∃ M, ∀ {t₁ t₂ e₁ e₂ u₁ u₂ w₁ w₂} (o : Wok r θ α ν t₁ t₂ e₁ u₁ w₁) (p : Wok r θ α ν t₂ t₁ e₂ u₂ w₂) Y s t, wgt P e₁ u₁ w₁ X ≤ s ^ 2 → wgt P e₂ u₂ w₂ Y ≤ t ^ 2 → 0 ≤ s * t → |⟪rf Y, Tr A X - f.t (P * M * P)⟫| ≤ s * t := by
  obtain ⟨r0, t0, -, ν0, γ0, -⟩ := S.ok
  --> r0 : 0 < r;  t0 : 0 < t;  ν0 : 0 ≤ ν;  γ0 : 0 < γ
  have := S.bd
  --> this : Bd a
  obtain ⟨K, k⟩ := X.avg f
  --> K : Mat N;  k : ∀ (M : Mat N), ⟪f.t M, X⟫ = ⟪M, K⟫
  have ff := (f * f).int
  --> ff : Int volume (f * f).f (f * f).i
  have H := ((S.four.rot ⟨2, 0, 0, two_pos⟩).add ((ff.both ff).mul (c ^ 2))).sub ((I.rot ⟨1 + 2 * f.c, 2 * f.b, 2 * f.d, by linarith [f.p]⟩).mul (2 * c))
  replace H := H.congr (g := fun p => (ga.f p.1 * ga.rf.f p.2 * a (p.2 - p.1 + 9 / 5) ^ 2 - c * (f.f p.1 * f.f p.2)) ^ 2) (fun ⟨y, z⟩ => by
    --> x✝ : ℝ × ℝ;  y z : ℝ  ⊢ (long)
    have e1 (h) : Ga.f ⟨2, 0, 0, h⟩ ((y + z) / 2) = exp (-((y + z) / 2) ^ 2) ^ 2 := by simp [Ga.f, ← exp_nat_mul]
    have e2 (h k) : (Ga.sh ⟨f.c / 2, 0, 0, h⟩ (-9 / 5)).f (z - y + 9 / 5) * Ga.f ⟨1 + 2 * f.c, 2 * f.b, 2 * f.d, k⟩ ((y + z) / 2) = exp (-((y + z) / 2) ^ 2) * f.f y * f.f z := by
      simp [Ga.f, ← exp_add]; /-> ⊢ -(f.c / 2 * (z - y + 9 / 5) ^ 2) + -(2 * (f.c / 2) * (-9 / 5) * (z - y + 9 / 5)) + -(f.c / 2 * (-9 / 5) ^ 2) + ((-(2 * f.c) + -1) * ((y + z) / 2) ^ 2 + 2 * f.b * ((y + z) / 2) + 2 * f.d) = -((y + z) / 2) ^ 2 + (-(f.c * y ^ 2) + f.b * y + f.d) + (-(f.c * z ^ 2) + f.b * z + f.d) -/ ring
    simp only [e1, ga_ga, Ga.mul_f]
    linear_combination -2 * c * gw.f (z - y + 9 / 5) * a (z - y + 9 / 5) ^ 2 * e2 (half_pos f.p) (by linarith [f.p])) rfl
  --> H : Int (volume.prod volume) (fun p => (ga.f p.1 * ga.rf.f p.2 * a (p.2 - p.1 + 9 / 5) ^ 2 - c * (f.f p.1 * f.f p.2)) ^ 2) ((∫ (g : ℝ), (gw.f g * a g ^ 2) ^ 2) * { c := 2, b := 0, d := 0, p := ⋯ }.i + c ^ 2 * ((f * f).i * (f * f).i) - 2 * c * (v * { c := 1 + 2 * f.c, b := 2 * f.b, d := 2 * f.d, p := ⋯ }.i))
  have B {t₁ t₂ e₁ e₂ u₁ u₂ w₁ w₂} (o : Wok r θ α ν t₁ t₂ e₁ u₁ w₁) (p : Wok r θ α ν t₂ t₁ e₂ u₂ w₂) (Y) : 2 * ⟪Y, Tr A X - f.t (P * c • K * P)⟫ ≤ wgt P e₁ u₁ w₁ X + wgt P e₂ u₂ w₂ (rf Y) := by
    obtain ⟨x, x0, x1⟩ := S.side_int X o
    --> x : ℝ
    --> x0 : Int (volume.prod volume) (fun p => gw.f (p.2 - p.1 + 9 / 5) * side P (A (p.2 - p.1 + 9 / 5)) (X.f p.2) r t₁ t₂ (a (p.2 - p.1 + 9 / 5)) (rexp (-((p.1 + p.2) / 2) ^ 2))) x
    --> x1 : x ≤ wgt P e₁ u₁ w₁ X - ν * ‖(lm P P) X‖ ^ 2
    obtain ⟨y, y0, y1⟩ := S.side_int (rf Y) p
    --> y : ℝ
    --> y0 : Int (volume.prod volume) (fun p => gw.f (p.2 - p.1 + 9 / 5) * side P (A (p.2 - p.1 + 9 / 5)) ((rf Y).f p.2) r t₂ t₁ (a (p.2 - p.1 + 9 / 5)) (rexp (-((p.1 + p.2) / 2) ^ 2))) y
    --> y1 : y ≤ wgt P e₂ u₂ w₂ (rf Y) - ν * ‖(lm P P) (rf Y)‖ ^ 2
    rw [show lm P P (rf Y) = rf (lm P P Y) by ext1; simp [S.pr.t, mul_assoc], norm_rf] at y1
    --> y1 : y ≤ wgt P e₂ u₂ w₂ (rf Y) - ν * ‖(lm P P) Y‖ ^ 2
    have n := Measure.measurePreserving_neg (volume : Measure ℝ)
    --> n : MeasurePreserving Neg.neg volume volume
    have J := Int.of _ _ (Bd.int_mul (g := fun p : ℝ × ℝ => a (p.2 - p.1 + 9 / 5) ^ 2 * ⟪Y.f p.1, P * X.f p.2 * P⟫) (by fun_prop) (ga.int.both ga.rf.int).1)
    --> J : Int (volume.prod volume) (fun x => ga.f x.1 * ga.rf.f x.2 * (a (x.2 - x.1 + 9 / 5) ^ 2 * ⟪Y.f x.1, P * X.f x.2 * P⟫)) (∫ (x : ℝ × ℝ), ga.f x.1 * ga.rf.f x.2 * (a (x.2 - x.1 + 9 / 5) ^ 2 * ⟪Y.f x.1, P * X.f x.2 * P⟫) ∂volume.prod volume)
    have F := (Y.int (f.t (P * K * P))).fub (F := fun y z => f.f y * f.f z * ⟪Y.f y, P * X.f z * P⟫)
      (fun y => (((f.t (P * Y.f y * P)).int X).mul (f.f y)).congr (by simp [S.pr.inner, inner_smul_left, mul_assoc (f.f y)])
        (by simp [k, inner_smul_right, S.pr.inner])) (Bd.int_mul (by fun_prop) (f.int.both f.int).1)
    --> F : Int (volume.prod volume) (fun z => f.f z.1 * f.f z.2 * ⟪Y.f z.1, P * X.f z.2 * P⟫) ⟪Y, f.t (P * K * P)⟫
    have e1 := (((Tr_int X Y A).sub J).mul 2).le (x0.add (y0.swap.mp (n.prod n))) fun ⟨y, z⟩ => by
      --> y0 : Int (volume.prod volume) … y✝;  y1 : y✝ ≤ wgt P e₂ u₂ w₂ (rf Y) - ν * ‖(lm P P) Y‖ ^ 2
      --> x✝ : ℝ × ℝ;  z : ℝ  ⊢ (long)
      simp only [Prod.map, ga_ga, rf_f, neg_neg, neg_sub_neg, ← neg_add_rev, neg_div, neg_sq]
      linarith [mul_le_mul_of_nonneg_left (side_le S.pr (A (z - y + 9 / 5)) (X.f z) (Y.f y) (a (z - y + 9 / 5))
        (k := exp (-((y + z) / 2) ^ 2)) r0 o.1 p.1 (by simp [sq_nonneg])) (gw.pos (z - y + 9 / 5)).le]
    --> e1 : 2 * (⟪Y, (Tr A) X⟫ - ∫ (x : ℝ × ℝ), ga.f x.1 * ga.rf.f x.2 * (a (x.2 - x.1 + 9 / 5) ^ 2 * ⟪Y.f x.1, P * X.f x.2 * P⟫) ∂volume.prod volume) ≤ x + y
    have e2 := H.cs ((lm P P Y).sq.both (lm P P X).sq) (J.sub (F.mul c)) (fun _ => sq_nonneg _) (fun _ => by positivity) fun ⟨y, z⟩ => by
      --> y0 : Int (volume.prod volume) … y✝;  y1 : y✝ ≤ wgt P e₂ u₂ w₂ (rf Y) - ν * ‖(lm P P) Y‖ ^ 2
      --> e1 : 2 * (⟪Y, (Tr A) X⟫ - ∫ (x : ℝ × ℝ), ga.f x.1 * ga.rf.f x.2 * (a (x.2 - x.1 + 9 / 5) ^ 2 * ⟪Y.f x.1, P * X.f x.2 * P⟫) ∂volume.prod volume) ≤ x + y✝
      --> x✝ : ℝ × ℝ;  z : ℝ
      --> ⊢ (ga.f (y, z).1 * ga.rf.f (y, z).2 * (a ((y, z).2 - (y, z).1 + 9 / 5) ^ 2 * ⟪Y.f (y, z).1, P * X.f (y, z).2 * P⟫) - c * (f.f (y, z).1 * f.f (y, z).2 * ⟪Y.f (y, z).1, P * X.f (y, z).2 * P⟫)) ^ 2 ≤ (ga.f (y, z).1 * ga.rf.f (y, z).2 * a ((y, z).2 - (y, z).1 + 9 / 5) ^ 2 - c * (f.f (y, z).1 * f.f (y, z).2)) ^ 2 * (‖((lm P P) Y).f (y, z).1‖ ^ 2 * ‖((lm P P) X).f (y, z).2‖ ^ 2)
      grw [← mul_pow, ← abs_real_inner_le_norm]
      --> ⊢ … ≤ … * |⟪((lm P P) Y).f (y, z).1, ((lm P P) X).f (y, z).2⟫| ^ 2
      simp only [lm_f, sq_abs, S.pr.inner]
      --> ⊢ (ga.f y * ga.rf.f z * (a (z - y + 9 / 5) ^ 2 * ⟪P * Y.f y * P, X.f z⟫) - c * (f.f y * f.f z * ⟪P * Y.f y * P, X.f z⟫)) ^ 2 ≤ (ga.f y * ga.rf.f z * a (z - y + 9 / 5) ^ 2 - c * (f.f y * f.f z)) ^ 2 * ⟪P * (P * Y.f y * P) * P, X.f z⟫ ^ 2
      simp only [mul_assoc, S.pr.m, S.pr.m']; /-> ⊢ (ga.f y * (ga.rf.f z * (a (z - y + 9 / 5) ^ 2 * ⟪P * (Y.f y * P), X.f z⟫)) - c * (f.f y * (f.f z * ⟪P * (Y.f y * P), X.f z⟫))) ^ 2 ≤ (ga.f y * (ga.rf.f z * a (z - y + 9 / 5) ^ 2) - c * (f.f y * f.f z)) ^ 2 * ⟪P * (Y.f y * P), X.f z⟫ ^ 2 -/ linarith
    --> e2 : (∫ (x : ℝ × ℝ), ga.f x.1 * ga.rf.f x.2 * (a (x.2 - x.1 + 9 / 5) ^ 2 * ⟪Y.f x.1, P * X.f x.2 * P⟫) ∂volume.prod volume - c * ⟪Y, f.t (P * K * P)⟫) ^ 2 ≤ ((∫ (g : ℝ), (gw.f g * a g ^ 2) ^ 2) * { c := 2, b := 0, d := 0, p := ⋯ }.i + c ^ 2 * ((f * f).i * (f * f).i) - 2 * c * (v * { c := 1 + 2 * f.c, b := 2 * f.b, d := 2 * f.d, p := ⋯ }.i)) * (‖(lm P P) Y‖ ^ 2 * ‖(lm P P) X‖ ^ 2)
    grw [show _ - 2 * c * _ ≤ ν ^ 2 by linarith] at e2
    --> e2 : (∫ (x : ℝ × ℝ), ga.f x.1 * ga.rf.f x.2 * (a (x.2 - x.1 + 9 / 5) ^ 2 * ⟪Y.f x.1, P * X.f x.2 * P⟫) ∂volume.prod volume - c * ⟪Y, f.t (P * K * P)⟫) ^ 2 ≤ ν ^ 2 * (‖(lm P P) Y‖ ^ 2 * ‖(lm P P) X‖ ^ 2)
    linarith [two_mul_le_add_of_sq_le_mul (a := ν * ‖lm P P Y‖ ^ 2) (b := ν * ‖lm P P X‖ ^ 2) (by positivity) (by positivity)
      (e2.trans_eq (by ring)), show ⟪Y, Tr A X - f.t (P * c • K * P)⟫ = ⟪Y, Tr A X⟫ - c * ⟪Y, f.t (P * K * P)⟫ by simp [inner_sub_right, inner_smul_right]]
  refine ⟨c • K, @fun _ _ _ e₂ _ u₂ _ w₂ o p Y s t hs ht => abs_le_of_sq_le_sq ?_⟩
  --> S : Schur A P a r t✝ θ α ν γ;  t0 : 0 < t✝;  e₂ u₂ w₂ : ℝ;  o : Wok r θ α ν x✝⁴ x✝³ x✝² x✝¹ x✝
  --> p : Wok r θ α ν x✝³ x✝⁴ e₂ u₂ w₂;  Y : Fn N;  s : ℝ;  hs : wgt P x✝² x✝¹ x✝ X ≤ s ^ 2
  --> ht : wgt P e₂ u₂ w₂ Y ≤ t ^ 2  ⊢ ⟪rf Y, (Tr A) X - f.t (P * c • K * P)⟫ ^ 2 ≤ (s * t) ^ 2
  generalize Tr A X - _ = Z at B
  --> Z : Fn N
  --> B : ∀ {t₁ t₂ e₁ e₂ u₁ u₂ w₁ w₂ : ℝ}, Wok r θ α ν t₁ t₂ e₁ u₁ w₁ → Wok r θ α ν t₂ t₁ e₂ u₂ w₂ → ∀ (Y : Fn N), 2 * ⟪Y, Z⟫ ≤ …
  --> ⊢ ⟪rf Y, Z⟫ ^ 2 ≤ (s * t) ^ 2
  have := discrim_le_zero (a := t ^ 2) (b := -2 * ⟪rf Y, Z⟫) (c := s ^ 2) fun x => by
    --> x : ℝ  ⊢ 0 ≤ t ^ 2 * (x * x) + -2 * ⟪rf Y, Z⟫ * x + s ^ 2
    have := B o p (rf (x • Y))
    --> this : 2 * ⟪rf (x • Y), Z⟫ ≤ wgt P x✝² x✝¹ x✝ X + wgt P e₂ u₂ w₂ (rf (rf (x • Y)))
    rw [show rf (rf (x • Y)) = x • Y by ext1; simp, map_smul, real_inner_smul_left,
      show wgt P e₂ u₂ w₂ (x • Y) = x ^ 2 * wgt P e₂ u₂ w₂ Y by simp [wgt, norm_smul, mul_pow]; ring] at this
    --> this : 2 * (x * ⟪rf Y, Z⟫) ≤ wgt P x✝² x✝¹ x✝ X + x ^ 2 * wgt P e₂ u₂ w₂ Y
    linear_combination this + hs + x ^ 2 * ht
  --> this : discrim (t ^ 2) (-2 * ⟪rf Y, Z⟫) (s ^ 2) ≤ 0
  unfold discrim at this; /-> this : (-2 * ⟪rf Y, Z⟫) ^ 2 - 4 * t ^ 2 * s ^ 2 ≤ 0 -/ linarith

end W
end
end

section -- W.Dyn

/-! The orbit of a transfer operator near an approximate eigenvector, over the ring `ℝ[s,t]/(s²,t²)`. -/
open Real Problem
noncomputable section
namespace W

@[ext] structure R4 where (a b c d : ℝ)
@[simps] instance R4.zero : Zero R4 := ⟨0, 0, 0, 0⟩
@[simps] instance R4.one : One R4 := ⟨1, 0, 0, 0⟩
@[simps] instance R4.add : Add R4 := ⟨fun x y => ⟨x.a + y.a, x.b + y.b, x.c + y.c, x.d + y.d⟩⟩
@[simps] instance R4.neg : Neg R4 := ⟨fun x => ⟨-x.a, -x.b, -x.c, -x.d⟩⟩
@[simps] instance R4.mul : Mul R4 := ⟨fun x y => ⟨x.a * y.a, x.a * y.b + x.b * y.a, x.a * y.c + x.c * y.a,
  x.a * y.d + x.b * y.c + x.c * y.b + x.d * y.a⟩⟩
instance : CommRing R4 := by apply CommRing.ofMinimalAxioms <;> intros <;> ext <;> simp <;> ring
@[simp] lemma R4.sub (x y : R4) : (x - y).a = x.a - y.a ∧ (x - y).b = x.b - y.b ∧ (x - y).c = x.c - y.c ∧
    (x - y).d = x.d - y.d := ⟨rfl, rfl, rfl, rfl⟩
instance : NormedAddCommGroup R4 := AddGroupNorm.toNormedAddCommGroup ⟨⟨fun x => |x.a| + |x.b| + (|x.c| + |x.d|), by simp,
  fun x y => by simp; grw [abs_add_le, abs_add_le, abs_add_le, abs_add_le]; linarith, by simp⟩,
  fun x h => by simpa (disch := positivity) [add_eq_zero_iff_of_nonneg, R4.ext_iff, and_assoc] using h⟩
lemma norm4 (x : R4) : ‖x‖ = |x.a| + |x.b| + (|x.c| + |x.d|) := rfl
instance : NormedCommRing R4 where
  dist_eq _ _ := rfl
  mul_comm := mul_comm
  norm_mul_le x y := by
    --> ⊢ ‖x * y‖ ≤ ‖x‖ * ‖y‖
    simp [norm4]; repeat grw [abs_add_le]
    --> ⊢ |x.a| * |y.a| + (|x.a * y.b| + |x.b * y.a|) + (|x.a * y.c| + |x.c * y.a| + (|x.a * y.d| + |x.b * y.c| + |x.c * y.b| + |x.d * y.a|)) ≤ (|x.a| + |x.b| + (|x.c| + |x.d|)) * (|y.a| + |y.b| + (|y.c| + |y.d|))
    simp only [abs_mul]; rw [← sub_nonneg]; ring_nf; /-> ⊢ 0 ≤ |x.b| * |y.b| + |x.b| * |y.d| + |x.c| * |y.c| + |x.c| * |y.d| + |x.d| * |y.b| + |x.d| * |y.c| + |x.d| * |y.d| -/ positivity
instance : NormOneClass R4 := ⟨by simp [norm4]⟩
def mk4 (f : ℕ → ℕ → ℝ) : R4 := ⟨f 1 1, f 1 0, f 0 1, f 0 0⟩
@[simp] lemma mk4_co (f) : (mk4 f).a = f 1 1 ∧ (mk4 f).b = f 1 0 ∧ (mk4 f).c = f 0 1 ∧
    (mk4 f).d = f 0 0 := ⟨rfl, rfl, rfl, rfl⟩
def mean (x : R4) : ℝ := x.b / x.a
def vari (x : R4) : ℝ := x.d / x.a - x.b / x.a * (x.c / x.a)
def Cum (x : R4) (m η v : ℝ) : Prop := 0 < x.a ∧ |mean x - m| ≤ η ∧ vari x ≤ v
def Le4 (x : R4) (δ : ℝ) : Prop := |x.a| ≤ δ ∧ |x.b| ≤ δ ∧ |x.c| ≤ δ ∧ |x.d| ≤ δ

section
variable {x y : R4} {m η v m' η' v' δ : ℝ}
lemma Le4.of (h : ‖x‖ ≤ δ) : Le4 x δ := by
  rw [norm4] at h
  --> h : |x.a| + |x.b| + (|x.c| + |x.d|) ≤ δ
  refine ⟨?_, ?_, ?_, ?_⟩ <;> linarith [abs_nonneg x.a, abs_nonneg x.b, abs_nonneg x.c, abs_nonneg x.d]
lemma Le4.norm (h : Le4 x δ) : ‖x‖ ≤ 4 * δ := by obtain ⟨_, _, _, _⟩ := h; rw [norm4]; /-> left✝² : |x.a| ≤ δ;  left✝¹ : |x.b| ≤ δ;  left✝ : |x.c| ≤ δ;  right✝ : |x.d| ≤ δ  ⊢ |x.a| + |x.b| + (|x.c| + |x.d|) ≤ 4 * δ -/ linarith
lemma Le4.add (h : Le4 x δ) (k : Le4 y η) : Le4 (x + y) (δ + η) :=
  have a {x y : ℝ} (h : |x| ≤ δ) (k : |y| ≤ η) := (abs_add_le x y).trans (add_le_add h k)
  ⟨a h.1 k.1, a h.2.1 k.2.1, a h.2.2.1 k.2.2.1, a h.2.2.2 k.2.2.2⟩

lemma Cum.mul (h : Cum x m η v) (k : Cum y m' η' v') : Cum (x * y) (m + m') (η + η') (v + v') := by
  obtain ⟨⟨a, b, c⟩, d, e, f⟩ := And.intro h k
  --> a : 0 < x.a;  b : |mean x - m| ≤ η;  c : vari x ≤ v;  d : 0 < y.a;  e : |mean y - m'| ≤ η'
  --> f : vari y ≤ v'
  refine ⟨by simp [a, d], le_trans (congrArg abs ?_).le ((abs_add_le _ _).trans (add_le_add b e)), le_trans (le_of_eq ?_) (add_le_add c f)⟩
  --> ⊢ mean (x * y) - (m + m') = mean x - m + (mean y - m')
  all_goals simp [mean, vari]; field_simp; ring
lemma Cum.mono (h : Cum x m η v) (a : |m - m'| + η ≤ η') (b : v ≤ v') : Cum x m' η' v' :=
  ⟨h.1, by linarith [h.2.1, abs_sub_le (mean x) m m'], h.2.2.trans b⟩

lemma Le4.cum (h : Le4 x δ) (l : δ ≤ 0.2) : Cum (1 + x) x.b (1.25 * δ ^ 2) (x.d + 2.8125 * δ ^ 2) := by
  obtain ⟨a, b, c, d⟩ := h
  --> a : |x.a| ≤ δ;  b : |x.b| ≤ δ;  c : |x.c| ≤ δ;  d : |x.d| ≤ δ
  have p : 0.8 ≤ 1 + x.a := by linarith [(abs_le.1 a).1]
  have p0 : 0 < 1 + x.a := by linarith
  have d0 := (abs_nonneg _).trans a
  --> d0 : 0 ≤ δ
  have A {y} (h : |y| ≤ δ) : |y / (1 + x.a)| ≤ 1.25 * δ := by grw [abs_div, abs_of_pos p0, h, ← p]; norm_num; /-> ⊢ δ / (4 / 5) ≤ 5 / 4 * δ -/ linarith
  have B {y} (h : |y| ≤ δ) : |y / (1 + x.a) - y| ≤ 1.25 * δ ^ 2 := by
    grw [show y / (1 + x.a) - y = y / (1 + x.a) * -x.a by field_simp; ring, abs_mul, A h, abs_neg, a]; /-> ⊢ 1.25 * δ * δ ≤ 1.25 * δ ^ 2 -/ linarith
  refine ⟨p0, by simpa [mean] using B b, ?_⟩
  --> ⊢ vari (1 + x) ≤ x.d + 2.8125 * δ ^ 2
  have := mul_le_mul (A b) (A c) (abs_nonneg _) (by positivity)
  --> this : |x.b / (1 + x.a)| * |x.c / (1 + x.a)| ≤ 1.25 * δ * (1.25 * δ)
  rw [← abs_mul, abs_le] at this
  --> this : -(1.25 * δ * (1.25 * δ)) ≤ x.b / (1 + x.a) * (x.c / (1 + x.a)) ∧ x.b / (1 + x.a) * (x.c / (1 + x.a)) ≤ 1.25 * δ * (1.25 * δ)
  simp [vari]; /-> ⊢ x.d / (1 + x.a) ≤ x.d + 2.8125 * δ ^ 2 + x.b / (1 + x.a) * (x.c / (1 + x.a)) -/ linarith [(abs_le.1 (B d)).2]

lemma quo (h : ‖x - 1‖ ≤ δ) (k : ‖y‖ ≤ η) (l : δ ≤ 0.01 := by norm_num) :
    ∃ d, d * x = y ∧ ‖d‖ ≤ 1.011 * η ∧ ‖d - y‖ ≤ 1.011 * η * δ := by
  obtain ⟨d, rfl⟩ : x ∣ y := IsUnit.dvd <| by
    --> ⊢ IsUnit x
    have := (Le4.of (h.trans l)).1
    --> this : |(x - 1).a| ≤ 1e-2
    have : x.a ≠ 0 := fun e => by norm_num [e] at this
    exact .of_mul_eq_one ⟨1 / x.a, -x.b / x.a ^ 2, -x.c / x.a ^ 2, (2 * x.b * x.c - x.a * x.d) / x.a ^ 3⟩
      (by ext <;> simp <;> field)
  --> ⊢ ∃ d_1, d_1 * x = x * d ∧ ‖d_1‖ ≤ 1.011 * η ∧ ‖d_1 - x * d‖ ≤ 1.011 * η * δ
  have a : ‖d - x * d‖ ≤ ‖d‖ * δ := by grw [norm_sub_rev, ← sub_one_mul, norm_mul_le, h, mul_comm]
  have b : ‖d‖ ≤ 1.011 * η := by grw [l] at a; /-> a : ‖d - x * d‖ ≤ ‖d‖ * 1e-2 -/ linarith [norm_sub_norm_le d (x * d), norm_nonneg d]
  exact ⟨d, mul_comm _ _, b, a.trans (mul_le_mul_of_nonneg_right b ((norm_nonneg _).trans h))⟩

lemma near_mul (h : ‖x - 1‖ ≤ δ) (k : ‖y - 1‖ ≤ η) (v) (l : δ * η + δ + η ≤ v := by norm_num) : ‖x * y - 1‖ ≤ v := by
  grw [show x * y - 1 = (x - 1) * (y - 1) + (x - 1) + (y - 1) by ring, norm_add₃_le, norm_mul_le_of_le h k, h, k, l]

lemma Temple.cum {f : ℕ → ℕ → ℝ} (h : Temple δ (f 1 1) (f 0 1) (f 0 0)) (e : f 1 0 = f 0 1) (p : 0 < f 1 1) :
    0 ≤ mean (mk4 f) + δ ∧ 2 * (mean (mk4 f) + δ) ≤ vari (mk4 f) + (mean (mk4 f) + δ) ^ 2 := by
  simp only [mean, vari, mk4_co, e]; field_simp
  --> ⊢ 0 * f 1 1 ≤ f 0 1 + f 1 1 * δ ∧ f 1 1 * (f 0 1 + f 1 1 * δ) * 2 ≤ f 1 1 * f 0 0 - f 0 1 ^ 2 + (f 0 1 + f 1 1 * δ) ^ 2
  exact ⟨by linarith [h.1], by linear_combination f 1 1 * h.2⟩
end

structure Par (ρ a : ℝ) : Prop where
  ρ1 : ρ ≤ 1e-9
  a0 : 0 ≤ a
  a1 : a ≤ 1e-9 * ρ

structure Orbit {H : Type} [SeminormedAddCommGroup H] [Module R4 H] (T : H →ₗ[R4] H) (ζ ξ : H →ₗ[R4] R4)
    (z x : H) (l : R4) (ρ a : ℝ) : Prop where
  sm : ∀ (c : R4) (X : H), ‖c • X‖ ≤ ‖c‖ * (1.03 * ‖X‖)
  hl : ‖l - 1‖ ≤ 1e-8
  hn : ‖ζ z - 1‖ ≤ 0.00103
  hc : ‖ζ x - 1‖ ≤ 0.0026
  hc' : ‖ξ z - 1‖ ≤ 0.0026
  hd : (ζ x).d + (ξ z).d - (ζ z).d ≤ 0.00364
  hz : ‖z‖ ≤ 2
  hx : ‖x - z‖ ≤ 1.8
  hξ : ∀ X, Le4 (ξ X - ζ X) (1.8 * (1.03 * ‖X‖))
  hR : ‖T z - l • z‖ ≤ ρ
  ha : Le4 (ζ (T z - l • z)) a
  hL : ∀ X, Le4 (ζ (T X - l • X)) (ρ * (1.03 * ‖X‖))
  hL1 : ∀ X, |(ζ (T X - l • X)).b| ≤ 0.01563 * ρ * ‖X‖
  hL2 : ∀ X, |(ζ (T X - l • X)).d| ≤ ρ * ‖X‖
  con : ∀ X Y s e, ζ Y = 0 → ‖X - (T z - l • z)‖ ≤ s → ‖Y - T X‖ ≤ e →
    ‖Y‖ ≤ 0.7006 * s + 0.3796 * ρ + 2 * e ∧ |(ζ (T Y - l • Y)).d| ≤ ρ * (0.3708 * s + 0.2815 * ρ + 2 * e)

variable {H : Type} [SeminormedAddCommGroup H] [Module R4 H] {T : H →ₗ[R4] H} {ζ ξ : H →ₗ[R4] R4}
    {z x X : H} {l : R4} {ρ a : ℝ} (O : Orbit T ζ ξ z x l ρ a)
include O

lemma Orbit.le {c : R4} {s t} (h : ‖c‖ ≤ s) (k : ‖X‖ ≤ t) : ‖c • X‖ ≤ s * (1.03 * t) := by
  have := (norm_nonneg _).trans h
  --> this : 0 ≤ s
  grw [O.sm, h, k]

lemma Orbit.step (P : Par ρ a) {u : ℝ} (h : ζ X = 0) (u0 : 0 ≤ u) (u1 : u ≤ 1.9)
    (K : ‖X - (T z - l • z)‖ ≤ 1.268 * ρ + u ∧ |(ζ (T X - l • X)).d| ≤ ρ * (1.752 * ρ + u)) :
    ∃ (c : R4) (Y : H), T (z + X) = c • (z + Y) ∧ ζ Y = 0 ∧
      (‖Y - (T z - l • z)‖ ≤ 1.268 * ρ + u * 0.75 ∧ |(ζ (T Y - l • Y)).d| ≤ ρ * (1.752 * ρ + u * 0.75)) ∧
      Cum c (mean l) (0.0455 * ρ ^ 2 + 1.01 * a + 1e-9 * u) (vari l + 1.7621 * ρ ^ 2 + 1.01 * a + 1.1e-9 * u) := by
  obtain ⟨ρ1, a0, a1⟩ := P
  --> ρ1 : ρ ≤ 1e-9;  a0 : 0 ≤ a;  a1 : a ≤ 1e-9 * ρ
  obtain ⟨t, ht⟩ : ∃ t, t = 2.268 * ρ + u := ⟨_, rfl⟩
  have k : ‖X‖ ≤ t := by linarith [K.1, O.hR, norm_sub_norm_le X (T z - l • z)]
  have t1 : t ≤ 2 := by linarith
  have t2 : ρ * t ≤ 2.268 * ρ ^ 2 + 1e-9 * u := by linear_combination ρ * ht + u * ρ1
  have ρ0 := (norm_nonneg _).trans O.hR
  --> ρ0 : 0 ≤ ρ
  have t0 := (norm_nonneg _).trans k
  --> t0 : 0 ≤ t
  have ρt := mul_nonneg ρ0 t0
  --> ρt : 0 ≤ ρ * t
  obtain ⟨d, d0, d1, d2⟩ := quo (near_mul O.hl O.hn 0.00104) (η := 4.2 * (ρ * t + a))
    ((O.ha.add (O.hL X)).norm.trans (by grw [k]; /-> ⊢ 4 * (a + ρ * (1.03 * t)) ≤ 4.2 * (ρ * t + a) -/ linarith))
  --> d : R4;  d0 : d * (l * ζ z) = ζ (T z - l • z) + ζ (T X - l • X)
  --> d1 : ‖d‖ ≤ 1.011 * (4.2 * (ρ * t + a))
  --> d2 : ‖d - (ζ (T z - l • z) + ζ (T X - l • X))‖ ≤ 1.011 * (4.2 * (ρ * t + a)) * 104e-5
  have s0 : ρ * t ≤ 1e-9 * t := by gcongr
  have := mul_le_mul_of_nonneg_right ρ1 u0
  --> this : ρ * u ≤ 1e-9 * u
  have s1 : ρ * t + a ≤ 3e-9 := by linarith
  have l1 := near_mul O.hl (y := 1 + d) (η := 2e-8) (by simp; linarith) 4e-8
  --> l1 : ‖l * (1 + d) - 1‖ ≤ 4e-8
  obtain ⟨w, w0, -⟩ := quo l1 norm_one.le
  --> w : R4;  w0 : w * (l * (1 + d)) = 1
  have Z : ζ (T (z + X) - (l * (1 + d)) • z) = 0 := by
    simp only [map_sub, map_add, map_smul, smul_eq_mul, h] at d0 ⊢; /-> d0 : d * (l * ζ z) = ζ (T z) - l * ζ z + (ζ (T X) - l * 0)  ⊢ ζ (T z) + ζ (T X) - l * (1 + d) * ζ z = 0 -/ linear_combination -d0
  obtain ⟨Y, y1, y0⟩ : ∃ Y, T (z + X) = (l * (1 + d)) • (z + Y) ∧ ζ Y = 0 := ⟨w • (T (z + X) - (l * (1 + d)) • z),
    by rw [smul_add, smul_smul, mul_comm _ w, w0]; simp, by rw [map_smul, Z, smul_zero]⟩
  refine ⟨_, Y, y1, y0, ?_, ?_⟩
  --> ⊢ ‖Y - (T z - l • z)‖ ≤ 1.268 * ρ + u * 0.75 ∧ |(ζ (T Y - l • Y)).d| ≤ ρ * (1.752 * ρ + u * 0.75)
  · obtain ⟨e, e0, e1, -⟩ := quo O.hn O.ha.norm
    --> e : R4;  e0 : e * ζ z = ζ (T z - l • z);  e1 : ‖e‖ ≤ 1.011 * (4 * a)
    have e2 := O.le e1 O.hz
    --> e2 : ‖e • z‖ ≤ 1.011 * (4 * a) * (1.03 * 2)
    have e3 := norm_sub_le_of_le O.hR e2
    --> e3 : ‖T z - l • z - e • z‖ ≤ ρ + 1.011 * (4 * a) * (1.03 * 2)
    have y2 := O.le l1 (le_refl ‖Y‖)
    --> y2 : ‖(l * (1 + d) - 1) • Y‖ ≤ 4e-8 * (1.03 * ‖Y‖)
    obtain ⟨U, rfl⟩ : ∃ U, U + (T z - l • z - e • z) = Y := ⟨_, sub_add_cancel _ _⟩
    --> ⊢ ‖U + (T z - l • z - e • z) - (T z - l • z)‖ ≤ 1.268 * ρ + u * 0.75 ∧ |(ζ (T (U + (T z - l • z - e • z)) - l • (U + (T z - l • z - e • z)))).d| ≤ ρ * (1.752 * ρ + u * 0.75)
    grw [norm_add_le, e3] at y2
    --> y2 : ‖(l * (1 + d) - 1) • (U + (T z - l • z - e • z))‖ ≤ 4e-8 * (1.03 * (‖U‖ + (ρ + 1.011 * (4 * a) * (1.03 * 2))))
    have y3 := norm_sub_le_of_le (norm_sub_le_of_le e2 y2)
      (O.le (c := l) (s := 2) (by linarith [O.hl, norm_sub_norm_le l 1, norm_one (α := R4)]) (O.le d1 O.hz))
    --> y3 : ‖e • z - (l * (1 + d) - 1) • (U + (T z - l • z - e • z)) - l • d • z‖ ≤ 1.011 * (4 * a) * (1.03 * 2) + 4e-8 * (1.03 * (‖U‖ + (ρ + 1.011 * (4 * a) * (1.03 * 2)))) + 2 * (1.03 * (1.011 * (4.2 * (ρ * t + a)) * (1.03 * 2)))
    replace y3 := le_trans (a := ‖U - T X‖) (congrArg norm (by rw [map_add] at y1; linear_combination (norm := module) -y1)).le y3
    --> y3 : ‖U - T X‖ ≤ …
    obtain ⟨c1, c2⟩ := O.con X U _ _ (by simpa [e0] using y0) K.1 le_rfl
    --> c1 : ‖U‖ ≤ 0.7006 * (1.268 * ρ + u) + 0.3796 * ρ + 2 * ‖U - T X‖
    --> c2 : |(ζ (T U - l • U)).d| ≤ ρ * (0.3708 * (1.268 * ρ + u) + 0.2815 * ρ + 2 * ‖U - T X‖)
    constructor
    --> ⊢ ‖U + (T z - l • z - e • z) - (T z - l • z)‖ ≤ 1.268 * ρ + u * 0.75
    · grw [show U + (T z - l • z - e • z) - (T z - l • z) = U - e • z by abel, norm_sub_le]; /-> ⊢ ‖U‖ + ‖e • z‖ ≤ 1.268 * ρ + u * 0.75 -/ linarith
    --> ⊢ |(ζ (T (U + (T z - l • z - e • z)) - l • (U + (T z - l • z - e • z)))).d| ≤ ρ * (1.752 * ρ + u * 0.75)
    generalize T z - l • z - e • z = R at e3 ⊢
    --> R : H;  e3 : ‖R‖ ≤ ρ + 1.011 * (4 * a) * (1.03 * 2)
    --> ⊢ |(ζ (T (U + R) - l • (U + R))).d| ≤ ρ * (1.752 * ρ + u * 0.75)
    grw [T.map_add, smul_add, add_sub_add_comm, map_add, R4.add_add_d, abs_add_le, c2, O.hL2, ← mul_add]
    --> ⊢ ρ * (0.3708 * (1.268 * ρ + u) + 0.2815 * ρ + 2 * ‖U - T X‖ + ‖R‖) ≤ ρ * (1.752 * ρ + u * 0.75)
    gcongr _ * ?_; /-> ⊢ 0.3708 * (1.268 * ρ + u) + 0.2815 * ρ + 2 * ‖U - T X‖ + ‖R‖ ≤ 1.752 * ρ + u * 0.75 -/ linarith
  --> ⊢ Cum (l * (1 + d)) (mean l) … …
  have s2 := mul_le_mul_of_nonneg_right s1 (add_nonneg ρt a0)
  --> s2 : (ρ * t + a) * (ρ * t + a) ≤ 3e-9 * (ρ * t + a)
  obtain ⟨-, e1, -, e2⟩ := (Le4.of d2).add O.ha
  --> e1 : |(d - (ζ (T z - l • z) + ζ (T X - l • X)) + ζ (T z - l • z)).b| ≤ 1.011 * (4.2 * (ρ * t + a)) * 104e-5 + a
  --> e2 : |(d - (ζ (T z - l • z) + ζ (T X - l • X)) + ζ (T z - l • z)).d| ≤ 1.011 * (4.2 * (ρ * t + a)) * 104e-5 + a
  have f1 := O.hL1 X
  --> f1 : |(ζ (T X - l • X)).b| ≤ 1563e-5 * ρ * ‖X‖
  have f2 := K.2
  --> f2 : |(ζ (T X - l • X)).d| ≤ ρ * (1.752 * ρ + u)
  have := sq_nonneg ρ
  --> this : 0 ≤ ρ ^ 2
  grw [k] at f1
  --> f1 : |(ζ (T X - l • X)).b| ≤ 1563e-5 * ρ * t
  simp only [abs_le, R4.sub, R4.add_add_b, R4.add_add_d] at e1 e2 f1 f2
  --> e1 : -(… + a) ≤ d.b - ((ζ (T z - l • z)).b + (ζ (T X - l • X)).b) + (ζ (T z - l • z)).b ∧ d.b - ((ζ (T z - l • z)).b + (ζ (T X - l • X)).b) + (ζ (T z - l • z)).b ≤ 1.011 * (4.2 * (ρ * t + a)) * 104e-5 + a
  --> e2 : -(… + a) ≤ d.d - ((ζ (T z - l • z)).d + (ζ (T X - l • X)).d) + (ζ (T z - l • z)).d ∧ d.d - ((ζ (T z - l • z)).d + (ζ (T X - l • X)).d) + (ζ (T z - l • z)).d ≤ 1.011 * (4.2 * (ρ * t + a)) * 104e-5 + a
  --> f1 : -(1563e-5 * ρ * t) ≤ (ζ (T X - l • X)).b ∧ (ζ (T X - l • X)).b ≤ 1563e-5 * ρ * t
  --> f2 : -(ρ * (1.752 * ρ + u)) ≤ (ζ (T X - l • X)).d ∧ (ζ (T X - l • X)).d ≤ ρ * (1.752 * ρ + u)
  refine (Cum.mul (m := mean l) (η := 0) ⟨by simpa using ((Le4.of O.hl).cum (by norm_num)).1, by simp, le_rfl⟩
    ((Le4.of d1).cum (by linarith))).mono ?_ (by linarith)
  --> ⊢ |mean l + d.b - mean l| + (0 + 1.25 * (1.011 * (4.2 * (ρ * t + a))) ^ 2) ≤ 455e-4 * ρ ^ 2 + 1.01 * a + 1e-9 * u
  rw [← le_sub_iff_add_le, abs_le]; /-> ⊢ -(… - (0 + 1.25 * (1.011 * (4.2 * (ρ * t + a))) ^ 2)) ≤ mean l + d.b - mean l ∧ mean l + d.b - mean l ≤ 455e-4 * ρ ^ 2 + 1.01 * a + 1e-9 * u - (0 + 1.25 * (1.011 * (4.2 * (ρ * t + a))) ^ 2) -/ constructor <;> linarith

theorem Orbit.main (P : Par ρ a) {s e η v : ℝ} (hη : η = 0.0455 * ρ ^ 2 + 1.01 * a)
    (hv : v = vari l + 1.7621 * ρ ^ 2 + 1.01 * a) (v0 : 0 < v) (v1 : v ≤ 1e-9) (η1 : η ≤ v / 3) (hs : s ≤ 0.8)
    (he : e + mean l ≤ 1.407) (M : ∀ n : ℕ, ∃ f, ξ (T^[n] x) = mk4 f ∧ f 1 0 = f 0 1 ∧
      Temple (s + n * e - groundEnergy (n + 1)) (f 1 1) (f 0 1) (f 0 0)) :
    e + mean l - η - 0.5329 * v ≤ value ∧ value ≤ e + mean l + η := by
  have ⟨ρ1, a0, _⟩ := P
  --> ρ1 : ρ ≤ 1e-9;  a0 : 0 ≤ a;  a1✝ : a ≤ 1e-9 * ρ
  have ρ0 := (norm_nonneg _).trans O.hR
  --> ρ0 : 0 ≤ ρ
  obtain ⟨b, b0, b1, b2⟩ := quo O.hn (norm_sub_le_of_le O.hc O.hn)
  --> b : R4;  b0 : b * ζ z = ζ x - 1 - (ζ z - 1);  b1 : ‖b‖ ≤ 1.011 * (26e-4 + 103e-5)
  --> b2 : ‖b - (ζ x - 1 - (ζ z - 1))‖ ≤ 1.011 * (26e-4 + 103e-5) * 103e-5
  obtain ⟨w, w0, w1, -⟩ := quo O.hc (norm_sub_le_of_le O.hn O.hc)
  --> w : R4;  w0 : w * ζ x = ζ z - 1 - (ζ x - 1);  w1 : ‖w‖ ≤ 1.011 * (103e-5 + 26e-4)
  have I (n : ℕ) : ∃ (c : R4) (X : H), T^[n] x = ((1 + b) * c) • (z + X) ∧ ζ X = 0 ∧
      (‖X - (T z - l • z)‖ ≤ 1.268 * ρ + 1.82 * 0.75 ^ n ∧ |(ζ (T X - l • X)).d| ≤ ρ * (1.752 * ρ + 1.82 * 0.75 ^ n)) ∧
      Cum c (n * mean l) (n * η + 1e-8 * (1 - 0.75 ^ n)) (n * v + 1e-8 * (1 - 0.75 ^ n)) := by
    induction n with
    | zero =>
      --> ⊢ ∃ c X, (⇑T)^[0] x = ((1 + b) * c) • (z + X) ∧ ζ X = 0 ∧ (‖X - (T z - l • z)‖ ≤ 1.268 * ρ + 1.82 * 0.75 ^ 0 ∧ |(ζ (T X - l • X)).d| ≤ ρ * (1.752 * ρ + 1.82 * 0.75 ^ 0)) ∧ Cum c (↑0 * mean l) (↑0 * η + 1e-8 * (1 - 0.75 ^ 0)) (↑0 * v + 1e-8 * (1 - 0.75 ^ 0))
      obtain ⟨i, i0, -⟩ := quo O.hc norm_one.le
      --> i : R4;  i0 : i * ζ x = 1
      have : (1 + b) * (1 + w) = 1 := by linear_combination i * ((1 + b) * w0 + b0) - (b + w + b * w) * i0
      refine ⟨1, (1 + w) • x - z, by simp [smul_smul, this], by simp; linear_combination w0, ?_, by simp [Cum, mean, vari]⟩
      --> ⊢ ‖(1 + w) • x - z - (T z - l • z)‖ ≤ 1.268 * ρ + 1.82 * 0.75 ^ 0 ∧ |(ζ (T ((1 + w) • x - z) - l • ((1 + w) • x - z))).d| ≤ ρ * (1.752 * ρ + 1.82 * 0.75 ^ 0)
      have : ‖(1 + w) • x - z‖ ≤ 1.819 := by
        grw [show (1 + w) • x - z = x - z + w • (x - z) + w • z by module, norm_add₃_le, O.le w1 O.hx, O.le w1 O.hz, O.hx]
        --> ⊢ 1.8 + 1.011 * (103e-5 + 26e-4) * (1.03 * 1.8) + 1.011 * (103e-5 + 26e-4) * (1.03 * 2) ≤ 1.819
        norm_num
      grw [norm_sub_le, O.hL2, this, O.hR]
      --> ⊢ 1.819 + ρ ≤ 1.268 * ρ + 1.82 * 0.75 ^ 0 ∧ ρ * 1.819 ≤ ρ * (1.752 * ρ + 1.82 * 0.75 ^ 0)
      exact ⟨by linarith, by gcongr; /-> ⊢ 1.819 ≤ 1.752 * ρ + 1.82 * 0.75 ^ 0 -/ linarith⟩
    | succ n ih =>
      --> ih : ∃ c X, (⇑T)^[n] x = ((1 + b) * c) • (z + X) ∧ ζ X = 0 ∧ (‖X - (T z - l • z)‖ ≤ 1.268 * ρ + 1.82 * 0.75 ^ n ∧ |(ζ (T X - l • X)).d| ≤ ρ * (1.752 * ρ + 1.82 * 0.75 ^ n)) ∧ Cum c (↑n * mean l) (↑n * η + 1e-8 * (1 - 0.75 ^ n)) (↑n * v + 1e-8 * (1 - 0.75 ^ n))
      --> ⊢ ∃ c X, (⇑T)^[n + 1] x = ((1 + b) * c) • (z + X) ∧ ζ X = 0 ∧ (‖X - (T z - l • z)‖ ≤ 1.268 * ρ + 1.82 * 0.75 ^ (n + 1) ∧ |(ζ (T X - l • X)).d| ≤ ρ * (1.752 * ρ + 1.82 * 0.75 ^ (n + 1))) ∧ Cum c (↑(n + 1) * mean l) (↑(n + 1) * η + 1e-8 * (1 - 0.75 ^ (n + 1))) (↑(n + 1) * v + 1e-8 * (1 - 0.75 ^ (n + 1)))
      obtain ⟨c, X, e, h, k, K⟩ := ih
      --> he : e✝ + mean l ≤ 1.407
      --> M : ∀ (n : ℕ), ∃ f, ξ ((⇑T)^[n] x) = mk4 f ∧ f 1 0 = f 0 1 ∧ Temple (s + ↑n * e✝ - groundEnergy (n + 1)) (f 1 1) (f 0 1) (f 0 0)
      --> c : R4;  X : H;  e : (⇑T)^[n] x = ((1 + b) * c) • (z + X);  h : ζ X = 0
      --> k : ‖X - (T z - l • z)‖ ≤ 1.268 * ρ + 1.82 * 0.75 ^ n ∧ |(ζ (T X - l • X)).d| ≤ ρ * (1.752 * ρ + 1.82 * 0.75 ^ n)
      --> K : Cum c (↑n * mean l) (↑n * η + 1e-8 * (1 - 0.75 ^ n)) (↑n * v + 1e-8 * (1 - 0.75 ^ n))
      have p0 : (0 : ℝ) ≤ 0.75 ^ n := by positivity
      have p1 : (0.75 : ℝ) ^ n ≤ 1 := pow_le_one₀ (by norm_num) (by norm_num)
      rw [pow_succ, Nat.cast_succ]
      --> ⊢ ∃ c X, … ∧ ζ X = 0 ∧ (‖X - (T z - l • z)‖ ≤ 1.268 * ρ + 1.82 * (0.75 ^ n * 0.75) ∧ |(ζ (T X - l • X)).d| ≤ ρ * (1.752 * ρ + 1.82 * (0.75 ^ n * 0.75))) ∧ Cum c ((↑n + 1) * mean l) ((↑n + 1) * η + 1e-8 * (1 - 0.75 ^ n * 0.75)) ((↑n + 1) * v + 1e-8 * (1 - 0.75 ^ n * 0.75))
      generalize (0.75 : ℝ) ^ n = p at *
      --> p : ℝ
      --> k : ‖X - (T z - l • z)‖ ≤ 1.268 * ρ + 1.82 * p ∧ |(ζ (T X - l • X)).d| ≤ ρ * (1.752 * ρ + 1.82 * p)
      --> K : Cum c (↑n * mean l) (↑n * η + 1e-8 * (1 - p)) (↑n * v + 1e-8 * (1 - p));  p0 : 0 ≤ p;  p1 : p ≤ 1
      --> ⊢ ∃ c X, … ∧ ζ X = 0 ∧ (‖X - (T z - l • z)‖ ≤ 1.268 * ρ + 1.82 * (p * 0.75) ∧ |(ζ (T X - l • X)).d| ≤ ρ * (1.752 * ρ + 1.82 * (p * 0.75))) ∧ Cum c ((↑n + 1) * mean l) ((↑n + 1) * η + 1e-8 * (1 - p * 0.75)) ((↑n + 1) * v + 1e-8 * (1 - p * 0.75))
      obtain ⟨d, Y, e', h', k', K'⟩ := O.step P h (by linarith) (by linarith) k
      --> d : R4;  Y : H;  e' : T (z + X) = d • (z + Y);  h' : ζ Y = 0
      --> k' : ‖Y - (T z - l • z)‖ ≤ 1.268 * ρ + 1.82 * p * 0.75 ∧ |(ζ (T Y - l • Y)).d| ≤ ρ * (1.752 * ρ + 1.82 * p * 0.75)
      --> K' : Cum d (mean l) (455e-4 * ρ ^ 2 + 1.01 * a + 1e-9 * (1.82 * p)) (vari l + 1.7621 * ρ ^ 2 + 1.01 * a + 11e-10 * (1.82 * p))
      refine ⟨c * d, Y, by rw [Function.iterate_succ_apply', e, map_smul, e', smul_smul, mul_assoc], h', by rwa [← mul_assoc], (K.mul K').mono ?_ (by linarith)⟩
      --> ⊢ |↑n * mean l + mean l - (↑n + 1) * mean l| + (↑n * η + 1e-8 * (1 - p) + (455e-4 * ρ ^ 2 + 1.01 * a + 1e-9 * (1.82 * p))) ≤ (↑n + 1) * η + 1e-8 * (1 - p * 0.75)
      rw [add_one_mul, sub_self, abs_zero]; /-> ⊢ 0 + (↑n * η + 1e-8 * (1 - p) + (455e-4 * ρ ^ 2 + 1.01 * a + 1e-9 * (1.82 * p))) ≤ (↑n + 1) * η + 1e-8 * (1 - p * 0.75) -/ linarith
  have B := Le4.of (near_mul (x := 1 + b) (δ := 0.00368) (by simp; linarith) O.hc' 0.0063)
  --> B : Le4 ((1 + b) * ξ z - 1) 63e-4
  have Bd : ((1 + b) * ξ z - 1).d ≤ 0.00366 := by
    have := (abs_le.1 (Le4.of (norm_add_le_of_le b2 (norm_mul_le_of_le b1 O.hc'))).2.2.2).2
    --> this : (b - (ζ x - 1 - (ζ z - 1)) + b * (ξ z - 1)).d ≤ 1.011 * (26e-4 + 103e-5) * 103e-5 + 1.011 * (26e-4 + 103e-5) * 26e-4
    simp at this ⊢; /-> this : b.d - ((ζ x).d - (ζ z).d) + (b.a * (ξ z).d + b.b * (ξ z).c + b.c * (ξ z).b + b.d * ((ξ z).a - 1)) ≤ …  ⊢ (1 + b.a) * (ξ z).d + b.b * (ξ z).c + b.c * (ξ z).b + b.d * (ξ z).a ≤ 366e-5 -/ linarith only [this, O.hd]
  have K0 := B.cum (by norm_num)
  --> K0 : Cum (1 + ((1 + b) * ξ z - 1)) ((1 + b) * ξ z - 1).b (1.25 * 63e-4 ^ 2) (((1 + b) * ξ z - 1).d + 2.8125 * 63e-4 ^ 2)
  rw [add_sub_cancel] at K0
  --> K0 : Cum ((1 + b) * ξ z) ((1 + b) * ξ z - 1).b (1.25 * 63e-4 ^ 2) (((1 + b) * ξ z - 1).d + 2.8125 * 63e-4 ^ 2)
  refine branch (s := s + mean ((1 + b) * ξ z)) v0 v1 (by rw [hη]; positivity) η1
    (by linarith [(abs_le.1 K0.2.1).2, (abs_le.1 B.2.1).2]) he fun n n0 => ?_
  --> n : ℕ;  n0 : n ≥ 10
  --> ⊢ ∃ x, ∃ d ≤ 0.25, (100 ≤ n → d ≤ 1e-7) ∧ |x - (s + mean ((1 + b) * ξ z) + ↑n * (e + mean l) - groundEnergy (n + 1))| ≤ ↑n * η + d ∧ 0 ≤ x ∧ 2 * x ≤ ↑n * v + 378e-5 + 1.25 * d + x ^ 2
  obtain ⟨c, X, e1, h, ⟨k, -⟩, K⟩ := I n
  --> c : R4;  X : H;  e1 : (⇑T)^[n] x = ((1 + b) * c) • (z + X);  h : ζ X = 0
  --> K : Cum c (↑n * mean l) (↑n * η + 1e-8 * (1 - 0.75 ^ n)) (↑n * v + 1e-8 * (1 - 0.75 ^ n))
  --> k : ‖X - (T z - l • z)‖ ≤ 1.268 * ρ + 1.82 * 0.75 ^ n
  replace k : ‖X‖ ≤ 1.82 * 0.75 ^ n + 3e-9 := by linarith [O.hR, norm_sub_norm_le X (T z - l • z)]
  obtain ⟨f, f1, f2, f3⟩ := M n
  --> f : ℕ → ℕ → ℝ;  f1 : ξ ((⇑T)^[n] x) = mk4 f;  f2 : f 1 0 = f 0 1
  --> f3 : Temple (s + ↑n * e - groundEnergy (n + 1)) (f 1 1) (f 0 1) (f 0 0)
  have L := O.hξ X
  --> L : Le4 (ξ X - ζ X) (1.8 * (1.03 * ‖X‖))
  rw [h, sub_zero] at L
  --> L : Le4 (ξ X) (1.8 * (1.03 * ‖X‖))
  obtain ⟨d, d0, -, d1⟩ := quo O.hc' L.norm
  --> d : R4;  d0 : d * ξ z = ξ X;  d1 : ‖d - ξ X‖ ≤ 1.011 * (4 * (1.8 * (1.03 * ‖X‖))) * 26e-4
  have D := (Le4.of d1).add L
  --> D : Le4 (d - ξ X + ξ X) (1.011 * (4 * (1.8 * (1.03 * ‖X‖))) * 26e-4 + 1.8 * (1.03 * ‖X‖))
  have p0 : (0 : ℝ) ≤ 0.75 ^ n := by positivity
  have p1 {m} (h : m ≤ n) : (0.75 : ℝ) ^ n ≤ 0.75 ^ m := pow_le_pow_of_le_one (by norm_num) (by norm_num) h
  generalize (0.75 : ℝ) ^ n = p at *
  --> p : ℝ;  K : Cum c (↑n * mean l) (↑n * η + 1e-8 * (1 - p)) (↑n * v + 1e-8 * (1 - p))
  --> k : ‖X‖ ≤ 1.82 * p + 3e-9;  p0 : 0 ≤ p;  p1 : ∀ {m : ℕ}, m ≤ n → p ≤ 0.75 ^ m
  rw [sub_add_cancel] at D
  --> D : Le4 d (1.011 * (4 * (1.8 * (1.03 * ‖X‖))) * 26e-4 + 1.8 * (1.03 * ‖X‖))
  generalize hδ : (_ : ℝ) + 1.8 * (1.03 * ‖X‖) = δ at D
  --> δ : ℝ;  hδ : 1.011 * (4 * (1.8 * (1.03 * ‖X‖))) * 26e-4 + 1.8 * (1.03 * ‖X‖) = δ;  D : Le4 d δ
  have δ1 : δ ≤ 0.195 := by linarith [p1 n0]
  have δ0 := (abs_nonneg _).trans D.1
  --> δ0 : 0 ≤ δ
  have δ2 := mul_le_mul_of_nonneg_right δ1 δ0
  --> δ2 : δ * δ ≤ 0.195 * δ
  have K1 := (Cum.mul (m := mean ((1 + b) * ξ z)) (η := 0) ⟨K0.1, by simp, K0.2.2⟩ K).mul (D.cum (by linarith))
  --> K1 : Cum ((1 + b) * ξ z * c * (1 + d)) (mean ((1 + b) * ξ z) + ↑n * mean l + d.b) (0 + (↑n * η + 1e-8 * (1 - p)) + 1.25 * δ ^ 2) (((1 + b) * ξ z - 1).d + 2.8125 * 63e-4 ^ 2 + (↑n * v + 1e-8 * (1 - p)) + (d.d + 2.8125 * δ ^ 2))
  rw [show (1 + b) * ξ z * c * (1 + d) = mk4 f by rw [← f1, e1, map_smul, map_add, ← d0, smul_eq_mul]; ring] at K1
  --> K1 : Cum (mk4 f) … … …
  obtain ⟨x0, x1⟩ := f3.cum f2 K1.1
  --> x0 : 0 ≤ mean (mk4 f) + (s + ↑n * e - groundEnergy (n + 1))
  --> x1 : 2 * (mean (mk4 f) + (s + ↑n * e - groundEnergy (n + 1))) ≤ vari (mk4 f) + (mean (mk4 f) + (s + ↑n * e - groundEnergy (n + 1))) ^ 2
  simp only [Cum, Le4, abs_le] at K1 B D ⊢
  --> K1 : 0 < (mk4 f).a ∧ (-… ≤ mean (mk4 f) - (mean ((1 + b) * ξ z) + ↑n * mean l + d.b) ∧ mean (mk4 f) - (mean ((1 + b) * ξ z) + ↑n * mean l + d.b) ≤ 0 + (↑n * η + 1e-8 * (1 - p)) + 1.25 * δ ^ 2) ∧ vari (mk4 f) ≤ … + (d.d + 2.8125 * δ ^ 2)
  --> B : (-63e-4 ≤ ((1 + b) * ξ z - 1).a ∧ ((1 + b) * ξ z - 1).a ≤ 63e-4) ∧ (-63e-4 ≤ ((1 + b) * ξ z - 1).b ∧ ((1 + b) * ξ z - 1).b ≤ 63e-4) ∧ (-63e-4 ≤ ((1 + b) * ξ z - 1).c ∧ ((1 + b) * ξ z - 1).c ≤ 63e-4) ∧ -63e-4 ≤ ((1 + b) * ξ z - 1).d ∧ ((1 + b) * ξ z - 1).d ≤ 63e-4
  --> D : (-δ ≤ d.a ∧ d.a ≤ δ) ∧ (-δ ≤ d.b ∧ d.b ≤ δ) ∧ (-δ ≤ d.c ∧ d.c ≤ δ) ∧ -δ ≤ d.d ∧ d.d ≤ δ
  --> ⊢ ∃ x, ∃ d ≤ 0.25, (100 ≤ n → d ≤ 1e-7) ∧ (-(↑n * η + d) ≤ … ∧ x - (s + mean ((1 + b) * ξ z) + ↑n * (e + mean l) - groundEnergy (n + 1)) ≤ ↑n * η + d) ∧ …
  exact ⟨_, 1.25 * δ + 1e-8, by linarith, fun h => by linarith [p1 h], ⟨by linarith, by linarith⟩, x0, by linarith⟩

end W
end
end

section -- W.Sys


/-! From an approximate eigenvector of the transfer operator of a matrix product state to bounds on the energy. -/
open MeasureTheory Real Matrix Problem Finset
open scoped RealInnerProductSpace
noncomputable section
namespace W
variable {N : ℕ} {E K : Mat N} {c d : ℝ}

structure Op (E : Mat N) (c : ℝ) : Prop where
  p : 0 ≤ c
  l : ∀ M : Mat N, ‖E * M‖ ≤ c * ‖M‖
lemma Op.r (h : Op E c) (M : Mat N) : ‖M * E‖ ≤ c * ‖M‖ := by
  have := (le_abs_self _).trans (tr_le M (E * (M * E)ᵀ))
  --> this : (M * (E * (M * E)ᵀ)).trace ≤ ‖M‖ * ‖E * (M * E)ᵀ‖
  grw [h.l, norm_tr, ← mul_assoc, trace_mul_comm, ← mat_norm] at this
  --> this : ‖M * E‖ ^ 2 ≤ ‖M‖ * (c * ‖M * E‖)
  by_contra! k; /-> k : c * ‖M‖ < ‖M * E‖  ⊢ False -/ nlinarith [mul_nonneg h.p (norm_nonneg M)]
lemma Op.mul (h : Op E c) (k : Op K d) : Op (E * K) (c * d) :=
  ⟨mul_nonneg h.p k.p, fun M => by have := h.p; /-> this : 0 ≤ c  ⊢ ‖E * K * M‖ ≤ c * d * ‖M‖ -/ grw [mul_assoc, h.l, k.l, mul_assoc]⟩
lemma Op.one : Op (1 : Mat N) 1 := ⟨one_pos.le, by simp⟩
lemma Op.two (h : Op E 1.01) (e : E * E = 0) (i j : ℕ) (M : Mat N) : ‖E ^ i * M * E ^ j‖ ≤ 1.03 * ‖M‖ := by
  have (i : ℕ) : Op (E ^ i) 1.01 := ⟨h.p, fun M => by
    --> ⊢ ‖E ^ i * M‖ ≤ 1.01 * ‖M‖
    have := norm_nonneg M
    --> this : 0 ≤ ‖M‖
    rcases i with _ | _ | i <;> simp [pow_succ, mul_assoc (E ^ _) E E, e, h.l] <;> linarith⟩
  grw [(this j).r, (this i).l]; /-> ⊢ 1.01 * (1.01 * ‖M‖) ≤ 1.03 * ‖M‖ -/ linarith [norm_nonneg M]
lemma Op.lm (h : Op E 1.01) (e : E * E = 0) (i j : ℕ) (X : Fn N) : ‖lm (E ^ i) (E ^ j) X‖ ≤ 1.03 * ‖X‖ :=
  Fn.le (by norm_num) fun _ => h.two e i j _

lemma Grid.Mix.lm {Q : Grid} {X m} (h : Q.Mix m X) (c0 : 0 ≤ c) (k : ∀ M, ‖E * M * K‖ ≤ c * ‖M‖) : Q.Mix (c * m) (lm E K X) := by
  refine ⟨mul_nonneg c0 h.1, fun Y d d0 l => ?_⟩
  --> Y : Fn N;  d : ℝ;  d0 : 0 ≤ d
  --> l : ∀ (m : ℝ) (g : Ga) (M : Mat N), Q.Atom m g → |Q.err Y (g.t M)| ≤ d * (m * ‖M‖)
  --> ⊢ |Q.err Y ((W.lm E K) X)| ≤ d * (c * m)
  have e (X) : Q.err Y (W.lm E K X) = Q.err (W.lm Eᵀ Kᵀ Y) X := by
    simp [err, ← (Fn.int _ _).2, mat_inner, mul_assoc, trace_mul_comm K]
  rw [e, ← mul_assoc]
  --> ⊢ |Q.err ((W.lm Eᵀ Kᵀ) Y) X| ≤ d * c * m
  exact h.2 _ _ (by positivity) fun m g M a => by have := a.pos; grw [← e, lm_t, l _ _ _ a, k]; /-> h : Q.Mix m✝ X;  g : Ga;  M : Mat N;  a : Q.Atom m g;  this : 0 < m  ⊢ d * (m * (c * ‖M‖)) ≤ d * c * (m * ‖M‖) -/ linarith

def act (E : Mat N) (l : R4) (X : Fn N) : Fn N := l.a • X + l.b • lm 1 E X + l.c • lm E 1 X + l.d • lm E E X
def p4 (E : Mat N) (Y X : Fn N) : R4 := mk4 fun i j => ⟪rf Y, lm (E ^ i) (E ^ j) X⟫

lemma Op.p4 (h : Op E 1.01) (e : E * E = 0) {Y : Fn N} (k : ‖Y‖ ≤ c) (X) : Le4 (p4 E Y X) (c * (1.03 * ‖X‖)) := by
  refine ⟨?_, ?_, ?_, ?_⟩ <;> exact (pair_le _ _).trans (by grw [h.lm e, k])

def Mps (A : ℝ → Mat N) (E K : Mat N) (ε b : ℝ) : Prop := (∀ g, E * A g = A g * E) ∧
  ∀ n : ℕ, ∃ v, Jet (n * ε - 2 * b) v ∧ ∀ i < 2, ∀ j < 2, ∀ x,
    (E ^ j * K * E ^ i * path A K n x).trace = Om.indicator (fun x => v (2 - 2 * i) x * v (2 - 2 * j) x) x

theorem system {A : ℝ → Mat N} [Fact (Bm A)] {P m : Mat N} {z : Fn N} {l : R4} {f : Ga} {ε b ρ a η v : ℝ}
    (M : Mps A E K ε b) (h : Op E 1.01) (e : E * E = 0) (hP : Proj P) {G : Fn N → ℝ}
    (S : ∀ X, ∃ M, (∀ Y s t, G X ≤ s ^ 2 → G Y ≤ t ^ 2 → 0 ≤ s * t → |⟪rf Y, Tr A X - f.t (P * M * P)⟫| ≤ s * t) ∧
      (X = Tr A z - act E l z → ∀ Y, |⟪rf Y, Tr A X - f.t (P * M * P)⟫| ≤ 0.4412 * ρ * (0.8144 * ‖Y‖)) ∧
      |⟪rf (Tr A z - act E l z), Tr A X - f.t (P * M * P)⟫| ≤ 0.3593 * ρ * ‖X‖)
    (G0 : ∀ X, G X ≤ (0.8144 * ‖X‖) ^ 2) (G1 : G (Tr A z - act E l z) ≤ (0.5246 * ρ) ^ 2)
    (G2 : ‖lm P P (Tr A z - act E l z)‖ ≤ 0.0084 * ρ) (hd : (p4 E z (ga.t K)).d + (p4 E (ga.t K) z).d - (p4 E z z).d ≤ 0.00364)
    (top : ∀ K : Mat N, ‖P * K * P‖ ^ 2 = ∑ i ∈ range 2, ∑ j ∈ range 2, (E ^ i * m * E ^ j * K).trace ^ 2)
    (hκ : (f * f).i + 1.0562 ^ 2 * ∑ i ∈ range 2, ∑ j ∈ range 2, ‖lm (E ^ i) (E ^ j) (f.rf.t m - z)‖ ^ 2 ≤ 1.0562 ^ 2 * (f * f).i)
    (l0 : l.b = l.c) (hl : ‖l - 1‖ ≤ 1e-8) (hn : ‖p4 E z z - 1‖ ≤ 0.00103) (hc : ‖p4 E z (ga.t K) - 1‖ ≤ 0.0026)
    (hc' : ‖p4 E (ga.t K) z - 1‖ ≤ 0.0026) (hz : ‖z‖ ≤ 2) (hx : ‖ga.t K - z‖ ≤ 1.8)
    (hR : ‖Tr A z - act E l z‖ ≤ ρ) (hq : ‖lm 1 E (Tr A z - act E l z)‖ ≤ 0.01563 * ρ) (ha : Le4 (p4 E z (Tr A z - act E l z)) a)
    (par : Par ρ a) (hη : η = 0.0455 * ρ ^ 2 + 1.01 * a) (hv : v = vari l + 1.7621 * ρ ^ 2 + 1.01 * a)
    (ok : 0 < v ∧ v ≤ 1e-9 ∧ η ≤ v / 3 ∧ 1 - 2 * b ≤ 0.8 ∧ 1 + ε + mean l ≤ 1.407) :
    1 + ε + mean l - η - 0.5329 * v ≤ value ∧ value ≤ 1 + ε + mean l + η := by
  let _ : SMul R4 (Fn N) := ⟨act E⟩
  have sm (c : R4) (X : Fn N) : c • X = act E c X := rfl
  let _ : Module R4 (Fn N) := by
    apply Module.ofMinimalAxioms <;> intros <;> simp [sm, act, e] <;> module
  have cm {U V : Mat N} (u : ∀ g, U * A g = A g * U) (v : ∀ g, V * A g = A g * V) (X) : Tr A (lm U V X) = lm U V (Tr A X) :=
    Fn.ext fun y => ext_inner_left ℝ fun M => (Tr_at ..).2.symm.trans ((Tr_at X y (Uᵀ * M * Vᵀ) A).congr
      (fun z => by simp [mat_inner, mul_assoc, trace_mul_comm V, v, ← mul_assoc U (A _), u])
      (by simp [mat_inner, mul_assoc, trace_mul_comm V])).2
  have cp (i j : ℕ) := cm (fun g => Commute.pow_left (M.1 g) i) fun g => Commute.pow_left (M.1 g) j
  --> cp : ∀ (i j : ℕ) (X : Fn N), (Tr A) ((lm (E ^ i) (E ^ j)) X) = (lm (E ^ i) (E ^ j)) ((Tr A) X)
  let T : Fn N →ₗ[R4] Fn N := ⟨⟨Tr A, map_add _⟩, by simp [sm, act, cm, M.1]⟩
  let ζ (Y) : Fn N →ₗ[R4] R4 := ⟨⟨p4 E Y, by simp [R4.ext_iff, p4, inner_add_right]⟩, fun c X => by
    --> Y : Fn N;  c : R4;  X : Fn N
    --> ⊢ { toFun := p4 E Y, map_add' := ⋯ }.toFun (c • X) = (RingHom.id R4) c • { toFun := p4 E Y, map_add' := ⋯ }.toFun X
    ext <;> simp [p4, sm, act, e, inner_add_right, inner_smul_right]⟩
  have adj (X) : ζ z (T X - l • X) = p4 E (Tr A z - act E l z) X := by
    show p4 E z (Tr A X - act E l X) = _
    --> ⊢ p4 E z ((Tr A) X - act E l X) = p4 E ((Tr A) z - act E l z) X
    unfold p4; congr 1; ext i j
    --> i j : ℕ
    --> ⊢ ⟪rf z, (lm (E ^ i) (E ^ j)) ((Tr A) X - act E l X)⟫ = ⟪rf ((Tr A) z - act E l z), (lm (E ^ i) (E ^ j)) X⟫
    simp only [map_sub, ← cp, inner_sub_left, inner_sub_right, pair_Tr]
    --> ⊢ ⟪rf ((Tr A) z), (lm (E ^ i) (E ^ j)) X⟫ - ⟪rf z, (lm (E ^ i) (E ^ j)) (act E l X)⟫ = ⟪rf ((Tr A) z), (lm (E ^ i) (E ^ j)) X⟫ - ⟪rf (act E l z), (lm (E ^ i) (E ^ j)) X⟫
    simp [sm, act, inner_add_left, inner_add_right, inner_smul_left, inner_smul_right, ← pair_lm, ← pow_succ, ← pow_succ', l0]
    --> ⊢ l.a * ⟪rf z, (lm (E ^ i) (E ^ j)) X⟫ + l.c * ⟪rf z, (lm (E ^ i) (E ^ (j + 1))) X⟫ + l.c * ⟪rf z, (lm (E ^ (i + 1)) (E ^ j)) X⟫ = l.a * ⟪rf z, (lm (E ^ i) (E ^ j)) X⟫ + l.c * ⟪rf z, (lm (E ^ (i + 1)) (E ^ j)) X⟫ + l.c * ⟪rf z, (lm (E ^ i) (E ^ (j + 1))) X⟫
    ring
  refine Orbit.main (T := T) (ζ := ζ z) (ξ := ζ (ga.t K)) ⟨fun c X => ?_, hl, hn, hc, hc', hd, hz, hx, fun X => ?_, hR, ha,
    fun X => adj X ▸ h.p4 e hR X, fun X => ?_, fun X => ?_, fun X Y s d y0 hs hd => ?_⟩ par hη hv ok.1 ok.2.1 ok.2.2.1 ok.2.2.2.1 ok.2.2.2.2 fun n => ?_
  --> c : R4;  X : Fn N  ⊢ ‖c • X‖ ≤ ‖c‖ * (1.03 * ‖X‖)
  · have (i j : ℕ) (c : ℝ) := (norm_smul c _).trans_le (mul_le_mul_of_nonneg_left (h.lm e i j X) (abs_nonneg c))
    --> this : ∀ (i j : ℕ) (c : ℝ), ‖c • (lm (E ^ i) (E ^ j)) X‖ ≤ ‖c‖ * (1.03 * ‖X‖)
    simpa [sm, act, norm4, add_mul, add_assoc] using norm_add_le_of_le (norm_add_le_of_le (this 0 0 c.a) (this 0 1 c.b))
      (norm_add_le_of_le (this 1 0 c.c) (this 1 1 c.d))
  --> X : Fn N  ⊢ Le4 ((ζ (ga.t K)) X - (ζ z) X) (1.8 * (1.03 * ‖X‖))
  · show Le4 (p4 .. - p4 ..) _
    --> ⊢ Le4 (p4 E (ga.t K) X - p4 E z X) (1.8 * (1.03 * ‖X‖))
    simpa [p4, Le4, inner_sub_left] using h.p4 e hx X
  --> X : Fn N  ⊢ |((ζ z) (T X - l • X)).b| ≤ 1563e-5 * ρ * ‖X‖
  · grw [adj, ← hq, ← pair_le]; /-> ⊢ |(p4 E ((Tr A) z - act E l z) X).b| ≤ |⟪rf ((lm 1 E) ((Tr A) z - act E l z)), X⟫| -/ simp only [p4, mk4_co, pair_lm, pow_zero, pow_one, le_rfl]
  --> X : Fn N  ⊢ |((ζ z) (T X - l • X)).d| ≤ ρ * ‖X‖
  · grw [adj, ← hR, ← pair_le]; /-> ⊢ |(p4 E ((Tr A) z - act E l z) X).d| ≤ |⟪rf ((Tr A) z - act E l z), X⟫| -/ simp [p4]
  --> X Y : Fn N;  s d : ℝ;  y0 : (ζ z) Y = 0;  hs : ‖X - (T z - l • z)‖ ≤ s;  hd : ‖Y - T X‖ ≤ d
  --> ⊢ ‖Y‖ ≤ 0.7006 * s + 0.3796 * ρ + 2 * d ∧ |((ζ z) (T Y - l • Y)).d| ≤ ρ * (0.3708 * s + 0.2815 * ρ + 2 * d)
  · suffices k : ∀ M, ‖Y‖ ≤ 1.0562 * ‖Y - f.t (P * M * P)‖ by
      --> k : ∀ (M : Mat N), ‖Y‖ ≤ 1.0562 * ‖Y - f.t (P * M * P)‖
      rw [adj]
      --> ⊢ … ∧ |(p4 E ((Tr A) z - act E l z) Y).d| ≤ …
      change ‖X - (Tr A z - act E l z)‖ ≤ s at hs
      generalize Tr A z - act E l z = R at hs G1 G2 hR S
      --> R : Fn N;  hs : ‖X - R‖ ≤ s;  G1 : G R ≤ (0.5246 * ρ) ^ 2;  G2 : ‖(lm P P) R‖ ≤ 84e-4 * ρ
      --> hR : ‖R‖ ≤ ρ
      --> S : ∀ (X : Fn N), ∃ M, … ∧ (X = R → …) ∧ |⟪rf R, (Tr A) X - f.t (P * M * P)⟫| ≤ 0.3593 * ρ * ‖X‖
      --> ⊢ ‖Y‖ ≤ 0.7006 * s + 0.3796 * ρ + 2 * d ∧ |(p4 E R Y).d| ≤ ρ * (0.3708 * s + 0.2815 * ρ + 2 * d)
      obtain ⟨⟨M, u, -, u2⟩, K, v, v2, -⟩ := And.intro (S (X - R)) (S R)
      --> M✝ : Mps A E K✝ ε b;  hd✝ : (p4 E z (ga.t K✝)).d + (p4 E (ga.t K✝) z).d - (p4 E z z).d ≤ 364e-5
      --> hc : ‖p4 E z (ga.t K✝) - 1‖ ≤ 26e-4;  hc' : ‖p4 E (ga.t K✝) z - 1‖ ≤ 26e-4;  hx : ‖ga.t K✝ - z‖ ≤ 1.8
      --> hv : v✝ = vari l + 1.7621 * ρ ^ 2 + 1.01 * a
      --> ok : 0 < v✝ ∧ v✝ ≤ 1e-9 ∧ η ≤ v✝ / 3 ∧ 1 - 2 * b ≤ 0.8 ∧ 1 + ε + mean l ≤ 1.407;  M : Mat N
      --> u : ∀ (Y : Fn N) (s t : ℝ), G (X - R) ≤ s ^ 2 → G Y ≤ t ^ 2 → 0 ≤ s * t → |⟪rf Y, (Tr A) (X - R) - f.t (P * M * P)⟫| ≤ s * t
      --> u2 : |⟪rf R, (Tr A) (X - R) - f.t (P * M * P)⟫| ≤ 0.3593 * ρ * ‖X - R‖
      --> v : ∀ (Y : Fn N) (s t : ℝ), G R ≤ s ^ 2 → G Y ≤ t ^ 2 → 0 ≤ s * t → |⟪rf Y, (Tr A) R - f.t (P * K * P)⟫| ≤ s * t
      --> v2 : R = R → ∀ (Y : Fn N), |⟪rf Y, (Tr A) R - f.t (P * K * P)⟫| ≤ 0.4412 * ρ * (0.8144 * ‖Y‖)
      have ρ0 := (norm_nonneg _).trans hR
      --> ρ0 : 0 ≤ ρ
      have d0 := (norm_nonneg _).trans hd
      --> d0 : 0 ≤ d
      have s0 := (norm_nonneg _).trans hs
      --> s0 : 0 ≤ s
      have n {U : Fn N} {c} (c0 : 0 ≤ c) (h : ∀ Y, |⟪rf Y, U⟫| ≤ c * (0.8144 * ‖Y‖)) : ‖U‖ ≤ c * 0.8144 := by
        have := (le_abs_self _).trans (h (rf U))
        --> this : ⟪rf (rf U), U⟫ ≤ c * (0.8144 * ‖rf U‖)
        rw [show rf (rf U) = U by ext1; simp, norm_rf, real_inner_self_eq_norm_sq] at this; /-> this : ‖U‖ ^ 2 ≤ c * (0.8144 * ‖U‖) -/ nlinarith only [this, c0]
      have u1 := n (by positivity) fun Y => u Y _ _ (G0 _) (G0 _) (by positivity)
      --> u1 : ‖(Tr A) (X - R) - f.t (P * M * P)‖ ≤ 0.8144 * ‖X - R‖ * 0.8144
      have v1 := n (by positivity) (v2 rfl)
      --> v1 : ‖(Tr A) R - f.t (P * K * P)‖ ≤ 0.4412 * ρ * 0.8144
      have e : Y - T X + (Tr A (X - R) - f.t (P * M * P)) + (Tr A R - f.t (P * K * P)) = Y - f.t (P * (M + K) * P) := by
        simp [T, mul_add, add_mul]; /-> ⊢ Y - (Tr A) X + ((Tr A) X - (Tr A) R - f.t (P * M * P)) + ((Tr A) R - f.t (P * K * P)) = Y - (f.t (P * M * P) + f.t (P * K * P)) -/ abel
      have a := e ▸ norm_add_le_of_le (norm_add_le_of_le hd u1) v1
      --> ha : Le4 (p4 E z ((Tr A) z - act E l z)) a✝;  par : Par ρ a✝;  hη : η = 455e-4 * ρ ^ 2 + 1.01 * a✝
      --> hv : v✝ = vari l + 1.7621 * ρ ^ 2 + 1.01 * a✝
      --> a : ‖Y - f.t (P * (M + K) * P)‖ ≤ d + 0.8144 * ‖X - R‖ * 0.8144 + 0.4412 * ρ * 0.8144
      have b := (abs_add_three ..).trans (add_le_add_three (pair_le R (Y - T X)) u2 (v R _ _ G1 G1 (by positivity)))
      --> M✝ : Mps A E K✝ ε b✝
      --> ok : 0 < v✝ ∧ v✝ ≤ 1e-9 ∧ η ≤ v✝ / 3 ∧ 1 - 2 * b✝ ≤ 0.8 ∧ 1 + ε + mean l ≤ 1.407
      --> b : |⟪rf R, Y - T X⟫ + ⟪rf R, (Tr A) (X - R) - f.t (P * M * P)⟫ + ⟪rf R, (Tr A) R - f.t (P * K * P)⟫| ≤ ‖R‖ * ‖Y - T X‖ + 0.3593 * ρ * ‖X - R‖ + 0.5246 * ρ * (0.5246 * ρ)
      have c := pair_le (lm P P R) (f.t (P * (M + K) * P))
      --> c : |⟪rf ((lm P P) R), f.t (P * (M + K) * P)⟫| ≤ ‖(lm P P) R‖ * ‖f.t (P * (M + K) * P)‖
      rw [← pair_lm, lm_t, show P * (P * (M + K) * P) * P = P * (M + K) * P by simp only [mul_assoc, hP.m, hP.m']] at c
      --> c : |⟪rf R, f.t (P * (M + K) * P)⟫| ≤ ‖(lm P P) R‖ * ‖f.t (P * (M + K) * P)‖
      grw [← inner_add_right, ← inner_add_right, e, hR, hd, hs, inner_sub_right, ← abs_sub_abs_le_abs_sub] at b
      --> b : |⟪rf R, Y⟫| - |⟪rf R, f.t (P * (M + K) * P)⟫| ≤ ρ * d + 0.3593 * ρ * s + 0.5246 * ρ * (0.5246 * ρ)
      grw [hs] at a
      --> a : ‖Y - f.t (P * (M + K) * P)‖ ≤ d + 0.8144 * s * 0.8144 + 0.4412 * ρ * 0.8144
      grw [G2, norm_le_norm_add_norm_sub Y (f.t _), k (M + K), a] at c
      --> c : |⟪rf R, f.t (P * (M + K) * P)⟫| ≤ 84e-4 * ρ * (1.0562 * (d + 0.8144 * s * 0.8144 + 0.4412 * ρ * 0.8144) + (d + 0.8144 * s * 0.8144 + 0.4412 * ρ * 0.8144))
      refine ⟨by linarith [k (M + K)], ?_⟩
      --> ⊢ |(p4 E R Y).d| ≤ ρ * (0.3708 * s + 0.2815 * ρ + 2 * d)
      simp only [p4, mk4_co, pow_zero, lm_one]
      --> ⊢ |⟪rf R, Y⟫| ≤ ρ * (0.3708 * s + 0.2815 * ρ + 2 * d)
      linarith only [b, c, mul_nonneg ρ0 s0, mul_nonneg ρ0 d0, sq_nonneg ρ]
    intro M
    --> M : Mat N
    obtain ⟨K, k⟩ := Y.avg f
    --> M✝ : Mps A E K✝ ε b;  hd✝ : (p4 E z (ga.t K✝)).d + (p4 E (ga.t K✝) z).d - (p4 E z z).d ≤ 364e-5
    --> hc : ‖p4 E z (ga.t K✝) - 1‖ ≤ 26e-4;  hc' : ‖p4 E (ga.t K✝) z - 1‖ ≤ 26e-4;  hx : ‖ga.t K✝ - z‖ ≤ 1.8
    --> k : ∀ (M : Mat N), ⟪f.t M, Y⟫ = ⟪M, K⟫
    have : ‖P * K * P‖ ^ 2 ≤ (∑ i ∈ range 2, ∑ j ∈ range 2, ‖lm (E ^ i) (E ^ j) (f.rf.t m - z)‖ ^ 2) * ‖Y‖ ^ 2 := by
      simp only [top, sum_mul]
      --> ⊢ ∑ i ∈ range 2, ∑ j ∈ range 2, (E ^ i * m * E ^ j * K).trace ^ 2 ≤ ∑ x ∈ range 2, ∑ i ∈ range 2, ‖(lm (E ^ x) (E ^ i)) (f.rf.t m - z)‖ ^ 2 * ‖Y‖ ^ 2
      gcongr with i hi j hj
      --> i : ℕ;  hi : i ∈ range 2;  j : ℕ;  hj : j ∈ range 2
      --> ⊢ (E ^ i * m * E ^ j * K).trace ^ 2 ≤ ‖(lm (E ^ i) (E ^ j)) (f.rf.t m - z)‖ ^ 2 * ‖Y‖ ^ 2
      have : ⟪rf (lm (E ^ i) (E ^ j) z), Y⟫ = 0 := by
        obtain ⟨_, _, _, _⟩ := R4.ext_iff.1 y0
        --> left✝² : ((ζ z) Y).a = R4.a 0;  left✝¹ : ((ζ z) Y).b = R4.b 0;  left✝ : ((ζ z) Y).c = R4.c 0
        --> right✝ : ((ζ z) Y).d = R4.d 0
        rw [← pair_lm]; /-> ⊢ ⟪rf z, (lm (E ^ j) (E ^ i)) Y⟫ = 0 -/ fin_cases hi <;> fin_cases hj <;> assumption
      grw [← mul_pow, ← pair_le]
      --> ⊢ (E ^ i * m * E ^ j * K).trace ^ 2 ≤ |⟪rf ((lm (E ^ i) (E ^ j)) (f.rf.t m - z)), Y⟫| ^ 2
      simp [inner_sub_left, this, Ga.rf, k, mat_inner, mul_assoc]
    have f0 : 0 < (f * f).i := by have := (f * f).p; unfold Ga.i; /-> this : 0 < (f * f).c  ⊢ 0 < √(π / (f * f).c) * rexp ((f * f).b ^ 2 / (4 * (f * f).c) + (f * f).d) -/ positivity
    refine le_of_sq_le_sq (le_of_mul_le_mul_left ?_ f0) (by positivity)
    --> ⊢ (f * f).i * ‖Y‖ ^ 2 ≤ (f * f).i * (1.0562 * ‖Y - f.t (P * M * P)‖) ^ 2
    have q := sq_nonneg ‖(f * f).i • (P * M * P) - P * K * P‖
    --> q : 0 ≤ ‖(f * f).i • (P * M * P) - P * K * P‖ ^ 2
    rw [mul_pow, norm_sub_sq_real, ← real_inner_self_eq_norm_sq (f.t _), inner_t, real_inner_comm, k, real_inner_self_eq_norm_sq]
    --> ⊢ (f * f).i * ‖Y‖ ^ 2 ≤ (f * f).i * (1.0562 ^ 2 * (‖Y‖ ^ 2 - 2 * ⟪P * M * P, K⟫ + (f * f).i * ‖P * M * P‖ ^ 2))
    rw [norm_sub_sq_real, norm_smul_of_nonneg f0.le, real_inner_smul_left, hP.inner] at q
    --> q : 0 ≤ ((f * f).i * ‖P * M * P‖) ^ 2 - 2 * ((f * f).i * ⟪P * (P * M * P) * P, K⟫) + ‖P * K * P‖ ^ 2
    simp only [mul_assoc, hP.m, hP.m'] at q this ⊢
    --> q : 0 ≤ ((f * f).i * ‖P * (M * P)‖) ^ 2 - 2 * ((f * f).i * ⟪P * (M * P), K⟫) + ‖P * (K * P)‖ ^ 2
    --> this : ‖P * (K * P)‖ ^ 2 ≤ (∑ i ∈ range 2, ∑ j ∈ range 2, ‖(lm (E ^ i) (E ^ j)) (f.rf.t m - z)‖ ^ 2) * ‖Y‖ ^ 2
    --> ⊢ (f * f).i * ‖Y‖ ^ 2 ≤ (f * f).i * (1.0562 ^ 2 * (‖Y‖ ^ 2 - 2 * ⟪P * (M * P), K⟫ + (f * f).i * ‖P * (M * P)‖ ^ 2))
    linear_combination 1.0562 ^ 2 * (q + this) + ‖Y‖ ^ 2 * hκ
  --> n : ℕ
  --> ⊢ ∃ f, (ζ (ga.t K)) ((⇑T)^[n] (ga.t K)) = mk4 f ∧ f 1 0 = f 0 1 ∧ Temple (1 - 2 * b + ↑n * (1 + ε) - groundEnergy (n + 1)) (f 1 1) (f 0 1) (f 0 0)
  obtain ⟨v, J, k⟩ := M.2 n
  --> hv : v✝ = vari l + 1.7621 * ρ ^ 2 + 1.01 * a
  --> ok : 0 < v✝ ∧ v✝ ≤ 1e-9 ∧ η ≤ v✝ / 3 ∧ 1 - 2 * b ≤ 0.8 ∧ 1 + ε + mean l ≤ 1.407
  --> v : ℕ → V (n + 1) → ℝ;  J : Jet (↑n * ε - 2 * b) v
  --> k : ∀ i < 2, ∀ j < 2, ∀ (x : V (n + 1)), trace (E ^ j * K * E ^ i * path A K n x) = Om.indicator (fun x => v (2 - 2 * i) x * v (2 - 2 * j) x) x
  have I (i j) (hi : i < 2) (hj : j < 2) : Int (volume.restrict Om) (fun x => exp (-sq2 x) * (v (2 - 2 * i) x * v (2 - 2 * j) x))
      ⟪rf (ga.t K), lm (E ^ i) (E ^ j) ((Tr A)^[n] (ga.t K))⟫ := by
    rw [Int, ← IntegrableOn, ← integrable_indicator_iff om_open.measurableSet, ← integral_indicator om_open.measurableSet, pair_lm, lm_t]
    --> ⊢ Integrable (Om.indicator fun x => …) volume ∧ ∫ (x : V (n + 1)), Om.indicator (fun x => rexp (-sq2 x) * (v (2 - 2 * i) x * v (2 - 2 * j) x)) x ∂volume = ⟪rf (ga.t (E ^ j * K * E ^ i)), (⇑(Tr A))^[n] (ga.t K)⟫
    exact (path_int _ K A n).congr fun x => by rw [k i hi j hj, Set.indicator_mul_right _ (fun x => exp _)]
  refine ⟨fun i j => ⟪rf (ga.t K), lm (E ^ i) (E ^ j) ((Tr A)^[n] (ga.t K))⟫, rfl, (I 1 0 one_lt_two two_pos).2.symm.trans (Int.congr (I 0 1 two_pos one_lt_two) (e' := rfl)).2, ?_⟩
  --> ⊢ Temple … ((fun i j => ⟪rf (ga.t K), (lm (E ^ i) (E ^ j)) ((⇑(Tr A))^[n] (ga.t K))⟫) 1 1) ((fun i j => ⟪rf (ga.t K), (lm (E ^ i) (E ^ j)) ((⇑(Tr A))^[n] (ga.t K))⟫) 0 1) ((fun i j => ⟪rf (ga.t K), (lm (E ^ i) (E ^ j)) ((⇑(Tr A))^[n] (ga.t K))⟫) 0 0)
  convert! J.temple (I 1 1 one_lt_two one_lt_two) (I 0 1 two_pos one_lt_two) (I 0 0 two_pos two_pos) using 1
  --> ⊢ 1 - 2 * b + ↑n * (1 + ε) - groundEnergy (n + 1) = ↑n + 1 + (↑n * ε - 2 * b) - groundEnergy (n + 1)
  ring

def pat (F f s t : ℕ) : ℕ := if s + t + f % 3 = 2 ∧ (s ≠ 1 ∨ t ≠ 1 ∨ f = F) then if s = 1 ∨ t = 1 then 2 else 1 else 0
def ext {R : Type} [CommRing R] {χ} (w : ℕ → Matrix (Fin χ) (Fin N) R) (B : ℕ → Matrix (Fin χ) (Fin χ) R) (F f : ℕ) :=
  ∑ s ∈ range 3, (w s)ᵀ * ∑ t ∈ range 3, (pat F f s t : R) • (B (f / 3) * w t)

lemma sum_three {M : Type} [AddCommMonoid M] (f : ℕ → M) (G : ℕ) :
    ∑ i ∈ range (3 * G), f i = ∑ m ∈ range G, ∑ t ∈ range 3, f (3 * m + t) := by
  induction G with | zero => rfl | succ G ih => rw [mul_add, sum_range_add, ih, sum_range_succ _ G]

variable {χ G : ℕ} {w : ℕ → Matrix (Fin χ) (Fin N) ℝ} {B : ℕ → Mat χ}
lemma ext_symm {F f} (h : (B (f / 3))ᵀ = B (f / 3)) : (ext w B F f)ᵀ = ext w B F f := by
  simp [ext, Matrix.mul_sum, transpose_sum, h, Matrix.mul_assoc]
  --> ⊢ ∑ x ∈ range 3, ∑ i ∈ range 3, ↑(pat F f x i) • ((w i)ᵀ * (B (f / 3) * w x)) = ∑ x ∈ range 3, ∑ x_1 ∈ range 3, ↑(pat F f x x_1) • ((w x)ᵀ * (B (f / 3) * w x_1))
  rw [sum_comm]; congr! 4; unfold pat; /-> a✝¹ : x✝¹ ∈ range 3;  a✝ : x✝ ∈ range 3  ⊢ (if x✝ + x✝¹ + f % 3 = 2 ∧ (x✝ ≠ 1 ∨ x✝¹ ≠ 1 ∨ f = F) then if x✝ = 1 ∨ x✝¹ = 1 then 2 else 1 else 0) = if x✝¹ + x✝ + f % 3 = 2 ∧ (x✝¹ ≠ 1 ∨ x✝ ≠ 1 ∨ f = F) then if x✝¹ = 1 ∨ x✝ = 1 then 2 else 1 else 0 -/ grind

lemma Jet.congr {n} {u v : ℕ → V (n + 1) → ℝ} (J : Jet c u) (h : u 0 = v 0) (k : ∀ x, u 1 x = v 1 x ∧ u 2 x + (c - d) * u 0 x = v 2 x) : Jet d v :=
  ⟨h ▸ J.1, fun x => by rw [← h, ← (k x).1, J.p], fun x => by rw [← h, ← (k x).2, J.l]; ring, h ▸ J.b, h ▸ J.g⟩

lemma Jet.mul {n} {v : ℕ → V (n + 1) → ℝ} (J : Jet c v) (a : ℝ) : Jet c fun s x => a * v s x := by
  have := J.1
  --> this : ContDiff ℝ (↑⊤) (v 0)
  refine ⟨contDiff_const.mul this, fun x => ?_, fun x => ?_, J.b.const_mul_left a, fun j => (J.g j).const_mul_left a⟩
  --> x : V (n + 1)  ⊢ a * v 1 x = -pd 0 (fun x => a * v 0 x) x
  all_goals simp (disch := fun_prop) [pd_mul, J.p, J.l, ou, mul_left_comm _ a, ← mul_sub, ← Finset.mul_sum]

theorem mps {U V D : Mat N} {φ : ℕ → ℝ → ℝ} {ε b : ℝ} {l : Matrix (Fin χ) (Fin 1) ℝ} {r} (hN : N = 3 * χ)
    (u : V * U = 1) (d : D * ext w B (3 * G) (3 * G) = 1) (hB : ∀ m ≤ G, (B m)ᵀ = B m)
    (hE : ∀ s < 3, w s * Eᵀ = if s = 2 then w 0 else 0) (hφ : ∀ m, Good ε fun t => φ (3 * m + t)) (h0 : ∀ m < G, φ (3 * m) 0 = 0)
    (hr : r = b • ((w 0)ᵀ * l) + (w 2)ᵀ * l) : E * ext w B (3 * G) (3 * G) = ext w B (3 * G) (3 * G) * Eᵀ ∧
    Mps (fun g => U * (∑ f ∈ range (3 * G), cut (φ f) g • ext w B (3 * G) f) * (D * V)) (U * E * V) (U * (r * rᵀ) * (D * V)) ε b := by
  have hE' (s) (h : s < 3) := congrArg transpose (hE s h)
  --> hE' : ∀ s < 3, (w s * Eᵀ)ᵀ = (if s = 2 then w 0 else 0)ᵀ
  simp only [transpose_mul, transpose_transpose] at hE'
  --> hE' : ∀ s < 3, E * (w s)ᵀ = (if s = 2 then w 0 else 0)ᵀ
  have cm (f) : E * ext w B (3 * G) f = ext w B (3 * G) f * Eᵀ := by
    rcases (by omega : f % 3 = 0 ∨ f % 3 = 1 ∨ f % 3 = 2) with h | h | h <;>
    simp [ext, sum_range_succ, mul_add, Matrix.add_mul, Matrix.mul_assoc _ _ Eᵀ, ← Matrix.mul_assoc E, hE, hE', pat, h, -ite_smul]
  refine ⟨cm _, ?_⟩
  --> ⊢ Mps (fun g => (U * ∑ f ∈ range (3 * G), cut (φ f) g • ext w B (3 * G) f) * (D * V)) (U * E * V) (U * (r * rᵀ) * (D * V)) ε b
  obtain ⟨A, hA⟩ : ∃ A : ℝ → Mat N, ∀ g, ∑ f ∈ range (3 * G), cut (φ f) g • ext w B (3 * G) f = A g := ⟨_, fun _ => rfl⟩
  have As (g) : (A g)ᵀ = A g := by
    rw [← hA, transpose_sum]; congr! 1 with f h; /-> f : ℕ;  h : f ∈ range (3 * G)  ⊢ (cut (φ f) g • ext w B (3 * G) f)ᵀ = cut (φ f) g • ext w B (3 * G) f -/ rw [transpose_smul, ext_symm (hB _ (by grind))]
  have Ac (g) : E * A g = A g * Eᵀ := by simp [← hA, Matrix.mul_sum, Matrix.sum_mul, cm]
  have Cs := ext_symm (w := w) (F := 3 * G) (f := 3 * G) (hB _ (by omega))
  --> Cs : (ext w B (3 * G) (3 * G))ᵀ = ext w B (3 * G) (3 * G)
  have Cc := cm (3 * G)
  --> Cc : E * ext w B (3 * G) (3 * G) = ext w B (3 * G) (3 * G) * Eᵀ
  have Ce : ext w B (3 * G) (3 * G) = ∑ t : Fin 3, (if t = 1 then 2 else 1 : ℝ) • ((w (2 - t))ᵀ * B G) * w t := by
    simp [ext, sum_range_succ, Fin.sum_univ_three, pat, Matrix.mul_assoc]; /-> ⊢ (w 0)ᵀ * (B G * w 2) + 2 • ((w 1)ᵀ * (B G * w 1)) + (w 2)ᵀ * (B G * w 0) = (w 2)ᵀ * (B G * w 0) + 2 • ((w 1)ᵀ * (B G * w 1)) + (w 0)ᵀ * (B G * w 2) -/ abel
  generalize ext w B (3 * G) (3 * G) = C at *
  --> C : Matrix (Fin N) (Fin N) ℝ;  d : D * C = 1;  Cs : Cᵀ = C;  Cc : E * C = C * Eᵀ
  --> Ce : C = ∑ t, (if t = 1 then 2 else 1) • ((w (2 - ↑t))ᵀ * B G) * w ↑t
  have inv {n k : ℕ} {U V : Mat n} (h : V * U = 1) (M : Matrix (Fin n) (Fin k) ℝ) : V * (U * M) = M ∧ U * (V * M) = M := by
    simp [← Matrix.mul_assoc, h, mul_eq_one_comm.1 h]
  simp only [hA]
  --> ⊢ Mps (fun g => U * A g * (D * V)) (U * E * V) (U * (r * rᵀ) * (D * V)) ε b
  refine ⟨fun g => ?_, fun n => ?_⟩
  --> g : ℝ  ⊢ U * E * V * (fun g => U * A g * (D * V)) g = (fun g => U * A g * (D * V)) g * (U * E * V)
  · have := congr(D * $Cc * (D * V))
    --> this : D * (E * C) * (D * V) = D * (C * Eᵀ) * (D * V)
    simp only [mul_assoc, inv u, inv d] at this ⊢
    --> this : D * (E * V) = Eᵀ * (D * V)  ⊢ U * (E * (A g * (D * V))) = U * (A g * (D * (E * V)))
    rw [this, ← mul_assoc E, Ac, mul_assoc]
  --> n : ℕ
  --> ⊢ ∃ v, Jet (↑n * ε - 2 * b) v ∧ ∀ i < 2, ∀ j < 2, ∀ (x : W.V (n + 1)), trace ((U * E * V) ^ j * (U * (r * rᵀ) * (D * V)) * (U * E * V) ^ i * path (fun g => U * A g * (D * V)) (U * (r * rᵀ) * (D * V)) n x) = Om.indicator (fun x => v (2 - 2 * i) x * v (2 - 2 * j) x) x
  have key (s t : Fin 3) : w s * (D * (if t = 1 then 2 else 1 : ℝ) • ((w (2 - t))ᵀ * B G)) = if s = t then 1 else 0 := by
    revert s t
    --> ⊢ ∀ (s t : Fin 3), w ↑s * (D * (if t = 1 then 2 else 1) • ((w (2 - ↑t))ᵀ * B G)) = if s = t then 1 else 0
    suffices ∀ Z : Fin 3 → Matrix (Fin N) (Fin χ) ℝ, ∑ t, Z t * w t = 1 → ∀ s t : Fin 3, w s * Z t = if s = t then 1 else 0 from
      this _ (by simp only [← d, Ce, Matrix.mul_sum, Matrix.mul_assoc])
    --> ⊢ ∀ (Z : Fin 3 → Matrix (Fin N) (Fin χ) ℝ), ∑ t, Z t * w ↑t = 1 → ∀ (s t : Fin 3), w ↑s * Z t = if s = t then 1 else 0
    intro Z h s t
    --> Z : Fin 3 → Matrix (Fin N) (Fin χ) ℝ;  h : ∑ t, Z t * w ↑t = 1
    have := (mul_eq_one_comm_of_equiv (A := .of fun i (p : Fin 3 × Fin χ) => Z p.1 i p.2) (B := .of fun p => w p.1 p.2)
      (Fintype.equivOfCardEq (by simpa))).1 (by ext; /-> i✝ j✝ : Fin N  ⊢ ((of fun i p => Z p.1 i p.2) * of fun p => w (↑p.1) p.2) i✝ j✝ = 1 i✝ j✝ -/ simp [← h, mul_apply, Matrix.sum_apply, Fintype.sum_prod_type])
    --> this : ((of fun p => w (↑p.1) p.2) * of fun i p => Z p.1 i p.2) = 1
    ext i j; refine congr($this (s, i) (t, j)).trans ?_; /-> i j : Fin χ  ⊢ 1 (s, i) (t, j) = (if s = t then 1 else 0) i j -/ split_ifs <;> simp [one_apply, *]
  obtain ⟨Y, hY⟩ : ∃ Y : (ℕ → Matrix (Fin χ) (Fin 1) ℝ) → Matrix (Fin N) (Fin 1) ℝ, ∀ v, ∀ s < 3, w s * Y v = v s :=
    ⟨fun v => ∑ t : Fin 3, D * (if t = 1 then 2 else 1 : ℝ) • ((w (2 - t))ᵀ * B G) * v t, fun v s h => by
      --> v : ℕ → Matrix (Fin χ) (Fin 1) ℝ;  s : ℕ;  h : s < 3
      --> ⊢ w s * (fun v => ∑ t, D * (if t = 1 then 2 else 1) • ((w (2 - ↑t))ᵀ * B G) * v ↑t) v = v s
      simp only [Matrix.mul_sum, ← Matrix.mul_assoc _ _ (v _), key ⟨s, h⟩]
      --> ⊢ ∑ x, (if ⟨s, h⟩ = x then 1 else 0) * v ↑x = v s
      rw [Fintype.sum_eq_single ⟨s, h⟩] <;> simp +contextual [eq_comm]⟩
  obtain ⟨I, hI⟩ : ∃ I : Mat χ, I * B G = 1 := ⟨w 0 * D * (w 2)ᵀ, by simpa [Matrix.mul_assoc] using key 0 0⟩
  have hr' : C * Y (fun s => bvec b s • (I * l)) = r := by
    simp [Ce, Fin.sum_univ_three, Matrix.add_mul, Matrix.mul_assoc, hY, bvec, inv hI, hr, add_comm]
  obtain ⟨y, J, e⟩ : ∃ y : W.V (n + 1) → Matrix (Fin N) (Fin 1) ℝ, (∀ i, Jet (n * ε - b) fun s x => (w s * y x) i 0) ∧
      ∀ x, path (fun g => U * A g * (D * V)) (U * (r * rᵀ) * (D * V)) n x = Om.indicator (fun x => U * (C * y x * (C * y x)ᵀ) * (D * V)) x := by
    induction n with
    --> ⊢ ∃ y, (∀ (i : Fin χ), Jet (↑0 * ε - b) fun s x => (w s * y x) i 0) ∧ ∀ (x : W.V (0 + 1)), path (fun g => U * A g * (D * V)) (U * (r * rᵀ) * (D * V)) 0 x = …
    | zero => exact ⟨fun _ => Y fun s => bvec b s • (I * l), fun i => (Jet.zero b ((I * l) i 0)).congr (by simp [hY]) (by simp [hY]),
        by simp only [hr']; /-> ⊢ ∀ (x : W.V (0 + 1)), … = Om.indicator (fun x => U * (r * rᵀ) * (D * V)) x -/ simp [path, om_iff]⟩
    | succ n ih =>
      --> ih : ∃ y, (∀ (i : Fin χ), Jet (↑n * ε - b) fun s x => (w s * y x) i 0) ∧ ∀ (x : W.V (n + 1)), path (fun g => U * A g * (D * V)) (U * (r * rᵀ) * (D * V)) n x = Om.indicator (fun x => U * (C * y x * (C * y x)ᵀ) * (D * V)) x
      --> ⊢ ∃ y, (∀ (i : Fin χ), Jet (↑(n + 1) * ε - b) fun s x => (w s * y x) i 0) ∧ ∀ (x : W.V (n + 1 + 1)), path (fun g => U * A g * (D * V)) (U * (r * rᵀ) * (D * V)) (n + 1) x = …
      obtain ⟨y, J, e⟩ := ih
      --> y : W.V (n + 1) → Matrix (Fin N) (Fin 1) ℝ
      --> J : ∀ (i : Fin χ), Jet (↑n * ε - b) fun s x => (w s * y x) i 0
      --> e : ∀ (x : W.V (n + 1)), path (fun g => U * A g * (D * V)) (U * (r * rᵀ) * (D * V)) n x = Om.indicator (fun x => U * (C * y x * (C * y x)ᵀ) * (D * V)) x
      refine ⟨fun x => Y fun s => ∑ m : Fin G, I * B m * of fun i k => jmul (fun t => φ (3 * m + t) (gap 0 x)) (fun t => (w t * y (Fin.tail x)) i k) s,
        fun i => ?_, fun x => ?_⟩
      --> i : Fin χ
      --> ⊢ Jet (↑(n + 1) * ε - b) fun s x => (w s * (fun x => Y fun s => ∑ m, I * B ↑m * of fun i k => jmul (fun t => φ (3 * ↑m + t) (gap 0 x)) (fun t => (w t * y (Fin.tail x)) i k) s) x) i 0
      · refine (Jet.sum univ fun m : Fin G => .sum univ fun j => (J j).step (.sum {()} (fun _ => (I * B m) i j) fun _ => hφ m) (by simp [h0])).congr ?_ ?_
        --> ⊢ (fun x => ∑ i_1, ∑ i_2, jmul (fun x_1 => ∑ i_3 ∈ {()}, (I * B ↑i_1) i i_2 * φ (3 * ↑i_1 + x_1) (gap 0 x)) (fun x_1 => (w x_1 * y (Fin.tail x)) i_2 0) 0) = fun x => (w 0 * …) i 0
        all_goals simp [hY, Matrix.sum_apply, mul_apply (M := I * _), jmul, mul_assoc, mul_add, add_mul, mul_left_comm ((I * B _) i _), ← Finset.mul_sum, sum_add_distrib, sub_add_eq_add_sub]
      --> x : W.V (n + 1 + 1)
      --> ⊢ … = Om.indicator (fun x => U * (C * (fun x => Y fun s => ∑ m, I * B ↑m * of fun i k => jmul (fun t => φ (3 * ↑m + t) (gap 0 x)) (fun t => (w t * y (Fin.tail x)) i k) s) x * (C * (fun x => Y fun s => ∑ m, I * B ↑m * of fun i k => jmul (fun t => φ (3 * ↑m + t) (gap 0 x)) (fun t => (w t * y (Fin.tail x)) i k) s) x)ᵀ) * (D * V)) x
      by_cases o : Fin.tail x ∈ Om
      swap; /-> o : Fin.tail x ∉ Om -/ simp [path, e, om_tail (x := x), o]
      --> o : Fin.tail x ∈ Om
      by_cases g : 0 < gap 0 x
      swap; /-> g : ¬0 < gap 0 x -/ simp [path, om_tail, g, ← hA, cut]
      --> g : 0 < gap 0 x
      rw [path, e, Set.indicator_of_mem o, Set.indicator_of_mem (om_tail.2 ⟨g, o⟩), show C * Y _ = A (gap 0 x) * y (Fin.tail x) from ?_]
      --> ⊢ U * A (gap 0 x) * (D * V) * (U * (C * y (Fin.tail x) * (C * y (Fin.tail x))ᵀ) * (D * V)) * (U * A (gap 0 x) * (D * V)) = U * (A (gap 0 x) * y (Fin.tail x) * (A (gap 0 x) * y (Fin.tail x))ᵀ) * (D * V)
      · simp [Matrix.mul_assoc, inv u, inv d, As, Cs]
      --> ⊢ (C * …) = A (gap 0 x) * y (Fin.tail x)
      have (φ) (v : ℕ → Matrix (Fin χ) (Fin 1) ℝ) (s) : (of fun i k => jmul φ (v · i k) s) =
          match s with | 0 => φ 0 • v 0 | 1 => φ 1 • v 0 | _ => φ 2 • v 0 + (2 * φ 1) • v 1 + φ 0 • v 2 := by
        rcases s with _ | _ | s <;> rfl
      --> this : ∀ (φ : ℕ → ℝ) (v : ℕ → Matrix (Fin χ) (Fin 1) ℝ) (s : ℕ), (of fun i k => jmul φ (fun x => v x i k) s) = match s with | 0 => φ 0 • v 0 | 1 => φ 1 • v 0 | x => φ 2 • v 0 + (2 * φ 1) • v 1 + φ 0 • v 2
      rw [← hA, sum_three, sum_range]
      --> ⊢ … = (∑ i, ∑ t ∈ range 3, cut (φ (3 * ↑i + t)) (gap 0 x) • ext w B (3 * G) (3 * ↑i + t)) * y (Fin.tail x)
      simp [Ce, Fin.sum_univ_three, Matrix.add_mul, Matrix.mul_add, Matrix.mul_assoc, hY, inv hI, this, cut, g, ext, sum_range_succ, pat,
        Matrix.mul_sum, Matrix.sum_mul, smul_sum, ← sum_add_distrib, Nat.mul_add_div, (Fin.is_lt _).ne]
      congr! 1; /-> x✝ : Fin G;  a✝ : x✝ ∈ univ  ⊢ (long) -/ module
  refine ⟨fun s x => (lᵀ * (w s * y x)).trace + if s = 2 then b * (lᵀ * (w 0 * y x)).trace else 0, ?_, fun i hi j hj x => ?_⟩
  --> ⊢ Jet (↑n * ε - 2 * b) fun s x => (lᵀ * (w s * y x)).trace + if s = 2 then b * (lᵀ * (w 0 * y x)).trace else 0
  · refine (Jet.sum univ fun i => (J i).mul (l i 0)).congr ?_ ?_ <;> simp [trace, mul_apply (M := lᵀ), two_mul]
  --> i : ℕ;  hi : i < 2;  j : ℕ;  hj : j < 2;  x : W.V (n + 1)
  --> ⊢ … = Om.indicator (fun x => (fun s x => (lᵀ * (w s * y x)).trace + if s = 2 then b * (lᵀ * (w 0 * y x)).trace else 0) (2 - 2 * i) x * (fun s x => (lᵀ * (w s * y x)).trace + if s = 2 then b * (lᵀ * (w 0 * y x)).trace else 0) (2 - 2 * j) x) x
  by_cases o : x ∈ Om
  swap; simp [e, o]
  --> o : x ∈ Om
  have k (i) (h : i < 2) : (rᵀ * (Eᵀ ^ i * y x)).trace = (lᵀ * (w (2 - 2 * i) * y x)).trace + if 2 - 2 * i = 2 then b * (lᵀ * (w 0 * y x)).trace else 0 := by
    interval_cases i <;> simp [hr, Matrix.add_mul, Matrix.mul_assoc lᵀ, ← Matrix.mul_assoc (w _), hE, add_comm]
  simp only [e, Set.indicator_of_mem o, ← k, hi, hj]
  --> ⊢ trace (… * (U * (C * y x * (C * y x)ᵀ) * (D * V))) = (rᵀ * (Eᵀ ^ i * y x)).trace * (rᵀ * (Eᵀ ^ j * y x)).trace
  have c (i : ℕ) (M : Mat N) : E ^ i * (C * M) = C * (Eᵀ ^ i * M) := by
    rw [← mul_assoc, ← SemiconjBy.pow_right Cc.symm i, mul_assoc]
  rw [← trace_transpose (rᵀ * (Eᵀ ^ j * _)), show ∀ M K : Mat 1, M.trace * K.trace = (M * K).trace by simp [trace, mul_apply]]
  --> ⊢ … = (rᵀ * (Eᵀ ^ i * y x) * (rᵀ * (Eᵀ ^ j * y x))ᵀ).trace
  simp only [show ∀ i : ℕ, (U * E * V) ^ i = U * E ^ i * V from Units.conj_pow ⟨U, V, mul_eq_one_comm.1 u, u⟩ E]
  --> ⊢ trace (U * E ^ j * V * (U * (r * rᵀ) * (D * V)) * (U * E ^ i * V) * …) = …
  simp [Matrix.mul_assoc, inv u, inv d, Cs, c, trace_mul_comm U, trace_mul_comm (E ^ j), trace_mul_comm r, u]

end W
end
end

section -- W.Facts

namespace W
variable [h : Fact Facts]
theorem fM : type_of% h.1.1 := h.1.1
theorem fQ : type_of% h.1.2.1 := h.1.2.1
theorem fZ : type_of% h.1.2.2.1 := h.1.2.2.1
theorem fz : type_of% h.1.2.2.2.1 := h.1.2.2.2.1
theorem fN : type_of% h.1.2.2.2.2.1 := h.1.2.2.2.2.1
theorem fI : type_of% h.1.2.2.2.2.2.1 := h.1.2.2.2.2.2.1
theorem fW : type_of% h.1.2.2.2.2.2.2.1 := h.1.2.2.2.2.2.2.1
theorem fE : type_of% h.1.2.2.2.2.2.2.2.1 := h.1.2.2.2.2.2.2.2.1

-- Left out here: 18 repetitive declarations (fD, fH, fP, …, fT).
end W
open Finset Numerics
noncomputable section
namespace W.Dot
variable (p n : ℕ) (f g : ℕ → ℕ → ℕ → ℕ → ℕ) (P Q : ℕ → ℕ)

def row (B C r j : ℕ) : ℕ := if j < n then f (r / C / B) (r / C % B) (r % C) j % p else 0
def pk (B C h k w : ℕ) : ℕ := row p n f B C (w / ((n + 71) / 72 * 36)) (w % ((n + 71) / 72 * 36) * 2 + h) +
  137438953472 * row p n f B C (w / ((n + 71) / 72 * 36)) (w % ((n + 71) / 72 * 36) * 2 + k)
def halves (w : ℕ) : ℕ := w / 137438953472 * (w % 4294967296)
def cor (t : ℕ) : ℕ := ∑ i ∈ range 36, undo (P (t * 36 + i)) p
def ker (z k x y : ℕ) : ℕ := ∑ l ∈ range 6,
  let s (c i j : ℕ) := halves ((if F < F ∧ i = c ∧ F = k then z else P i) + if F < F ∧ j = c + 1 ∧ F = k then z else Q j) % 2305843009213693952
  let o := max (x % 67108864 * 36 % 4294967296 + l % 8 * 6 % 64 + 5) 5
  let q := max (y % 67108864 * 36 % 4294967296 + l % 8 * 6 % 64 + 5) 5
  ((s 2 o q + s 8 (o - 1) (q - 1)) % 4611686018427387904 + (s 14 (o - 1 - 1) (q - 1 - 1) + s 20 (o - 1 - 1 - 1) (q - 1 - 1 - 1)) % 4611686018427387904) % 9223372036854775808 +
    (s 26 (o - 1 - 1 - 1 - 1) (q - 1 - 1 - 1 - 1) + s 32 (o - 1 - 1 - 1 - 1 - 1) (q - 1 - 1 - 1 - 1 - 1)) % 4611686018427387904
def term (K : ℕ → ℕ → ℕ) (x y : ℕ) : ℕ := if cor p P x = 0 ∨ cor p Q y = 0 then 0 else K x y + cor p P x + cor p Q y

lemma sum_block {M : Type} [AddCommMonoid M] (f : ℕ → M) (m k : ℕ) :
    ∑ i ∈ range (m * k), f i = ∑ i ∈ range m, ∑ t ∈ range k, f (i * k + t) := by
  induction m with | zero => simp | succ m ih => rw [add_one_mul, sum_range_add, ih, sum_range_succ _ m]

variable {p n f g} (p0 : 0 < p) (p1 : p < 67108864)
include p0
lemma term_eq {z k x y} (hx : x < 67108864) (hy : y < 67108864) (hb : ∀ i j, P i + Q j < 2 ^ 64) : (term p P Q (ker P Q z k) x y : ZMod p) =
    ∑ i ∈ range 36, (halves (P (x * 36 + i) + Q (y * 36 + i)) - halves (P (x * 36 + i)) - halves (Q (y * 36 + i)) : ZMod p) := by
  have e (w) : undo w p = if w = 0 then 0 else p - halves w % p := rfl
  have o : halves 0 = 0 := rfl
  have a (w) : (undo w p : ZMod p) = -halves w := by
    rw [e]; /-> ⊢ ↑(if w = 0 then 0 else p - halves w % p) = -↑(halves w) -/ split_ifs with h <;> simp [(Nat.mod_lt _ p0).le, h, o]
  have b (w) : undo w p = 0 ↔ w = 0 := by simp [e, Nat.sub_eq_zero_iff_le, (Nat.mod_lt _ p0).not_ge]
  have c : ker P Q z k x y = ∑ i ∈ range (6 * 6), halves (P (x * 36 + i) + Q (y * 36 + i)) := by
    rw [sum_block, ker, Nat.mod_eq_of_lt hx, Nat.mod_eq_of_lt hy]; refine sum_congr rfl fun l h => ?_
    --> l : ℕ;  h : l ∈ range 6  ⊢ (long)
    have e (x) (_ : x < 67108864) : max (x * 36 % 4294967296 + l % 8 * 6 % 64 + 5) 5 = x * 36 + l * 6 + 5 := by
      rw [mem_range] at h; /-> h : l < 6 -/ simp (disch := omega) only [Nat.mod_eq_of_lt, max_eq_left]
    have f (k) : halves (P (x * 36 + l * 6 + k) + Q (y * 36 + l * 6 + k)) < 2 ^ 27 * 2 ^ 32 :=
      Nat.mul_lt_mul'' (Nat.div_lt_of_lt_mul (hb ..)) (by omega)
    have := f 0; have := f 1; have := f 2; have := f 3; have := f 4; have := f 5
    --> this✝⁴ : halves (P (x * 36 + l * 6 + 0) + Q (y * 36 + l * 6 + 0)) < 2 ^ 27 * 2 ^ 32
    --> this✝³ : halves (P (x * 36 + l * 6 + 1) + Q (y * 36 + l * 6 + 1)) < 2 ^ 27 * 2 ^ 32
    --> this✝² : halves (P (x * 36 + l * 6 + 2) + Q (y * 36 + l * 6 + 2)) < 2 ^ 27 * 2 ^ 32
    --> this✝¹ : halves (P (x * 36 + l * 6 + 3) + Q (y * 36 + l * 6 + 3)) < 2 ^ 27 * 2 ^ 32
    --> this✝ : halves (P (x * 36 + l * 6 + 4) + Q (y * 36 + l * 6 + 4)) < 2 ^ 27 * 2 ^ 32
    --> this : halves (P (x * 36 + l * 6 + 5) + Q (y * 36 + l * 6 + 5)) < 2 ^ 27 * 2 ^ 32  ⊢ (long)
    simp only [e x hx, e y hy, lt_irrefl, false_and, if_false, sum_range_succ, sum_range_zero, ← add_assoc, Nat.add_succ_sub_one]
    simp only [add_zero] at *; /-> this : halves (P (x * 36 + l * 6) + Q (y * 36 + l * 6)) < 2 ^ 27 * 2 ^ 32  ⊢ (long) -/ omega
  unfold term; split_ifs with h
  --> h : cor p P x = 0 ∨ cor p Q y = 0
  --> ⊢ ↑0 = ∑ i ∈ range 36, (↑(halves (P (x * 36 + i) + Q (y * 36 + i))) - ↑(halves (P (x * 36 + i))) - ↑(halves (Q (y * 36 + i))))
  · simp only [cor, sum_eq_zero_iff, b] at h
    --> h : (∀ i ∈ range 36, P (x * 36 + i) = 0) ∨ ∀ i ∈ range 36, Q (y * 36 + i) = 0
    rcases h with h | h <;> simp +contextual only [h] <;> simp [o]
  --> h : ¬(cor p P x = 0 ∨ cor p Q y = 0)  ⊢ ↑(ker P Q z k x y + cor p P x + cor p Q y) = …
  simp only [cor, a, c, sub_eq_add_neg, sum_add_distrib, Nat.cast_add, Nat.cast_sum]

include p1
lemma eq (D : ℕ → ℕ → ℕ → ℕ → ℕ → ℕ → ℕ) (K : ℕ → ℕ → ℕ) (U V : ℕ → ℕ) {z k m b1 c1 b2 c2 : ℕ} (h : D = fun a b c A B C =>
    let S := (n + 71) / 72
    let r := ((a * b1 + b) * c1 + c) * S
    let q := ((A * b2 + B) * c2 + C) * S
    if ¬(b < b1 ∧ c < c1 ∧ B < b2 ∧ C < c2 ∧ r + S < 67108864 ∧ q + S < 67108864) then ∑ j ∈ range n, f a b c j * g A B C j + 0 * K r q
    else ∑ t ∈ range S, let y := if F < F ∧ r + t = 0 ∧ F = k then z else U (r + t)
      let w := if F < F ∧ q + t = 2 ∧ F = k then z else V (q + t)
      if y = 0 ∨ w = 0 then 0 else K (r + t) (q + t) + y + w)
    (hK : K = ker P Q z m) (hU : U = cor p P) (hV : V = cor p Q) (hP : P = pk p n f b1 c1 0 1) (hQ : Q = pk p n g b2 c2 1 0) (a b c A B C) :
    (D a b c A B C : ZMod p) = ∑ j ∈ range n, (f a b c j * g A B C j : ZMod p) := by
  subst h hK hU hV; simp only [lt_irrefl, false_and, if_false, ← term.eq_1]; split_ifs with h
  swap; /-> h : ¬(b < b1 ∧ c < c1 ∧ B < b2 ∧ C < c2 ∧ ((a * b1 + b) * c1 + c) * ((n + 71) / 72) + (n + 71) / 72 < 67108864 ∧ ((A * b2 + B) * c2 + C) * ((n + 71) / 72) + (n + 71) / 72 < 67108864)  ⊢ ↑(∑ j ∈ range n, f a b c j * g A B C j + 0 * ker P Q z m (((a * b1 + b) * c1 + c) * ((n + 71) / 72)) (((A * b2 + B) * c2 + C) * ((n + 71) / 72))) = … -/ simp
  --> h : b < b1 ∧ c < c1 ∧ B < b2 ∧ C < c2 ∧ ((a * b1 + b) * c1 + c) * ((n + 71) / 72) + (n + 71) / 72 < 67108864 ∧ ((A * b2 + B) * c2 + C) * ((n + 71) / 72) + (n + 71) / 72 < 67108864
  --> ⊢ ↑(∑ x ∈ range ((n + 71) / 72), term p P Q (ker P Q z m) (((a * b1 + b) * c1 + c) * ((n + 71) / 72) + x) (((A * b2 + B) * c2 + C) * ((n + 71) / 72) + x)) = …
  generalize hS : (n + 71) / 72 = S at h ⊢
  --> S : ℕ;  hS : (n + 71) / 72 = S
  --> h : b < b1 ∧ c < c1 ∧ B < b2 ∧ C < c2 ∧ ((a * b1 + b) * c1 + c) * S + S < 67108864 ∧ ((A * b2 + B) * c2 + C) * S + S < 67108864
  --> ⊢ ↑(∑ x ∈ range S, term p P Q (ker P Q z m) (((a * b1 + b) * c1 + c) * S + x) (((A * b2 + B) * c2 + C) * S + x)) = …
  have d (a : ℕ) {b c} (h : c < b) : (a * b + c) / b = a ∧ (a * b + c) % b = c := (Nat.div_mod_unique (by omega)).2 ⟨by ring, h⟩
  trans ∑ j ∈ range (S * 36 * 2), (((if j < n then f a b c j % p else 0) * if j < n then g A B C j % p else 0 : ℕ) : ZMod p)
  swap
  --> ⊢ ∑ j ∈ range (S * 36 * 2), ↑((if j < n then f a b c j % p else 0) * if j < n then g A B C j % p else 0) = …
  · simp +contextual [← sum_filter]; congr 1; ext; simp; /-> ⊢ a✝ < n → a✝ < S * 36 * 2 -/ omega
  --> ⊢ … = ∑ j ∈ range (S * 36 * 2), ↑((if j < n then f a b c j % p else 0) * if j < n then g A B C j % p else 0)
  rw [sum_block, sum_block, Nat.cast_sum]
  --> ⊢ ∑ x ∈ range S, ↑(term p P Q (ker P Q z m) (((a * b1 + b) * c1 + c) * S + x) (((A * b2 + B) * c2 + C) * S + x)) = ∑ i ∈ range S, ∑ t ∈ range 36, ∑ t_1 ∈ range 2, ↑((if (i * 36 + t) * 2 + t_1 < n then f a b c ((i * 36 + t) * 2 + t_1) % p else 0) * if (i * 36 + t) * 2 + t_1 < n then g A B C ((i * 36 + t) * 2 + t_1) % p else 0)
  refine sum_congr rfl fun t ht => ?_
  --> t : ℕ;  ht : t ∈ range S
  --> ⊢ ↑(term p P Q (ker P Q z m) (((a * b1 + b) * c1 + c) * S + t) (((A * b2 + B) * c2 + C) * S + t)) = ∑ t_1 ∈ range 36, ∑ t_2 ∈ range 2, ↑((if (t * 36 + t_1) * 2 + t_2 < n then f a b c ((t * 36 + t_1) * 2 + t_2) % p else 0) * if (t * 36 + t_1) * 2 + t_2 < n then g A B C ((t * 36 + t_1) * 2 + t_2) % p else 0)
  rw [mem_range] at ht
  --> ht : t < S
  rw [term_eq _ _ p0 (by omega) (by omega) fun i j => by
    --> i j : ℕ  ⊢ P i + Q j < 2 ^ 64
    have r (f B C r j) : row p n f B C r j ≤ 67108863 := by
      unfold row; split_ifs; /-> h✝ : j < n  ⊢ f (r / C / B) (r / C % B) (r % C) j % p ≤ 67108863 -/ exacts [Nat.le_of_lt_succ ((Nat.mod_lt _ p0).trans p1), by simp]
    simp only [hP, hQ, pk]; grw [r, r, r, r]; /-> ⊢ 67108863 + 137438953472 * 67108863 + (67108863 + 137438953472 * 67108863) < 2 ^ 64 -/ norm_num]
  --> ⊢ ∑ i ∈ range 36, (↑(halves (P ((((a * b1 + b) * c1 + c) * S + t) * 36 + i) + Q ((((A * b2 + B) * c2 + C) * S + t) * 36 + i))) - ↑(halves (P ((((a * b1 + b) * c1 + c) * S + t) * 36 + i))) - ↑(halves (Q ((((A * b2 + B) * c2 + C) * S + t) * 36 + i)))) = …
  refine sum_congr rfl fun i hi => ?_
  --> i : ℕ;  hi : i ∈ range 36
  --> ⊢ … - … = ∑ t_1 ∈ range 2, ↑((if (t * 36 + i) * 2 + t_1 < n then f a b c ((t * 36 + i) * 2 + t_1) % p else 0) * if (t * 36 + i) * 2 + t_1 < n then g A B C ((t * 36 + i) * 2 + t_1) % p else 0)
  have e (r) : (r * S + t) * 36 + i = r * (S * 36) + (t * 36 + i) := by ring
  have l : t * 36 + i < S * 36 := by rw [mem_range] at hi; /-> hi : i < 36 -/ omega
  have u (a b) (h : a < 4294967296) : halves (a + 137438953472 * b) = b * a := congrArg₂ _ (by omega) (by omega)
  have v (a b c d) (_ : a < p) (_ : d < p) : (halves (a + 137438953472 * b + (d + 137438953472 * c)) - halves (a + 137438953472 * b) - halves (d + 137438953472 * c) : ZMod p) =
      (a * c : ℕ) + (b * d : ℕ) := by
    rw [add_add_add_comm, ← mul_add, u _ _ (by omega), u _ _ (by omega), u _ _ (by omega)]; push_cast; /-> ⊢ (↑b + ↑c) * (↑a + ↑d) - ↑b * ↑a - ↑c * ↑d = ↑a * ↑c + ↑b * ↑d -/ ring
  simp only [hP, hQ, pk, row, hS, e, d, l, h, sum_range_succ _ 1, sum_range_one]
  apply v <;> split_ifs <;> simp only [p0, Nat.mod_lt]

end W.Dot

end
end

section -- W.Spec


/-! The matrices whose traces are tested, over any commutative ring, and what the modular test computes. -/
open Matrix Finset Numerics
noncomputable section
namespace W
attribute [local irreducible] co depth word cnt off
variable {R S : Type} [CommRing R] [CommRing S]

def mt (m n : ℕ) (f : ℕ → ℕ → R) : Matrix (Fin m) (Fin n) R := .of fun i j => f i j
def vc (n : ℕ) (f : ℕ → R) : Fin n → R := fun i => f i
def dg (n : ℕ) (f : ℕ → R) := diagonal (vc n f)

section
variable (m n k : ℕ) (f g : ℕ → ℕ → R) (u v : ℕ → R) (c : R)
lemma mt_tr : (mt m n f)ᵀ = mt n m fun i j => f j i := rfl
lemma vc_mt : mt m n f *ᵥ vc n u = vc m fun i => ∑ j ∈ range n, f i j * u j := by simp only [sum_range]; /-> ⊢ mt m n f *ᵥ vc n u = vc m fun i => ∑ i_1, f i ↑i_1 * u ↑i_1 -/ rfl
lemma vc_dg : dg n v *ᵥ vc n u = vc n fun i => v i * u i := funext (mulVec_diagonal _ _)
lemma vc_add : vc n u + vc n v = vc n (fun i => u i + v i) ∧ vc n u - vc n v = vc n (fun i => u i - v i) ∧
    vc n u ⬝ᵥ vc n v = ∑ i ∈ range n, u i * v i := ⟨rfl, rfl, by rw [sum_range]; /-> ⊢ vc n u ⬝ᵥ vc n v = ∑ i, u ↑i * v ↑i -/ rfl⟩
lemma vc_smul : c • vc n u = vc n fun i => c * u i := rfl
lemma vc_sum : ∑ j ∈ range m, vc n (f j) = vc n fun i => ∑ j ∈ range m, f j i := sum_fn ..
lemma mt_mul : mt m n f * mt n k g = mt m k fun i l => ∑ j ∈ range n, f i j * g j l := by simp only [sum_range]; /-> ⊢ mt m n f * mt n k g = mt m k fun i l => ∑ i_1, f i ↑i_1 * g (↑i_1) l -/ rfl
lemma mt_dg : dg m u * mt m n f = mt m n fun i j => u i * f i j := Matrix.ext (diagonal_mul _ _)
lemma mt_add : mt m n f + mt m n g = mt m n fun i j => f i j + g i j := rfl
lemma mt_trace : (mt n n f).trace = ∑ i ∈ range n, f i i := by rw [sum_range]; /-> ⊢ (mt n n f).trace = ∑ i, f ↑i ↑i -/ rfl
end

abbrev MM (R : Type) := Matrix (Fin N) (Fin N) R
variable (e : ℕ → ℕ → ℕ → ℕ → R)
def BB (f : ℕ) : MM R := ext (fun s => mt chi N (e 2 s)) (fun m => mt chi chi (e 0 m)) F f
def XX (k : ℕ) : MM R := mt N N (e 1 k)
def EE : MM R := mt N N fun i j => if j = i + 2 * chi then e 2 9 4 i else 0
def LL (d h : ℕ → R) : MM R := dg N d + (mt NH N (e 2 3))ᵀ * (dg NH h * mt NH N (e 2 3))
def ZZ (k : ℕ) : MM R := (mt NS N (e 2 4))ᵀ * (mt NS NS (e 3 k) * mt NS N (e 2 5))
def rb : Matrix (Fin N) (Fin 1) R :=
  e 2 9 6 4 • ((mt chi N (e 2 0))ᵀ * mt chi 1 fun i _ => e 2 9 5 i) + (mt chi N (e 2 2))ᵀ * mt chi 1 fun i _ => e 2 9 5 i
def TT (l : ℕ) : MM R := ∑ k ∈ range NK, ∑ r ∈ range NR, e 2 6 k r • ∑ g ∈ range F, ∑ f ∈ range F, e 4 (l + r) g f • (BB e g * (XX e k * BB e f))
def fast (vi : ℕ → ℕ → R) (l : ℕ) : MM R := ∑ s ∈ range 3, (mt chi N (e 2 s))ᵀ * ∑ t ∈ range NJ, (t ^ l : R) •
  ∑ m ∈ range NG, mt chi chi (e 0 m) * ∑ c ∈ range 3, ∑ d ∈ range 3, (pat F (3 * m + c) s d : R) •
  ∑ f ∈ range F, (∑ j ∈ range NJ, vi t j * e 4 j (3 * m + c) f) • ∑ k ∈ range NK, (∑ r ∈ range NR, t ^ r * e 2 6 k r) •
  (mt chi N (e 2 d) * (XX e k * BB e f))
def BM (f : ℕ) : MM R := dg N (fun i => (mask f i : R)) * BB e f
def LX (k : ℕ) : MM R := BB e F * (e 2 9 6 0 • XX e k + e 2 9 6 1 • (XX e k * EE e) +
  (EE e)ᵀ * (e 2 9 6 1 • XX e k + e 2 9 6 2 • (XX e k * EE e))) * BB e F
def chn (T : ℕ → MM R) (a : ℕ) : ℕ → MM R
  | 0 => T a - ∑ k ∈ range NK, e 2 7 a k • LX e k
  | 1 => ∑ g ∈ range (F + 1), BB e g * dg N (fun i => (mask g i : R)) * LL e (e 2 9 0) (e 2 9 2) *
      ∑ f ∈ range (F + 1), (e 4 NJ g f + e 4 (NJ + 1) g f) • BM e f - BB e F * LL e (e 2 9 1) (e 2 9 3) * BB e F
  | 2 => BB e F * BB e F - 1
  | 3 => BB e F * XX e a - ZZ e (a + 2)
  | 4 => BM e a
  | _ => rb e * (rb e)ᵀ - ZZ e 0 * BB e F
def tot (T : ℕ → MM R) : ℕ → MM R
  | 0 => ∑ c ∈ range 6, ∑ a ∈ range (nch c), e 2 9 (c + 8) a • ((chn e T a c)ᵀ * (LL e (e 2 9 0) (e 2 9 2) * chn e T a c))
  | c + 1 => (EE e)ᵀ ^ min c 1 * ∑ k ∈ range NK, XX e k * EE e ^ (c - 1) * ∑ l ∈ range NL, e 2 8 k l • chn e T l 0

lemma rb_eq : rb e = mt N 1 fun i _ => e 2 9 6 4 * ∑ b ∈ range chi, e 2 0 b i * e 2 9 5 b + ∑ b ∈ range chi, e 2 2 b i * e 2 9 5 b := by
  simp only [rb, mt_tr, mt_mul]; /-> ⊢ ((e 2 9 6 4 • mt N 1 fun i l => ∑ j ∈ range chi, e 2 0 j i * e 2 9 5 j) + mt N 1 fun i l => ∑ j ∈ range chi, e 2 2 j i * e 2 9 5 j) = … -/ rfl

lemma sum_left {M : Type} [AddCommMonoid M] (s t : Finset ℕ) (f : ℕ → ℕ → M) : ∑ j ∈ t, ∑ i ∈ s, f j i = ∑ i ∈ s, ∑ j ∈ t, f j i := sum_comm

lemma fast_eq {vi : ℕ → ℕ → R} (h : ∀ i < NJ, ∀ j < NJ, ∑ t ∈ range NJ, t ^ i * vi t j = if i = j then 1 else 0) (l) (hl : l < NL) :
    fast e vi l = TT e l := by
  obtain ⟨I, a, b⟩ : ∃ I : ℕ → ℕ → ℕ → R, (∀ t g f, ∑ j ∈ range NJ, vi t j * e 4 j g f = I t g f) ∧
      ∀ r ∈ range NR, ∀ g f, e 4 (l + r) g f = ∑ t ∈ range NJ, t ^ (l + r) * I t g f := ⟨_, fun _ _ _ => rfl, fun r hr g f => by
      --> r : ℕ;  hr : r ∈ range NR;  g f : ℕ
      --> ⊢ e 4 (l + r) g f = ∑ t ∈ range NJ, ↑t ^ (l + r) * ∑ j ∈ range NJ, vi t j * e 4 j g f
      have : l + r < NJ := by rw [NJ]; /-> ⊢ l + r < NL + NR -/ grind
      simp only [Finset.mul_sum]; rw [sum_comm, sum_congr rfl fun j hj => by rw [← funext fun _ => mul_assoc .., ← Finset.sum_mul, h _ this j (mem_range.1 hj)]]
      --> ⊢ e 4 (l + r) g f = ∑ j ∈ range NJ, (if l + r = j then 1 else 0) * e 4 j g f
      simp [this]⟩
  have := sum_three (M := MM R) (G := NG)
  --> this : ∀ (f : ℕ → MM R), ∑ i ∈ range (3 * NG), f i = ∑ m ∈ range NG, ∑ t ∈ range 3, f (3 * m + t)
  rw [← F] at this
  --> this : ∀ (f : ℕ → MM R), ∑ i ∈ range F, f i = ∑ m ∈ range NG, ∑ t ∈ range 3, f (3 * m + t)
  simp +contextual only [fast, TT, a, b, this fun _ => ∑ f ∈ _, _]
  simp only [BB.eq_1 e (_ + _), ext, Matrix.mul_sum, Matrix.sum_mul, smul_sum, sum_smul, Matrix.mul_smul, Matrix.smul_mul, smul_smul, Finset.sum_mul, Finset.mul_sum]
  simp only [sum_left (range NG)]; refine sum_congr rfl fun m _ => ?_
  --> m : ℕ;  x✝ : m ∈ range NG  ⊢ (long)
  simp only [sum_left (range NJ)]; refine sum_congr rfl fun t _ => ?_
  --> t : ℕ;  x✝ : t ∈ range NJ  ⊢ (long)
  simp only [sum_left (range NK)]; refine sum_congr rfl fun k _ => ?_
  --> k : ℕ;  x✝ : k ∈ range NK  ⊢ (long)
  simp only [sum_left (range NR)]; refine sum_congr rfl fun r _ => ?_
  --> r : ℕ;  x✝ : r ∈ range NR  ⊢ (long)
  simp only [sum_left (range F)]; refine sum_congr rfl fun f _ => ?_
  --> f : ℕ;  x✝ : f ∈ range F  ⊢ (long)
  rw [sum_comm]
  refine sum_congr rfl fun c hc => sum_congr rfl fun s _ => sum_congr rfl fun d _ => congrArg₂ _ (by ring) ?_
  --> c : ℕ;  hc : c ∈ range 3;  s : ℕ;  x✝¹ : s ∈ range 3;  d : ℕ;  x✝ : d ∈ range 3
  --> ⊢ (mt chi N (e 2 s))ᵀ * (mt chi chi (e 0 m) * (mt chi N (e 2 d) * (XX e k * BB e f))) = (mt chi N (e 2 s))ᵀ * (mt chi chi (e 0 ((3 * m + c) / 3)) * mt chi N (e 2 d)) * (XX e k * BB e f)
  simp only [Matrix.mul_assoc, show (3 * m + c) / 3 = m by grind]

def ent (h : R) (t a i j : ℕ) : R := ∑ k ∈ range (cnt (place t a i j) % 32),
  (word (place t a i j) k / 512 % 4294967296 : ℕ) * ((-2) ^ (word (place t a i j) k % 512) * h ^ 320)
def cof (c d : ℕ) : R := ∑ i ∈ range 8, e 2 9 6 3 ^ i * e 5 c d i
def probe (x : R) := vc N fun i => x ^ i + x ^ (2 * N - i)

lemma powm_eq (x e p : ℕ) : (powm x e p : ZMod p) = x ^ e := by
  fun_induction powm x e p with
  | case1 => simp
  | case2 x e h ih => push_cast [ZMod.natCast_mod, ih]; simp [← sq, ← pow_mul, ← pow_add, Nat.div_add_mod]

set_option hygiene false in
macro "stages" "[" l:Lean.Parser.Tactic.simpLemma,* "]" : tactic => `(tactic| simp only [$l,*, chn, fast, LX, BB, ext, XX, EE, LL, ZZ, rb_eq, mt_tr,
  ← mulVec_mulVec, sum_mulVec, smul_mulVec, add_mulVec, sub_mulVec, one_mulVec, vc_mt, vc_dg, vc_add, vc_smul, vc_sum, Nat.cast_sum, Nat.cast_add,
  Nat.cast_mul, Nat.cast_ite, Nat.cast_zero, ZMod.natCast_mod, powm_eq, neg_one_mul, ← sub_eq_add_neg, show patt = pat F from rfl,
  neg, h2, h3, h4, Wp_, Bp_, Hp_, e4_, e6_, e7_, e8_, e9_, vp_])
open Lean Meta Elab Tactic in
/-- Replaces each local definition `x := v` by a variable and an equation `x_ : x = v`. -/
elab "forget" : tactic => liftMetaTactic1 fun g => do
  let l := (← getLCtx).decls.toArray.filterMap (·.filter (·.isLet))
  let h ← getFVarFromUserName `h
  let t ← l.foldrM (fun d t => return mkForall (d.userName.appendAfter "_") .default (← mkEq d.toExpr d.value) t) (mkForall `h .default (← inferType h) (← g.getType))
  let x := l.map (·.toExpr)
  let t := l.foldr (fun d => mkForall d.userName .default d.type) (t.abstract x)
  let m ← mkFreshExprMVarAt ((x.push h).foldr (fun x c => c.erase x.fvarId!) (← getLCtx)) #[] t .syntheticOpaque
  g.assign (mkAppN (mkExpectedPropHint m t) (x ++ (← x.mapM mkEqRefl) ++ #[h]))
  return (← m.mvarId!.introNP (2 * l.size + 1)).2
set_option hygiene false in
open Lean Elab Tactic in
/-- Unfolds the named tables, and their parts. -/
elab "stage" "[" l:ident,* "]" : tactic => withMainContext do
  let c ← getLCtx
  let part (s) (x : Ident) := Option.guard (c.usesUserName ·.getId) (mkIdent (x.getId.appendAfter s))
  let l := l.getElems.flatMap fun x => (#["a", "b", "h", "p", "r", "t", "w", "y"].filterMap (part · x)).push x
  let q (x : Ident) (s : String) := mkIdent (x.getId.appendAfter s)
  let d ← (l.filter fun x => (part "D" x).isSome).mapM fun x => do
    let u := (collectFVars {} (c.getFromUserName! (q x "K_").getId).type).fvarIds.map fun i => q (mkIdent (c.get! i).userName)
    evalTactic (← `(tactic| have $(q x "E") := Dot.eq $(u[1]! "") $(u[2]! "") p0 p1 _ $(q x "K") $(u[1]! "c") $(u[2]! "c") $(q x "D_") (by unfold Dot.ker Dot.halves; with_reducible exact $(q x "K_")) $(u[1]! "c_") $(u[2]! "c_") 
                              (by rw [$(u[1]! "_"):ident, $(u[1]! "g_"):ident]; rfl) (by rw [$(u[2]! "_"):ident, $(u[2]! "g_"):ident]; rfl)))
    return q x "E"
  let l := (d ++ l.map fun x => (part "_" x).getD x).map (⟨·⟩ : Ident → Term)
  evalTactic (← `(tactic| stages [$[$l:term],*]))
set_option maxHeartbeats 600000

theorem test_eq {p x : ℕ} (p0 : 0 < p) (p1 : p < 67108864) (h : test p x = 1) {e} (he : e = ent (((p + 1) / 2 : ℕ) : ZMod p)) (c) (hc : c < 4) :
    probe (x : ZMod p) ⬝ᵥ tot e (TT e) c *ᵥ probe (x : ZMod p) = ∑ d ∈ range (2 * N + 1), cof e c d * (x ^ d + x ^ (4 * N - d)) := by
  unfold test at h
  extract_lets -merge -underBinder at h
  --> pw✝ ew✝ : ℕ → ℕ;  ep✝ : ℕ → ℕ → ℕ → ℕ → ℕ;  Wp✝ Bp✝ : ℕ → ℕ → ℕ → ℕ
  --> Hp✝ e4✝ e6✝ e7✝ e8✝ e9✝ : ℕ → ℕ → ℕ;  u✝ : ℕ → ℕ;  vp✝ lq✝ : ℕ → ℕ → ℕ;  ld✝ : ℕ → ℕ
  --> vi✝ pk0g✝ : ℕ → ℕ → ℕ;  pk0✝ pk0c✝ : ℕ → ℕ;  pk1g✝ : ℕ → ℕ → ℕ;  pk1✝ pk1c✝ : ℕ → ℕ;  IkK✝ : ℕ → ℕ → ℕ
  --> IkD✝ : ℕ → ℕ → ℕ → ℕ → ℕ → ℕ → ℕ;  Ik✝ : ℕ → ℕ → ℕ → ℕ;  Ek✝ uw✝ : ℕ → ℕ → ℕ;  v1w✝ : ℕ → ℕ → ℕ → ℕ
  --> pk2g✝ : ℕ → ℕ → ℕ;  pk2✝ pk2c✝ : ℕ → ℕ;  pk3g✝ : ℕ → ℕ → ℕ;  pk3✝ pk3c✝ : ℕ → ℕ;  v1bK✝ : ℕ → ℕ → ℕ
  --> v1bD✝ : ℕ → ℕ → ℕ → ℕ → ℕ → ℕ → ℕ;  v1b✝ v1p✝ : ℕ → ℕ → ℕ → ℕ;  pk4g✝ : ℕ → ℕ → ℕ;  pk4✝ pk4c✝ : ℕ → ℕ
  --> pk5g✝ : ℕ → ℕ → ℕ;  pk5✝ pk5c✝ : ℕ → ℕ;  v1tK✝ : ℕ → ℕ → ℕ;  v1tD✝ : ℕ → ℕ → ℕ → ℕ → ℕ → ℕ → ℕ
  --> v1t✝ : ℕ → ℕ → ℕ → ℕ;  v1✝ pk6g✝ : ℕ → ℕ → ℕ;  pk6✝ pk6c✝ : ℕ → ℕ;  pk7g✝ : ℕ → ℕ → ℕ
  --> pk7✝ pk7c✝ : ℕ → ℕ;  v2K✝ : ℕ → ℕ → ℕ;  v2D✝ : ℕ → ℕ → ℕ → ℕ → ℕ → ℕ → ℕ;  v2✝ : ℕ → ℕ → ℕ → ℕ
  --> pk8g✝ : ℕ → ℕ → ℕ;  pk8✝ pk8c✝ : ℕ → ℕ;  pk9g✝ : ℕ → ℕ → ℕ;  pk9✝ pk9c✝ : ℕ → ℕ;  v3K✝ : ℕ → ℕ → ℕ
  --> v3D✝ : ℕ → ℕ → ℕ → ℕ → ℕ → ℕ → ℕ;  v3✝ : ℕ → ℕ → ℕ → ℕ → ℕ;  pk10g✝ : ℕ → ℕ → ℕ;  pk10✝ pk10c✝ : ℕ → ℕ
  --> pk11g✝ : ℕ → ℕ → ℕ;  pk11✝ pk11c✝ : ℕ → ℕ;  v4K✝ : ℕ → ℕ → ℕ;  v4D✝ : ℕ → ℕ → ℕ → ℕ → ℕ → ℕ → ℕ
  --> v4✝ : ℕ → ℕ → ℕ → ℕ → ℕ;  pk12g✝ : ℕ → ℕ → ℕ;  pk12✝ pk12c✝ : ℕ → ℕ;  pk13g✝ : ℕ → ℕ → ℕ
  --> pk13✝ pk13c✝ : ℕ → ℕ;  v5tK✝ : ℕ → ℕ → ℕ;  v5tD✝ : ℕ → ℕ → ℕ → ℕ → ℕ → ℕ → ℕ
  --> v5t✝ v5✝ : ℕ → ℕ → ℕ → ℕ → ℕ;  pk14g✝ : ℕ → ℕ → ℕ;  pk14✝ pk14c✝ : ℕ → ℕ;  v7K✝ : ℕ → ℕ → ℕ
  --> v7D✝ : ℕ → ℕ → ℕ → ℕ → ℕ → ℕ → ℕ;  v7✝ : ℕ → ℕ → ℕ → ℕ → ℕ;  v8✝ : ℕ → ℕ → ℕ → ℕ;  pk15g✝ : ℕ → ℕ → ℕ
  --> pk15✝ pk15c✝ : ℕ → ℕ;  pk16g✝ : ℕ → ℕ → ℕ;  pk16✝ pk16c✝ : ℕ → ℕ;  v9K✝ : ℕ → ℕ → ℕ
  --> v9D✝ : ℕ → ℕ → ℕ → ℕ → ℕ → ℕ → ℕ;  v9✝ : ℕ → ℕ → ℕ → ℕ;  pk17g✝ : ℕ → ℕ → ℕ;  pk17✝ pk17c✝ : ℕ → ℕ
  --> tztK✝ : ℕ → ℕ → ℕ;  tztD✝ : ℕ → ℕ → ℕ → ℕ → ℕ → ℕ → ℕ;  tzt✝ : ℕ → ℕ → ℕ → ℕ
  --> tz✝ xce✝ pk18g✝ : ℕ → ℕ → ℕ;  pk18✝ pk18c✝ : ℕ → ℕ;  xc0K✝ : ℕ → ℕ → ℕ
  --> xc0D✝ : ℕ → ℕ → ℕ → ℕ → ℕ → ℕ → ℕ;  xc0✝ pk19g✝ : ℕ → ℕ → ℕ;  pk19✝ pk19c✝ : ℕ → ℕ;  xc1K✝ : ℕ → ℕ → ℕ
  --> xc1D✝ : ℕ → ℕ → ℕ → ℕ → ℕ → ℕ → ℕ;  xc1✝ xd✝ xl✝ pk20g✝ : ℕ → ℕ → ℕ;  pk20✝ pk20c✝ : ℕ → ℕ
  --> lzwK✝ : ℕ → ℕ → ℕ;  lzwD✝ : ℕ → ℕ → ℕ → ℕ → ℕ → ℕ → ℕ;  lzw✝ : ℕ → ℕ → ℕ → ℕ;  pk21g✝ : ℕ → ℕ → ℕ
  --> pk21✝ pk21c✝ : ℕ → ℕ;  lzbK✝ : ℕ → ℕ → ℕ;  lzbD✝ : ℕ → ℕ → ℕ → ℕ → ℕ → ℕ → ℕ
  --> lzb✝ lzp✝ : ℕ → ℕ → ℕ → ℕ;  pk22g✝ : ℕ → ℕ → ℕ;  pk22✝ pk22c✝ : ℕ → ℕ;  lztK✝ : ℕ → ℕ → ℕ
  --> lztD✝ : ℕ → ℕ → ℕ → ℕ → ℕ → ℕ → ℕ;  lzt✝ : ℕ → ℕ → ℕ → ℕ;  lz✝ c0✝ c4✝ g1w✝ g1✝ pk23g✝ : ℕ → ℕ → ℕ
  --> pk23✝ pk23c✝ : ℕ → ℕ;  pk24g✝ : ℕ → ℕ → ℕ;  pk24✝ pk24c✝ : ℕ → ℕ;  g2aK✝ : ℕ → ℕ → ℕ
  --> g2aD✝ : ℕ → ℕ → ℕ → ℕ → ℕ → ℕ → ℕ;  g2a✝ g2h✝ pk25g✝ : ℕ → ℕ → ℕ;  pk25✝ pk25c✝ : ℕ → ℕ
  --> pk26g✝ : ℕ → ℕ → ℕ;  pk26✝ pk26c✝ : ℕ → ℕ;  g2tK✝ : ℕ → ℕ → ℕ;  g2tD✝ : ℕ → ℕ → ℕ → ℕ → ℕ → ℕ → ℕ
  --> g2t✝ g2✝ g3✝ pk27g✝ : ℕ → ℕ → ℕ;  pk27✝ pk27c✝ : ℕ → ℕ;  g4wK✝ : ℕ → ℕ → ℕ
  --> g4wD✝ : ℕ → ℕ → ℕ → ℕ → ℕ → ℕ → ℕ;  g4w✝ : ℕ → ℕ → ℕ → ℕ;  pk28g✝ : ℕ → ℕ → ℕ;  pk28✝ pk28c✝ : ℕ → ℕ
  --> g4bK✝ : ℕ → ℕ → ℕ;  g4bD✝ : ℕ → ℕ → ℕ → ℕ → ℕ → ℕ → ℕ;  g4b✝ g4p✝ : ℕ → ℕ → ℕ → ℕ;  pk29g✝ : ℕ → ℕ → ℕ
  --> pk29✝ pk29c✝ : ℕ → ℕ;  g4tK✝ : ℕ → ℕ → ℕ;  g4tD✝ : ℕ → ℕ → ℕ → ℕ → ℕ → ℕ → ℕ;  g4t✝ : ℕ → ℕ → ℕ → ℕ
  --> g4✝ g5w✝ g5a✝ g5h✝ g5t✝ g5✝ : ℕ → ℕ → ℕ;  g6w✝ g6b✝ g6p✝ g6t✝ : ℕ → ℕ → ℕ → ℕ;  g6✝ c1✝ : ℕ → ℕ → ℕ
  --> sqw✝ sqb✝ sqp✝ sqt✝ : ℕ → ℕ → ℕ → ℕ;  sq✝ c2✝ pk30g✝ : ℕ → ℕ → ℕ;  pk30✝ pk30c✝ : ℕ → ℕ
  --> xuK✝ : ℕ → ℕ → ℕ;  xuD✝ : ℕ → ℕ → ℕ → ℕ → ℕ → ℕ → ℕ;  xu✝ pk31g✝ : ℕ → ℕ → ℕ;  pk31✝ pk31c✝ : ℕ → ℕ
  --> cxwK✝ : ℕ → ℕ → ℕ;  cxwD✝ : ℕ → ℕ → ℕ → ℕ → ℕ → ℕ → ℕ;  cxw✝ : ℕ → ℕ → ℕ → ℕ;  pk32g✝ : ℕ → ℕ → ℕ
  --> pk32✝ pk32c✝ : ℕ → ℕ;  cxbK✝ : ℕ → ℕ → ℕ;  cxbD✝ : ℕ → ℕ → ℕ → ℕ → ℕ → ℕ → ℕ
  --> cxb✝ cxp✝ : ℕ → ℕ → ℕ → ℕ;  pk33g✝ : ℕ → ℕ → ℕ;  pk33✝ pk33c✝ : ℕ → ℕ;  cxtK✝ : ℕ → ℕ → ℕ
  --> cxtD✝ : ℕ → ℕ → ℕ → ℕ → ℕ → ℕ → ℕ;  cxt✝ : ℕ → ℕ → ℕ → ℕ;  cx✝ : ℕ → ℕ → ℕ;  c3r✝ : ℕ → ℕ
  --> c3y✝ c3✝ : ℕ → ℕ → ℕ;  rb✝ c5r✝ : ℕ → ℕ;  c5y✝ c5✝ pk34g✝ : ℕ → ℕ → ℕ;  pk34✝ pk34c✝ : ℕ → ℕ
  --> l0aK✝ : ℕ → ℕ → ℕ;  l0aD✝ : ℕ → ℕ → ℕ → ℕ → ℕ → ℕ → ℕ;  l0a✝ l0h✝ pk35g✝ : ℕ → ℕ → ℕ
  --> pk35✝ pk35c✝ : ℕ → ℕ;  l0tK✝ : ℕ → ℕ → ℕ;  l0tD✝ : ℕ → ℕ → ℕ → ℕ → ℕ → ℕ → ℕ
  --> l0t✝ l0✝ l1a✝ l1h✝ l1t✝ l1✝ l2a✝ l2h✝ l2t✝ l2✝ pk36g✝ : ℕ → ℕ → ℕ;  pk36✝ pk36c✝ : ℕ → ℕ
  --> l3aK✝ : ℕ → ℕ → ℕ;  l3aD✝ : ℕ → ℕ → ℕ → ℕ → ℕ → ℕ → ℕ;  l3a✝ l3h✝ pk37g✝ : ℕ → ℕ → ℕ
  --> pk37✝ pk37c✝ : ℕ → ℕ;  l3tK✝ : ℕ → ℕ → ℕ;  l3tD✝ : ℕ → ℕ → ℕ → ℕ → ℕ → ℕ → ℕ
  --> l3t✝ l3✝ pk38g✝ : ℕ → ℕ → ℕ;  pk38✝ pk38c✝ : ℕ → ℕ;  l4aK✝ : ℕ → ℕ → ℕ
  --> l4aD✝ : ℕ → ℕ → ℕ → ℕ → ℕ → ℕ → ℕ;  l4a✝ l4h✝ pk39g✝ : ℕ → ℕ → ℕ;  pk39✝ pk39c✝ : ℕ → ℕ
  --> l4tK✝ : ℕ → ℕ → ℕ;  l4tD✝ : ℕ → ℕ → ℕ → ℕ → ℕ → ℕ → ℕ
  --> l4t✝ l4✝ l5a✝ l5h✝ l5t✝ l5✝ rk✝ xre✝ pk40g✝ : ℕ → ℕ → ℕ;  pk40✝ pk40c✝ : ℕ → ℕ;  xr0K✝ : ℕ → ℕ → ℕ
  --> xr0D✝ : ℕ → ℕ → ℕ → ℕ → ℕ → ℕ → ℕ;  xr0✝ pk41g✝ : ℕ → ℕ → ℕ;  pk41✝ pk41c✝ : ℕ → ℕ;  xr1K✝ : ℕ → ℕ → ℕ
  --> xr1D✝ : ℕ → ℕ → ℕ → ℕ → ℕ → ℕ → ℕ;  xr1✝ : ℕ → ℕ → ℕ;  s0✝ s1✝ Q✝ : ℕ → ℕ
  expose_names
  --> pw ew : ℕ → ℕ;  ep : ℕ → ℕ → ℕ → ℕ → ℕ;  Wp Bp : ℕ → ℕ → ℕ → ℕ;  Hp e4 e6 e7 e8 e9 : ℕ → ℕ → ℕ
  --> u : ℕ → ℕ;  vp lq : ℕ → ℕ → ℕ;  ld : ℕ → ℕ;  vi pk0g : ℕ → ℕ → ℕ;  pk0 pk0c : ℕ → ℕ;  pk1g : ℕ → ℕ → ℕ
  --> pk1 pk1c : ℕ → ℕ;  IkK : ℕ → ℕ → ℕ;  IkD : ℕ → ℕ → ℕ → ℕ → ℕ → ℕ → ℕ;  Ik : ℕ → ℕ → ℕ → ℕ
  --> Ek uw : ℕ → ℕ → ℕ;  v1w : ℕ → ℕ → ℕ → ℕ;  pk2g : ℕ → ℕ → ℕ;  pk2 pk2c : ℕ → ℕ;  pk3g : ℕ → ℕ → ℕ
  --> pk3 pk3c : ℕ → ℕ;  v1bK : ℕ → ℕ → ℕ;  v1bD : ℕ → ℕ → ℕ → ℕ → ℕ → ℕ → ℕ;  v1b v1p : ℕ → ℕ → ℕ → ℕ
  --> pk4g : ℕ → ℕ → ℕ;  pk4 pk4c : ℕ → ℕ;  pk5g : ℕ → ℕ → ℕ;  pk5 pk5c : ℕ → ℕ;  v1tK : ℕ → ℕ → ℕ
  --> v1tD : ℕ → ℕ → ℕ → ℕ → ℕ → ℕ → ℕ;  v1t : ℕ → ℕ → ℕ → ℕ;  v1 pk6g : ℕ → ℕ → ℕ;  pk6 pk6c : ℕ → ℕ
  --> pk7g : ℕ → ℕ → ℕ;  pk7 pk7c : ℕ → ℕ;  v2K : ℕ → ℕ → ℕ;  v2D : ℕ → ℕ → ℕ → ℕ → ℕ → ℕ → ℕ
  --> v2 : ℕ → ℕ → ℕ → ℕ;  pk8g : ℕ → ℕ → ℕ;  pk8 pk8c : ℕ → ℕ;  pk9g : ℕ → ℕ → ℕ;  pk9 pk9c : ℕ → ℕ
  --> v3K : ℕ → ℕ → ℕ;  v3D : ℕ → ℕ → ℕ → ℕ → ℕ → ℕ → ℕ;  v3 : ℕ → ℕ → ℕ → ℕ → ℕ;  pk10g : ℕ → ℕ → ℕ
  --> pk10 pk10c : ℕ → ℕ;  pk11g : ℕ → ℕ → ℕ;  pk11 pk11c : ℕ → ℕ;  v4K : ℕ → ℕ → ℕ
  --> v4D : ℕ → ℕ → ℕ → ℕ → ℕ → ℕ → ℕ;  v4 : ℕ → ℕ → ℕ → ℕ → ℕ;  pk12g : ℕ → ℕ → ℕ;  pk12 pk12c : ℕ → ℕ
  --> pk13g : ℕ → ℕ → ℕ;  pk13 pk13c : ℕ → ℕ;  v5tK : ℕ → ℕ → ℕ;  v5tD : ℕ → ℕ → ℕ → ℕ → ℕ → ℕ → ℕ
  --> v5t v5 : ℕ → ℕ → ℕ → ℕ → ℕ;  pk14g : ℕ → ℕ → ℕ;  pk14 pk14c : ℕ → ℕ;  v7K : ℕ → ℕ → ℕ
  --> v7D : ℕ → ℕ → ℕ → ℕ → ℕ → ℕ → ℕ;  v7 : ℕ → ℕ → ℕ → ℕ → ℕ;  v8 : ℕ → ℕ → ℕ → ℕ;  pk15g : ℕ → ℕ → ℕ
  --> pk15 pk15c : ℕ → ℕ;  pk16g : ℕ → ℕ → ℕ;  pk16 pk16c : ℕ → ℕ;  v9K : ℕ → ℕ → ℕ
  --> v9D : ℕ → ℕ → ℕ → ℕ → ℕ → ℕ → ℕ;  v9 : ℕ → ℕ → ℕ → ℕ;  pk17g : ℕ → ℕ → ℕ;  pk17 pk17c : ℕ → ℕ
  --> tztK : ℕ → ℕ → ℕ;  tztD : ℕ → ℕ → ℕ → ℕ → ℕ → ℕ → ℕ;  tzt : ℕ → ℕ → ℕ → ℕ;  tz xce pk18g : ℕ → ℕ → ℕ
  --> pk18 pk18c : ℕ → ℕ;  xc0K : ℕ → ℕ → ℕ;  xc0D : ℕ → ℕ → ℕ → ℕ → ℕ → ℕ → ℕ;  xc0 pk19g : ℕ → ℕ → ℕ
  --> pk19 pk19c : ℕ → ℕ;  xc1K : ℕ → ℕ → ℕ;  xc1D : ℕ → ℕ → ℕ → ℕ → ℕ → ℕ → ℕ;  xc1 xd xl pk20g : ℕ → ℕ → ℕ
  --> pk20 pk20c : ℕ → ℕ;  lzwK : ℕ → ℕ → ℕ;  lzwD : ℕ → ℕ → ℕ → ℕ → ℕ → ℕ → ℕ;  lzw : ℕ → ℕ → ℕ → ℕ
  --> pk21g : ℕ → ℕ → ℕ;  pk21 pk21c : ℕ → ℕ;  lzbK : ℕ → ℕ → ℕ;  lzbD : ℕ → ℕ → ℕ → ℕ → ℕ → ℕ → ℕ
  --> lzb lzp : ℕ → ℕ → ℕ → ℕ;  pk22g : ℕ → ℕ → ℕ;  pk22 pk22c : ℕ → ℕ;  lztK : ℕ → ℕ → ℕ
  --> lztD : ℕ → ℕ → ℕ → ℕ → ℕ → ℕ → ℕ;  lzt : ℕ → ℕ → ℕ → ℕ;  lz c0 c4 g1w g1 pk23g : ℕ → ℕ → ℕ
  --> pk23 pk23c : ℕ → ℕ;  pk24g : ℕ → ℕ → ℕ;  pk24 pk24c : ℕ → ℕ;  g2aK : ℕ → ℕ → ℕ
  --> g2aD : ℕ → ℕ → ℕ → ℕ → ℕ → ℕ → ℕ;  g2a g2h pk25g : ℕ → ℕ → ℕ;  pk25 pk25c : ℕ → ℕ;  pk26g : ℕ → ℕ → ℕ
  --> pk26 pk26c : ℕ → ℕ;  g2tK : ℕ → ℕ → ℕ;  g2tD : ℕ → ℕ → ℕ → ℕ → ℕ → ℕ → ℕ;  g2t g2 g3 pk27g : ℕ → ℕ → ℕ
  --> pk27 pk27c : ℕ → ℕ;  g4wK : ℕ → ℕ → ℕ;  g4wD : ℕ → ℕ → ℕ → ℕ → ℕ → ℕ → ℕ;  g4w : ℕ → ℕ → ℕ → ℕ
  --> pk28g : ℕ → ℕ → ℕ;  pk28 pk28c : ℕ → ℕ;  g4bK : ℕ → ℕ → ℕ;  g4bD : ℕ → ℕ → ℕ → ℕ → ℕ → ℕ → ℕ
  --> g4b g4p : ℕ → ℕ → ℕ → ℕ;  pk29g : ℕ → ℕ → ℕ;  pk29 pk29c : ℕ → ℕ;  g4tK : ℕ → ℕ → ℕ
  --> g4tD : ℕ → ℕ → ℕ → ℕ → ℕ → ℕ → ℕ;  g4t : ℕ → ℕ → ℕ → ℕ;  g4 g5w g5a g5h g5t g5 : ℕ → ℕ → ℕ
  --> g6w g6b g6p g6t : ℕ → ℕ → ℕ → ℕ;  g6 c1 : ℕ → ℕ → ℕ;  sqw sqb sqp sqt : ℕ → ℕ → ℕ → ℕ
  --> sq c2 pk30g : ℕ → ℕ → ℕ;  pk30 pk30c : ℕ → ℕ;  xuK : ℕ → ℕ → ℕ;  xuD : ℕ → ℕ → ℕ → ℕ → ℕ → ℕ → ℕ
  --> xu pk31g : ℕ → ℕ → ℕ;  pk31 pk31c : ℕ → ℕ;  cxwK : ℕ → ℕ → ℕ;  cxwD : ℕ → ℕ → ℕ → ℕ → ℕ → ℕ → ℕ
  --> cxw : ℕ → ℕ → ℕ → ℕ;  pk32g : ℕ → ℕ → ℕ;  pk32 pk32c : ℕ → ℕ;  cxbK : ℕ → ℕ → ℕ
  --> cxbD : ℕ → ℕ → ℕ → ℕ → ℕ → ℕ → ℕ;  cxb cxp : ℕ → ℕ → ℕ → ℕ;  pk33g : ℕ → ℕ → ℕ;  pk33 pk33c : ℕ → ℕ
  --> cxtK : ℕ → ℕ → ℕ;  cxtD : ℕ → ℕ → ℕ → ℕ → ℕ → ℕ → ℕ;  cxt : ℕ → ℕ → ℕ → ℕ;  cx : ℕ → ℕ → ℕ
  --> c3r : ℕ → ℕ;  c3y c3 : ℕ → ℕ → ℕ;  rb c5r : ℕ → ℕ;  c5y c5 pk34g : ℕ → ℕ → ℕ;  pk34 pk34c : ℕ → ℕ
  --> l0aK : ℕ → ℕ → ℕ;  l0aD : ℕ → ℕ → ℕ → ℕ → ℕ → ℕ → ℕ;  l0a l0h pk35g : ℕ → ℕ → ℕ;  pk35 pk35c : ℕ → ℕ
  --> l0tK : ℕ → ℕ → ℕ;  l0tD : ℕ → ℕ → ℕ → ℕ → ℕ → ℕ → ℕ
  --> l0t l0 l1a l1h l1t l1 l2a l2h l2t l2 pk36g : ℕ → ℕ → ℕ;  pk36 pk36c : ℕ → ℕ;  l3aK : ℕ → ℕ → ℕ
  --> l3aD : ℕ → ℕ → ℕ → ℕ → ℕ → ℕ → ℕ;  l3a l3h pk37g : ℕ → ℕ → ℕ;  pk37 pk37c : ℕ → ℕ;  l3tK : ℕ → ℕ → ℕ
  --> l3tD : ℕ → ℕ → ℕ → ℕ → ℕ → ℕ → ℕ;  l3t l3 pk38g : ℕ → ℕ → ℕ;  pk38 pk38c : ℕ → ℕ;  l4aK : ℕ → ℕ → ℕ
  --> l4aD : ℕ → ℕ → ℕ → ℕ → ℕ → ℕ → ℕ;  l4a l4h pk39g : ℕ → ℕ → ℕ;  pk39 pk39c : ℕ → ℕ;  l4tK : ℕ → ℕ → ℕ
  --> l4tD : ℕ → ℕ → ℕ → ℕ → ℕ → ℕ → ℕ;  l4t l4 l5a l5h l5t l5 : ℕ → ℕ → ℕ;  n0 : ℕ
  --> rk xre pk40g : ℕ → ℕ → ℕ;  pk40 pk40c : ℕ → ℕ;  xr0K : ℕ → ℕ → ℕ;  xr0D : ℕ → ℕ → ℕ → ℕ → ℕ → ℕ → ℕ
  --> xr0 pk41g : ℕ → ℕ → ℕ;  pk41 pk41c : ℕ → ℕ;  xr1K : ℕ → ℕ → ℕ;  xr1D : ℕ → ℕ → ℕ → ℕ → ℕ → ℕ → ℕ
  --> xr1 : ℕ → ℕ → ℕ;  s0 s1 Q : ℕ → ℕ
  --> h : (if (∀ i < NJ, ∀ j < NJ, (∑ t ∈ range NJ, vp i t * vi t j) % p = if i = j then 1 else 0) ∧ n0 = Q 0 ∧ (∑ i ∈ range N, u i * s0 i) % p = Q 1 ∧ (∑ i ∈ range N, u i * ((if 2 * chi ≤ i ∧ i - 2 * chi < N then e9 4 (i - 2 * chi) * s0 (i - 2 * chi) else 0) % p)) % p = Q 2 ∧ (∑ i ∈ range N, u i * ((if 2 * chi ≤ i ∧ i - 2 * chi < N then e9 4 (i - 2 * chi) * s1 (i - 2 * chi) else 0) % p)) % p = Q 3 then 1 else 0) = 1
  forget
  --> pw_ : pw = fun e => powm (2 * (p - 1)) e p * powm ((p + 1) / 2) 320 p % p
  --> ew_ : ew = fun w => w / 512 % 4294967296 * pw (w % 512)
  --> ep_ : ep = fun t a i j => have n := place t a i j; (∑ k ∈ range (cnt n % 32), ew (word n k)) % p
  --> Wp_ : Wp = fun a i j => ep 2 a i j % p;  Bp_ : Bp = fun a i j => ep 0 a i j % p
  --> Hp_ : Hp = fun i j => ep 2 3 i j % p;  e4_ : e4 = fun i j => ep 2 4 i j % p
  --> e6_ : e6 = fun i j => ep 2 6 i j % p;  e7_ : e7 = fun i j => ep 2 7 i j % p
  --> e8_ : e8 = fun i j => ep 2 8 i j % p;  e9_ : e9 = fun i j => ep 2 9 i j % p
  --> u_ : u = fun i => (powm x i p + powm x (2 * N - i) p) % p;  vp_ : vp = fun j t => powm t j p % p
  --> lq_ : lq = fun t j => (∑ i ∈ range (NJ - j), test.mp p NJ (i + j + 1) * vp i t) % p
  --> ld_ : ld = fun t => powm ((∑ j ∈ range NJ, lq t j * vp j t) % p) (p - 2) p % p
  --> vi_ : vi = fun t j => lq t j * ld t % p
  --> pk0g_ : pk0g = fun r j => have a := r / NJ / 1; have b := r / NJ % 1; have c := r % NJ; if j < NJ then vi c j % p else 0
  --> pk0_ : pk0 = fun w => have r := w / ((NJ + 71) / 72 * 36); have j := w % ((NJ + 71) / 72 * 36) * 2; pk0g r (j + 0) + 137438953472 * pk0g r (j + 1)
  --> pk0c_ : pk0c = fun t => ∑ i ∈ range 36, undo (pk0 (t * 36 + i)) p
  --> pk1g_ : pk1g = fun r j => have a := r / F / F; have b := r / F % F; have c := r % F; if j < NJ then ep 4 j b c % p else 0
  --> pk1_ : pk1 = fun w => have r := w / ((NJ + 71) / 72 * 36); have j := w % ((NJ + 71) / 72 * 36) * 2; pk1g r (j + 1) + 137438953472 * pk1g r (j + 0)
  --> pk1c_ : pk1c = fun t => ∑ i ∈ range 36, undo (pk1 (t * 36 + i)) p
  --> Ik_ : Ik = fun g f t => IkD 0 0 t 0 g f % p
  --> Ek_ : Ek = fun t k => (∑ r ∈ range NR, vp r t * e6 k r) % p
  --> uw_ : uw = fun s b => (∑ j ∈ range N, Wp s b j * u j) % p;  v1w_ : v1w = fun a s b => uw s b % p
  --> pk2g_ : pk2g = fun r j => have a := r / chi / (NG + 1); have b := r / chi % (NG + 1); have c := r % chi; if j < chi then Bp b c j % p else 0
  --> pk2_ : pk2 = fun w => have r := w / ((chi + 71) / 72 * 36); have j := w % ((chi + 71) / 72 * 36) * 2; pk2g r (j + 0) + 137438953472 * pk2g r (j + 1)
  --> pk2c_ : pk2c = fun t => ∑ i ∈ range 36, undo (pk2 (t * 36 + i)) p
  --> pk3g_ : pk3g = fun r j => have a := r / 3 / (F + 1); have b := r / 3 % (F + 1); have c := r % 3; if j < chi then v1w b c j % p else 0
  --> pk3_ : pk3 = fun w => have r := w / ((chi + 71) / 72 * 36); have j := w % ((chi + 71) / 72 * 36) * 2; pk3g r (j + 1) + 137438953472 * pk3g r (j + 0)
  --> pk3c_ : pk3c = fun t => ∑ i ∈ range 36, undo (pk3 (t * 36 + i)) p
  --> v1b_ : v1b = fun a s b => v1bD 0 (a / 3) b 0 a s % p
  --> v1p_ : v1p = fun a s b => (∑ t ∈ range 3, patt a s t * v1b a t b) % p
  --> pk4g_ : pk4g = fun r j => have a := r / N / 3; have b := r / N % 3; have c := r % N; if j < chi then Wp b j c % p else 0
  --> pk4_ : pk4 = fun w => have r := w / ((chi + 71) / 72 * 36); have j := w % ((chi + 71) / 72 * 36) * 2; pk4g r (j + 0) + 137438953472 * pk4g r (j + 1)
  --> pk4c_ : pk4c = fun t => ∑ i ∈ range 36, undo (pk4 (t * 36 + i)) p
  --> pk5g_ : pk5g = fun r j => have a := r / 3 / (F + 1); have b := r / 3 % (F + 1); have c := r % 3; if j < chi then v1p b c j % p else 0
  --> pk5_ : pk5 = fun w => have r := w / ((chi + 71) / 72 * 36); have j := w % ((chi + 71) / 72 * 36) * 2; pk5g r (j + 1) + 137438953472 * pk5g r (j + 0)
  --> pk5c_ : pk5c = fun t => ∑ i ∈ range 36, undo (pk5 (t * 36 + i)) p
  --> v1t_ : v1t = fun a s i => v1tD 0 s i 0 a s % p;  v1_ : v1 = fun a i => (∑ s ∈ range 3, v1t a s i) % p
  --> pk6g_ : pk6g = fun r j => have a := r / N / NK; have b := r / N % NK; have c := r % N; if j < N then ep 1 b c j % p else 0
  --> pk6_ : pk6 = fun w => have r := w / ((N + 71) / 72 * 36); have j := w % ((N + 71) / 72 * 36) * 2; pk6g r (j + 0) + 137438953472 * pk6g r (j + 1)
  --> pk6c_ : pk6c = fun t => ∑ i ∈ range 36, undo (pk6 (t * 36 + i)) p
  --> pk7g_ : pk7g = fun r j => have a := r / F / 1; have b := r / F % 1; have c := r % F; if j < N then v1 c j % p else 0
  --> pk7_ : pk7 = fun w => have r := w / ((N + 71) / 72 * 36); have j := w % ((N + 71) / 72 * 36) * 2; pk7g r (j + 1) + 137438953472 * pk7g r (j + 0)
  --> pk7c_ : pk7c = fun t => ∑ i ∈ range 36, undo (pk7 (t * 36 + i)) p
  --> v2_ : v2 = fun k i f => v2D 0 k i 0 0 f % p
  --> pk8g_ : pk8g = fun r j => have a := r / chi / 3; have b := r / chi % 3; have c := r % chi; if j < N then Wp b c j % p else 0
  --> pk8_ : pk8 = fun w => have r := w / ((N + 71) / 72 * 36); have j := w % ((N + 71) / 72 * 36) * 2; pk8g r (j + 0) + 137438953472 * pk8g r (j + 1)
  --> pk8c_ : pk8c = fun t => ∑ i ∈ range 36, undo (pk8 (t * 36 + i)) p
  --> pk9g_ : pk9g = fun r j => have a := r / F / NK; have b := r / F % NK; have c := r % F; if j < N then v2 b j c % p else 0
  --> pk9_ : pk9 = fun w => have r := w / ((N + 71) / 72 * 36); have j := w % ((N + 71) / 72 * 36) * 2; pk9g r (j + 1) + 137438953472 * pk9g r (j + 0)
  --> pk9c_ : pk9c = fun t => ∑ i ∈ range 36, undo (pk9 (t * 36 + i)) p
  --> v3_ : v3 = fun k s b f => v3D 0 s b 0 k f % p
  --> pk10g_ : pk10g = fun r j => have a := r / NJ / 1; have b := r / NJ % 1; have c := r % NJ; if j < NK then Ek c j % p else 0
  --> pk10_ : pk10 = fun w => have r := w / ((NK + 71) / 72 * 36); have j := w % ((NK + 71) / 72 * 36) * 2; pk10g r (j + 0) + 137438953472 * pk10g r (j + 1)
  --> pk10c_ : pk10c = fun t => ∑ i ∈ range 36, undo (pk10 (t * 36 + i)) p
  --> pk11g_ : pk11g = fun r j => have a := r / F / chi; have b := r / F % chi; have c := r % F; if j < NK then v3 j a b c % p else 0
  --> pk11_ : pk11 = fun w => have r := w / ((NK + 71) / 72 * 36); have j := w % ((NK + 71) / 72 * 36) * 2; pk11g r (j + 1) + 137438953472 * pk11g r (j + 0)
  --> pk11c_ : pk11c = fun t => ∑ i ∈ range 36, undo (pk11 (t * 36 + i)) p
  --> v4_ : v4 = fun t s b f => v4D 0 0 t s b f % p
  --> pk12g_ : pk12g = fun r j => have a := r / F / NJ; have b := r / F % NJ; have c := r % F; if j < F then Ik c j b % p else 0
  --> pk12_ : pk12 = fun w => have r := w / ((F + 71) / 72 * 36); have j := w % ((F + 71) / 72 * 36) * 2; pk12g r (j + 0) + 137438953472 * pk12g r (j + 1)
  --> pk12c_ : pk12c = fun t => ∑ i ∈ range 36, undo (pk12 (t * 36 + i)) p
  --> pk13g_ : pk13g = fun r j => have a := r / 3 / NJ; have b := r / 3 % NJ; have c := r % 3; if j < F then v4 b c a j % p else 0
  --> pk13_ : pk13 = fun w => have r := w / ((F + 71) / 72 * 36); have j := w % ((F + 71) / 72 * 36) * 2; pk13g r (j + 1) + 137438953472 * pk13g r (j + 0)
  --> pk13c_ : pk13c = fun t => ∑ i ∈ range 36, undo (pk13 (t * 36 + i)) p
  --> v5t_ : v5t = fun t g e b => v5tD 0 t g b t e % p
  --> v5_ : v5 = fun t b s m => (∑ c ∈ range 3, ∑ e ∈ range 3, if patt (3 * m + c) s e = 0 then 0 else patt (3 * m + c) s e * v5t t (3 * m + c) e b) % p
  --> pk14g_ : pk14g = fun r j => have a := r / NJ / 3; have b := r / NJ % 3; have c := r % NJ; if j < chi then v5 c j b a % p else 0
  --> pk14_ : pk14 = fun w => have r := w / ((chi + 71) / 72 * 36); have j := w % ((chi + 71) / 72 * 36) * 2; pk14g r (j + 1) + 137438953472 * pk14g r (j + 0)
  --> pk14c_ : pk14c = fun t => ∑ i ∈ range 36, undo (pk14 (t * 36 + i)) p
  --> v7_ : v7 = fun m s t b => v7D 0 m b m s t % p
  --> v8_ : v8 = fun s t b => (∑ m ∈ range NG, v7 m s t b) % p
  --> pk15g_ : pk15g = fun r j => have a := r / NL / 1; have b := r / NL % 1; have c := r % NL; if j < NJ then vp c j % p else 0
  --> pk15_ : pk15 = fun w => have r := w / ((NJ + 71) / 72 * 36); have j := w % ((NJ + 71) / 72 * 36) * 2; pk15g r (j + 0) + 137438953472 * pk15g r (j + 1)
  --> pk15c_ : pk15c = fun t => ∑ i ∈ range 36, undo (pk15 (t * 36 + i)) p
  --> pk16g_ : pk16g = fun r j => have a := r / chi / 3; have b := r / chi % 3; have c := r % chi; if j < NJ then v8 b j c % p else 0
  --> pk16_ : pk16 = fun w => have r := w / ((NJ + 71) / 72 * 36); have j := w % ((NJ + 71) / 72 * 36) * 2; pk16g r (j + 1) + 137438953472 * pk16g r (j + 0)
  --> pk16c_ : pk16c = fun t => ∑ i ∈ range 36, undo (pk16 (t * 36 + i)) p
  --> v9_ : v9 = fun l s b => v9D 0 0 l 0 s b % p
  --> pk17g_ : pk17g = fun r j => have a := r / 3 / NL; have b := r / 3 % NL; have c := r % 3; if j < chi then v9 b c j % p else 0
  --> pk17_ : pk17 = fun w => have r := w / ((chi + 71) / 72 * 36); have j := w % ((chi + 71) / 72 * 36) * 2; pk17g r (j + 1) + 137438953472 * pk17g r (j + 0)
  --> pk17c_ : pk17c = fun t => ∑ i ∈ range 36, undo (pk17 (t * 36 + i)) p
  --> tzt_ : tzt = fun a s i => tztD 0 s i 0 a s % p;  tz_ : tz = fun a i => (∑ s ∈ range 3, tzt a s i) % p
  --> xce_ : xce = fun a i => (if i + 2 * chi < N then e9 4 i * v1 F (i + 2 * chi) else 0) % p
  --> pk18g_ : pk18g = fun r j => have a := r / NK / 1; have b := r / NK % 1; have c := r % NK; if j < N then v1 F j % p else 0
  --> pk18_ : pk18 = fun w => have r := w / ((N + 71) / 72 * 36); have j := w % ((N + 71) / 72 * 36) * 2; pk18g r (j + 1) + 137438953472 * pk18g r (j + 0)
  --> pk18c_ : pk18c = fun t => ∑ i ∈ range 36, undo (pk18 (t * 36 + i)) p
  --> xc0_ : xc0 = fun a i => xc0D 0 a i 0 0 a % p
  --> pk19g_ : pk19g = fun r j => have a := r / NK / 1; have b := r / NK % 1; have c := r % NK; if j < N then xce c j % p else 0
  --> pk19_ : pk19 = fun w => have r := w / ((N + 71) / 72 * 36); have j := w % ((N + 71) / 72 * 36) * 2; pk19g r (j + 1) + 137438953472 * pk19g r (j + 0)
  --> pk19c_ : pk19c = fun t => ∑ i ∈ range 36, undo (pk19 (t * 36 + i)) p
  --> xc1_ : xc1 = fun a i => xc1D 0 a i 0 0 a % p
  --> xd_ : xd = fun a i => (e9 6 1 * xc0 a i + e9 6 2 * xc1 a i) % p
  --> xl_ : xl = fun a i => (e9 6 0 * xc0 a i + e9 6 1 * xc1 a i + (if 2 * chi ≤ i ∧ i - 2 * chi < N then e9 4 (i - 2 * chi) * xd a (i - 2 * chi) else 0) % p) % p
  --> pk20g_ : pk20g = fun r j => have a := r / NK / 1; have b := r / NK % 1; have c := r % NK; if j < N then xl c j % p else 0
  --> pk20_ : pk20 = fun w => have r := w / ((N + 71) / 72 * 36); have j := w % ((N + 71) / 72 * 36) * 2; pk20g r (j + 1) + 137438953472 * pk20g r (j + 0)
  --> pk20c_ : pk20c = fun t => ∑ i ∈ range 36, undo (pk20 (t * 36 + i)) p
  --> lzw_ : lzw = fun a s b => lzwD 0 s b 0 0 a % p
  --> pk21g_ : pk21g = fun r j => have a := r / 3 / NK; have b := r / 3 % NK; have c := r % 3; if j < chi then lzw b c j % p else 0
  --> pk21_ : pk21 = fun w => have r := w / ((chi + 71) / 72 * 36); have j := w % ((chi + 71) / 72 * 36) * 2; pk21g r (j + 1) + 137438953472 * pk21g r (j + 0)
  --> pk21c_ : pk21c = fun t => ∑ i ∈ range 36, undo (pk21 (t * 36 + i)) p
  --> lzb_ : lzb = fun a s b => lzbD 0 (F / 3) b 0 a s % p
  --> lzp_ : lzp = fun a s b => (∑ t ∈ range 3, patt F s t * lzb a t b) % p
  --> pk22g_ : pk22g = fun r j => have a := r / 3 / NK; have b := r / 3 % NK; have c := r % 3; if j < chi then lzp b c j % p else 0
  --> pk22_ : pk22 = fun w => have r := w / ((chi + 71) / 72 * 36); have j := w % ((chi + 71) / 72 * 36) * 2; pk22g r (j + 1) + 137438953472 * pk22g r (j + 0)
  --> pk22c_ : pk22c = fun t => ∑ i ∈ range 36, undo (pk22 (t * 36 + i)) p
  --> lzt_ : lzt = fun a s i => lztD 0 s i 0 a s % p;  lz_ : lz = fun a i => (∑ s ∈ range 3, lzt a s i) % p
  --> c0_ : c0 = fun a i => (tz a i + (p - 1) * ((∑ k ∈ range NK, e7 a k * lz k i) % p)) % p
  --> c4_ : c4 = fun a i => mask a i * v1 a i % p
  --> g1w_ : g1w = fun a f => (ep 4 NJ a f + ep 4 (NJ + 1) a f) % p
  --> g1_ : g1 = fun a i => (∑ f ∈ range (F + 1), g1w a f * c4 f i) % p
  --> pk23g_ : pk23g = fun r j => have a := r / NH / 1; have b := r / NH % 1; have c := r % NH; if j < N then Hp c j % p else 0
  --> pk23_ : pk23 = fun w => have r := w / ((N + 71) / 72 * 36); have j := w % ((N + 71) / 72 * 36) * 2; pk23g r (j + 0) + 137438953472 * pk23g r (j + 1)
  --> pk23c_ : pk23c = fun t => ∑ i ∈ range 36, undo (pk23 (t * 36 + i)) p
  --> pk24g_ : pk24g = fun r j => have a := r / (F + 1) / 1; have b := r / (F + 1) % 1; have c := r % (F + 1); if j < N then g1 c j % p else 0
  --> pk24_ : pk24 = fun w => have r := w / ((N + 71) / 72 * 36); have j := w % ((N + 71) / 72 * 36) * 2; pk24g r (j + 1) + 137438953472 * pk24g r (j + 0)
  --> pk24c_ : pk24c = fun t => ∑ i ∈ range 36, undo (pk24 (t * 36 + i)) p
  --> g2a_ : g2a = fun a c => g2aD 0 0 c 0 0 a % p;  g2h_ : g2h = fun a c => e9 2 c * g2a a c % p
  --> pk25g_ : pk25g = fun r j => have a := r / N / 1; have b := r / N % 1; have c := r % N; if j < NH then Hp j c % p else 0
  --> pk25_ : pk25 = fun w => have r := w / ((NH + 71) / 72 * 36); have j := w % ((NH + 71) / 72 * 36) * 2; pk25g r (j + 0) + 137438953472 * pk25g r (j + 1)
  --> pk25c_ : pk25c = fun t => ∑ i ∈ range 36, undo (pk25 (t * 36 + i)) p
  --> pk26g_ : pk26g = fun r j => have a := r / (F + 1) / 1; have b := r / (F + 1) % 1; have c := r % (F + 1); if j < NH then g2h c j % p else 0
  --> pk26_ : pk26 = fun w => have r := w / ((NH + 71) / 72 * 36); have j := w % ((NH + 71) / 72 * 36) * 2; pk26g r (j + 1) + 137438953472 * pk26g r (j + 0)
  --> pk26c_ : pk26c = fun t => ∑ i ∈ range 36, undo (pk26 (t * 36 + i)) p
  --> g2t_ : g2t = fun a i => g2tD 0 0 i 0 0 a % p;  g2_ : g2 = fun a i => (e9 0 i * g1 a i + g2t a i) % p
  --> g3_ : g3 = fun a i => mask a i * g2 a i % p
  --> pk27g_ : pk27g = fun r j => have a := r / (F + 1) / 1; have b := r / (F + 1) % 1; have c := r % (F + 1); if j < N then g3 c j % p else 0
  --> pk27_ : pk27 = fun w => have r := w / ((N + 71) / 72 * 36); have j := w % ((N + 71) / 72 * 36) * 2; pk27g r (j + 1) + 137438953472 * pk27g r (j + 0)
  --> pk27c_ : pk27c = fun t => ∑ i ∈ range 36, undo (pk27 (t * 36 + i)) p
  --> g4w_ : g4w = fun a s b => g4wD 0 s b 0 0 a % p
  --> pk28g_ : pk28g = fun r j => have a := r / 3 / (F + 1); have b := r / 3 % (F + 1); have c := r % 3; if j < chi then g4w b c j % p else 0
  --> pk28_ : pk28 = fun w => have r := w / ((chi + 71) / 72 * 36); have j := w % ((chi + 71) / 72 * 36) * 2; pk28g r (j + 1) + 137438953472 * pk28g r (j + 0)
  --> pk28c_ : pk28c = fun t => ∑ i ∈ range 36, undo (pk28 (t * 36 + i)) p
  --> g4b_ : g4b = fun a s b => g4bD 0 (a / 3) b 0 a s % p
  --> g4p_ : g4p = fun a s b => (∑ t ∈ range 3, patt a s t * g4b a t b) % p
  --> pk29g_ : pk29g = fun r j => have a := r / 3 / (F + 1); have b := r / 3 % (F + 1); have c := r % 3; if j < chi then g4p b c j % p else 0
  --> pk29_ : pk29 = fun w => have r := w / ((chi + 71) / 72 * 36); have j := w % ((chi + 71) / 72 * 36) * 2; pk29g r (j + 1) + 137438953472 * pk29g r (j + 0)
  --> pk29c_ : pk29c = fun t => ∑ i ∈ range 36, undo (pk29 (t * 36 + i)) p
  --> g4t_ : g4t = fun a s i => g4tD 0 s i 0 a s % p;  g4_ : g4 = fun a i => (∑ s ∈ range 3, g4t a s i) % p
  --> g5w_ : g5w = fun a i => v1 F i % p;  g5a_ : g5a = fun a c => (∑ j ∈ range N, Hp c j * g5w a j) % p
  --> g5h_ : g5h = fun a c => e9 3 c * g5a a c % p
  --> g5t_ : g5t = fun a i => (∑ j ∈ range NH, Hp j i * g5h a j) % p
  --> g5_ : g5 = fun a i => (e9 1 i * g5w a i + g5t a i) % p
  --> g6w_ : g6w = fun a s b => (∑ j ∈ range N, Wp s b j * g5 a j) % p
  --> g6b_ : g6b = fun a s b => (∑ j ∈ range chi, Bp (F / 3) b j * g6w a s j) % p
  --> g6p_ : g6p = fun a s b => (∑ t ∈ range 3, patt F s t * g6b a t b) % p
  --> g6t_ : g6t = fun a s i => (∑ j ∈ range chi, Wp s j i * g6p a s j) % p
  --> g6_ : g6 = fun a i => (∑ s ∈ range 3, g6t a s i) % p
  --> c1_ : c1 = fun a i => (∑ f ∈ range (F + 1), g4 f i + (p - 1) * g6 a i) % p
  --> sqw_ : sqw = fun a s b => (∑ j ∈ range N, Wp s b j * v1 F j) % p
  --> sqb_ : sqb = fun a s b => (∑ j ∈ range chi, Bp (F / 3) b j * sqw a s j) % p
  --> sqp_ : sqp = fun a s b => (∑ t ∈ range 3, patt F s t * sqb a t b) % p
  --> sqt_ : sqt = fun a s i => (∑ j ∈ range chi, Wp s j i * sqp a s j) % p
  --> sq_ : sq = fun a i => (∑ s ∈ range 3, sqt a s i) % p
  --> c2_ : c2 = fun a i => (sq a i + (p - 1) * u i) % p
  --> pk30g_ : pk30g = fun r j => have a := r / NK / 1; have b := r / NK % 1; have c := r % NK; if j < N then u j % p else 0
  --> pk30_ : pk30 = fun w => have r := w / ((N + 71) / 72 * 36); have j := w % ((N + 71) / 72 * 36) * 2; pk30g r (j + 1) + 137438953472 * pk30g r (j + 0)
  --> pk30c_ : pk30c = fun t => ∑ i ∈ range 36, undo (pk30 (t * 36 + i)) p
  --> xu_ : xu = fun a i => xuD 0 a i 0 0 a % p
  --> pk31g_ : pk31g = fun r j => have a := r / NK / 1; have b := r / NK % 1; have c := r % NK; if j < N then xu c j % p else 0
  --> pk31_ : pk31 = fun w => have r := w / ((N + 71) / 72 * 36); have j := w % ((N + 71) / 72 * 36) * 2; pk31g r (j + 1) + 137438953472 * pk31g r (j + 0)
  --> pk31c_ : pk31c = fun t => ∑ i ∈ range 36, undo (pk31 (t * 36 + i)) p
  --> cxw_ : cxw = fun a s b => cxwD 0 s b 0 0 a % p
  --> pk32g_ : pk32g = fun r j => have a := r / 3 / NK; have b := r / 3 % NK; have c := r % 3; if j < chi then cxw b c j % p else 0
  --> pk32_ : pk32 = fun w => have r := w / ((chi + 71) / 72 * 36); have j := w % ((chi + 71) / 72 * 36) * 2; pk32g r (j + 1) + 137438953472 * pk32g r (j + 0)
  --> pk32c_ : pk32c = fun t => ∑ i ∈ range 36, undo (pk32 (t * 36 + i)) p
  --> cxb_ : cxb = fun a s b => cxbD 0 (F / 3) b 0 a s % p
  --> cxp_ : cxp = fun a s b => (∑ t ∈ range 3, patt F s t * cxb a t b) % p
  --> pk33g_ : pk33g = fun r j => have a := r / 3 / NK; have b := r / 3 % NK; have c := r % 3; if j < chi then cxp b c j % p else 0
  --> pk33_ : pk33 = fun w => have r := w / ((chi + 71) / 72 * 36); have j := w % ((chi + 71) / 72 * 36) * 2; pk33g r (j + 1) + 137438953472 * pk33g r (j + 0)
  --> pk33c_ : pk33c = fun t => ∑ i ∈ range 36, undo (pk33 (t * 36 + i)) p
  --> cxt_ : cxt = fun a s i => cxtD 0 s i 0 a s % p;  cx_ : cx = fun a i => (∑ s ∈ range 3, cxt a s i) % p
  --> c3r_ : c3r = fun c => (∑ i ∈ range N, ep 2 5 c i * u i) % p
  --> c3y_ : c3y = fun a b => (∑ c ∈ range NS, ep 3 (a + 2) b c * c3r c) % p
  --> c3_ : c3 = fun a i => (cx a i + (p - 1) * ((∑ b ∈ range NS, e4 b i * c3y a b) % p)) % p
  --> rb_ : rb = fun i => (e9 6 4 * ((∑ b ∈ range chi, Wp 0 b i * e9 5 b) % p) + ∑ b ∈ range chi, Wp 2 b i * e9 5 b) % p
  --> c5r_ : c5r = fun c => (∑ i ∈ range N, ep 2 5 c i * v1 F i) % p
  --> c5y_ : c5y = fun a b => (∑ c ∈ range NS, ep 3 0 b c * c5r c) % p
  --> c5_ : c5 = fun a i => (rb i * ((∑ j ∈ range N, rb j * u j) % p) + (p - 1) * ((∑ b ∈ range NS, e4 b i * c5y a b) % p)) % p
  --> pk34g_ : pk34g = fun r j => have a := r / NL / 1; have b := r / NL % 1; have c := r % NL; if j < N then c0 c j % p else 0
  --> pk34_ : pk34 = fun w => have r := w / ((N + 71) / 72 * 36); have j := w % ((N + 71) / 72 * 36) * 2; pk34g r (j + 1) + 137438953472 * pk34g r (j + 0)
  --> pk34c_ : pk34c = fun t => ∑ i ∈ range 36, undo (pk34 (t * 36 + i)) p
  --> l0a_ : l0a = fun a c => l0aD 0 0 c 0 0 a % p;  l0h_ : l0h = fun a c => e9 2 c * l0a a c % p
  --> pk35g_ : pk35g = fun r j => have a := r / NL / 1; have b := r / NL % 1; have c := r % NL; if j < NH then l0h c j % p else 0
  --> pk35_ : pk35 = fun w => have r := w / ((NH + 71) / 72 * 36); have j := w % ((NH + 71) / 72 * 36) * 2; pk35g r (j + 1) + 137438953472 * pk35g r (j + 0)
  --> pk35c_ : pk35c = fun t => ∑ i ∈ range 36, undo (pk35 (t * 36 + i)) p
  --> l0t_ : l0t = fun a i => l0tD 0 0 i 0 0 a % p;  l0_ : l0 = fun a i => (e9 0 i * c0 a i + l0t a i) % p
  --> l1a_ : l1a = fun a c => (∑ j ∈ range N, Hp c j * c1 a j) % p
  --> l1h_ : l1h = fun a c => e9 2 c * l1a a c % p
  --> l1t_ : l1t = fun a i => (∑ j ∈ range NH, Hp j i * l1h a j) % p
  --> l1_ : l1 = fun a i => (e9 0 i * c1 a i + l1t a i) % p
  --> l2a_ : l2a = fun a c => (∑ j ∈ range N, Hp c j * c2 a j) % p
  --> l2h_ : l2h = fun a c => e9 2 c * l2a a c % p
  --> l2t_ : l2t = fun a i => (∑ j ∈ range NH, Hp j i * l2h a j) % p
  --> l2_ : l2 = fun a i => (e9 0 i * c2 a i + l2t a i) % p
  --> pk36g_ : pk36g = fun r j => have a := r / NK / 1; have b := r / NK % 1; have c := r % NK; if j < N then c3 c j % p else 0
  --> pk36_ : pk36 = fun w => have r := w / ((N + 71) / 72 * 36); have j := w % ((N + 71) / 72 * 36) * 2; pk36g r (j + 1) + 137438953472 * pk36g r (j + 0)
  --> pk36c_ : pk36c = fun t => ∑ i ∈ range 36, undo (pk36 (t * 36 + i)) p
  --> l3a_ : l3a = fun a c => l3aD 0 0 c 0 0 a % p;  l3h_ : l3h = fun a c => e9 2 c * l3a a c % p
  --> pk37g_ : pk37g = fun r j => have a := r / NK / 1; have b := r / NK % 1; have c := r % NK; if j < NH then l3h c j % p else 0
  --> pk37_ : pk37 = fun w => have r := w / ((NH + 71) / 72 * 36); have j := w % ((NH + 71) / 72 * 36) * 2; pk37g r (j + 1) + 137438953472 * pk37g r (j + 0)
  --> pk37c_ : pk37c = fun t => ∑ i ∈ range 36, undo (pk37 (t * 36 + i)) p
  --> l3t_ : l3t = fun a i => l3tD 0 0 i 0 0 a % p;  l3_ : l3 = fun a i => (e9 0 i * c3 a i + l3t a i) % p
  --> pk38g_ : pk38g = fun r j => have a := r / (F + 1) / 1; have b := r / (F + 1) % 1; have c := r % (F + 1); if j < N then c4 c j % p else 0
  --> pk38_ : pk38 = fun w => have r := w / ((N + 71) / 72 * 36); have j := w % ((N + 71) / 72 * 36) * 2; pk38g r (j + 1) + 137438953472 * pk38g r (j + 0)
  --> pk38c_ : pk38c = fun t => ∑ i ∈ range 36, undo (pk38 (t * 36 + i)) p
  --> l4a_ : l4a = fun a c => l4aD 0 0 c 0 0 a % p;  l4h_ : l4h = fun a c => e9 2 c * l4a a c % p
  --> pk39g_ : pk39g = fun r j => have a := r / (F + 1) / 1; have b := r / (F + 1) % 1; have c := r % (F + 1); if j < NH then l4h c j % p else 0
  --> pk39_ : pk39 = fun w => have r := w / ((NH + 71) / 72 * 36); have j := w % ((NH + 71) / 72 * 36) * 2; pk39g r (j + 1) + 137438953472 * pk39g r (j + 0)
  --> pk39c_ : pk39c = fun t => ∑ i ∈ range 36, undo (pk39 (t * 36 + i)) p
  --> l4t_ : l4t = fun a i => l4tD 0 0 i 0 0 a % p;  l4_ : l4 = fun a i => (e9 0 i * c4 a i + l4t a i) % p
  --> l5a_ : l5a = fun a c => (∑ j ∈ range N, Hp c j * c5 a j) % p
  --> l5h_ : l5h = fun a c => e9 2 c * l5a a c % p
  --> l5t_ : l5t = fun a i => (∑ j ∈ range NH, Hp j i * l5h a j) % p
  --> l5_ : l5 = fun a i => (e9 0 i * c5 a i + l5t a i) % p
  --> n0_ : n0 = (∑ a ∈ range NL, e9 8 a * ((∑ i ∈ range N, c0 a i * l0 a i) % p) + ∑ a ∈ range 1, e9 9 a * ((∑ i ∈ range N, c1 a i * l1 a i) % p) + ∑ a ∈ range 1, e9 10 a * ((∑ i ∈ range N, c2 a i * l2 a i) % p) + ∑ a ∈ range NK, e9 11 a * ((∑ i ∈ range N, c3 a i * l3 a i) % p) + ∑ a ∈ range (F + 1), e9 12 a * ((∑ i ∈ range N, c4 a i * l4 a i) % p) + ∑ a ∈ range 1, e9 13 a * ((∑ i ∈ range N, c5 a i * l5 a i) % p)) % p
  --> rk_ : rk = fun a i => (∑ l ∈ range NL, e8 a l * c0 l i) % p
  --> xre_ : xre = fun a i => (if i + 2 * chi < N then e9 4 i * rk a (i + 2 * chi) else 0) % p
  --> pk40g_ : pk40g = fun r j => have a := r / NK / 1; have b := r / NK % 1; have c := r % NK; if j < N then rk c j % p else 0
  --> pk40_ : pk40 = fun w => have r := w / ((N + 71) / 72 * 36); have j := w % ((N + 71) / 72 * 36) * 2; pk40g r (j + 1) + 137438953472 * pk40g r (j + 0)
  --> pk40c_ : pk40c = fun t => ∑ i ∈ range 36, undo (pk40 (t * 36 + i)) p
  --> xr0_ : xr0 = fun a i => xr0D 0 a i 0 0 a % p
  --> pk41g_ : pk41g = fun r j => have a := r / NK / 1; have b := r / NK % 1; have c := r % NK; if j < N then xre c j % p else 0
  --> pk41_ : pk41 = fun w => have r := w / ((N + 71) / 72 * 36); have j := w % ((N + 71) / 72 * 36) * 2; pk41g r (j + 1) + 137438953472 * pk41g r (j + 0)
  --> pk41c_ : pk41c = fun t => ∑ i ∈ range 36, undo (pk41 (t * 36 + i)) p
  --> xr1_ : xr1 = fun a i => xr1D 0 a i 0 0 a % p;  s0_ : s0 = fun i => (∑ a ∈ range NK, xr0 a i) % p
  --> s1_ : s1 = fun i => (∑ a ∈ range NK, xr1 a i) % p
  --> Q_ : Q = fun c => (∑ d ∈ range (2 * N + 1), (∑ i ∈ range 8, powm (e9 6 3) i p * ep 5 c d i) % p * (powm x d p + powm x (4 * N - d) p) % p) % p
  have neg : ((p - 1 : ℕ) : ZMod p) = -1 := by simp [p0]
  have h2 (t a i j) : ep t a i j = e t a i j := by
    simp only [he, ent, ep_, ew_, pw_, Nat.cast_sum, Nat.cast_mul, Nat.cast_ofNat, ZMod.natCast_mod, powm_eq, neg, mul_neg_one]
  have h3 (i a) (w v : ℕ → ZMod p) : ∑ j ∈ range N, (if j = i + 2 * chi then a else 0) * v j = (if i + 2 * chi < N then a * v (i + 2 * chi) else 0) ∧
      ∑ j ∈ range N, (if i = j + 2 * chi then w j else 0) * v j = if 2 * chi ≤ i ∧ i - 2 * chi < N then w (i - 2 * chi) * v (i - 2 * chi) else 0 := by
    clear * -
    exact ⟨by simp, by rw [sum_eq_ite (i - 2 * chi)] <;> grind⟩
  replace h3 := And.intro (fun i a v => (h3 i a 0 v).1) fun i w v => (h3 i 0 w v).2
  --> h3 : (∀ (i : ℕ) (a : ZMod p) (v : ℕ → ZMod p), … = …) ∧ ∀ (i : ℕ) (w v : ℕ → ZMod p), …
  have h4 (a b : ℕ) : (if a = 0 then 0 else a * b) = a * b := by simp +contextual
  have h5 (a b : ℕ) : a % p = b % p ↔ (a : ZMod p) = b := (ZMod.natCast_eq_natCast_iff' ..).symm
  simp only [Ne.ite_eq_left_iff one_ne_zero, h5] at h
  --> h : (∀ i < NJ, ∀ j < NJ, (∑ t ∈ range NJ, vp i t * vi t j) % p = if i = j then 1 else 0) ∧ n0 = Q 0 ∧ (∑ i ∈ range N, u i * s0 i) % p = Q 1 ∧ (∑ i ∈ range N, u i * ((if 2 * chi ≤ i ∧ i - 2 * chi < N then e9 4 (i - 2 * chi) * s0 (i - 2 * chi) else 0) % p)) % p = Q 2 ∧ (∑ i ∈ range N, u i * ((if 2 * chi ≤ i ∧ i - 2 * chi < N then e9 4 (i - 2 * chi) * s1 (i - 2 * chi) else 0) % p)) % p = Q 3
  obtain ⟨v, h⟩ := h
  --> v : ∀ i < NJ, ∀ j < NJ, (∑ t ∈ range NJ, vp i t * vi t j) % p = if i = j then 1 else 0
  --> h : n0 = Q 0 ∧ (∑ i ∈ range N, u i * s0 i) % p = Q 1 ∧ (∑ i ∈ range N, u i * ((if 2 * chi ≤ i ∧ i - 2 * chi < N then e9 4 (i - 2 * chi) * s0 (i - 2 * chi) else 0) % p)) % p = Q 2 ∧ (∑ i ∈ range N, u i * ((if 2 * chi ≤ i ∧ i - 2 * chi < N then e9 4 (i - 2 * chi) * s1 (i - 2 * chi) else 0) % p)) % p = Q 3
  have f := fast_eq e (vi := fun t j => vi t j) fun i a j b => by
    --> i : ℕ;  a : i < NJ;  j : ℕ;  b : j < NJ
    --> ⊢ ∑ t ∈ range NJ, ↑t ^ i * ↑(vi t j) = if i = j then 1 else 0
    simpa only [vp_, ZMod.natCast_mod, Nat.cast_sum, Nat.cast_mul, Nat.cast_ite, Nat.cast_one, Nat.cast_zero, powm_eq] using congrArg (Nat.cast (R := ZMod p)) (v i a j b)
  --> f : ∀ l < NL, fast e (fun t j => ↑(vi t j)) l = TT e l
  rw [show probe (x : ZMod p) = vc (R := ZMod p) N (u ·) by stage [probe, u]]
  --> ⊢ ((vc N fun x => ↑(u x)) ⬝ᵥ tot e (TT e) c *ᵥ vc N fun x => ↑(u x)) = …
  have k1 (a) : BB e a *ᵥ vc (R := ZMod p) N (u ·) = vc (R := ZMod p) N (v1 a ·) := by stage [v1, uw]
  have k2 (A : MM (ZMod p)) (a) : (A * BB e a) *ᵥ vc (R := ZMod p) N (u ·) = A *ᵥ vc (R := ZMod p) N (v1 a ·) := by rw [← k1, mulVec_mulVec]
  have k4 (a) : BM e a *ᵥ vc (R := ZMod p) N (u ·) = vc (R := ZMod p) N (c4 a ·) := by rw [BM, k2]; /-> ⊢ ((dg N fun i => ↑(mask a i)) *ᵥ vc N fun x => ↑(v1 a x)) = vc N fun x => ↑(c4 a x) -/ stage [c4]
  have k3 (a) : LX e a *ᵥ vc (R := ZMod p) N (u ·) = vc (R := ZMod p) N (lz a ·) := by rw [LX, k2]; /-> ⊢ ((BB e F * (e 2 9 6 0 • XX e a + e 2 9 6 1 • (XX e a * EE e) + (EE e)ᵀ * (e 2 9 6 1 • XX e a + e 2 9 6 2 • (XX e a * EE e)))) *ᵥ vc N fun x => ↑(v1 F x)) = vc N fun x => ↑(lz a x) -/ stage [lz, xl, xd, xc0, xc1, xce]
  have k0 (a) (l : a ∈ range NL) : chn e (TT e) a 0 *ᵥ vc (R := ZMod p) N (u ·) = vc (R := ZMod p) N (c0 a ·) := by
    simp only [chn, ← f a (mem_range.1 l), fast, sub_mulVec, ← mulVec_mulVec, sum_mulVec, smul_mulVec, k1, k3]
    simp only [show ∀ s k f, mt chi N (e 2 s) *ᵥ XX e k *ᵥ vc (R := ZMod p) N (v1 f ·) = vc (R := ZMod p) chi (v3 k s · f) by intros; /-> ⊢ (mt chi N (e 2 s✝) *ᵥ XX e k✝ *ᵥ vc N fun x => ↑(v1 f✝ x)) = vc chi fun x => ↑(v3 k✝ s✝ x f✝) -/ stage [v3, v2]]
    stage [c0, tz, v9, v8, v7]; stage [v5, Ik]; stage [v4, Ek]
  have k5 (a) : chn e (TT e) a 1 *ᵥ vc (R := ZMod p) N (u ·) = vc (R := ZMod p) N (c1 a ·) ∧ chn e (TT e) a 2 *ᵥ vc (R := ZMod p) N (u ·) = vc (R := ZMod p) N (c2 a ·) ∧
      chn e (TT e) a 3 *ᵥ vc (R := ZMod p) N (u ·) = vc (R := ZMod p) N (c3 a ·) ∧ chn e (TT e) a 5 *ᵥ vc (R := ZMod p) N (u ·) = vc (R := ZMod p) N (c5 a ·) := by
    simp only [chn, sub_mulVec, ← mulVec_mulVec, sum_mulVec, smul_mulVec, k1, k4]
    stage [c1, g6, g5, g4, g3]; /-> g4bE : ∀ (a b c A B C : ℕ), ↑(g4bD a b c A B C) = ∑ j ∈ range chi, ↑(Bp b c j) * ↑(g4w B C j);  g4tE : ∀ (a b c A B C : ℕ), ↑(g4tD a b c A B C) = ∑ j ∈ range chi, ↑(Wp b j c) * ↑(g4p B C j);  g4wE : ∀ (a b c A B C : ℕ), ↑(g4wD a b c A B C) = ∑ j ∈ range N, ↑(Wp b c j) * ↑(g3 C j)  ⊢ (long) -/ stage [g2, g1, c2, sq, c3, cx, xu, c5, rb, sum_range_one, and_self]
  rw [show ∑ d ∈ range (2 * N + 1), cof e c d * (x ^ d + x ^ (4 * N - d)) = Q c by stage [Q, cof]]
  --> ⊢ ((vc N fun x => ↑(u x)) ⬝ᵥ tot e (TT e) c *ᵥ vc N fun x => ↑(u x)) = ↑(Q c)
  have d (A B : MM (ZMod p)) (u) : u ⬝ᵥ (Aᵀ * (B * A)) *ᵥ u = (A *ᵥ u) ⬝ᵥ B *ᵥ A *ᵥ u := by
    rw [← mulVec_mulVec, dotProduct_mulVec, vecMul_transpose, mulVec_mulVec]
  have k6 (k) : ∑ l ∈ range NL, e 2 8 k l • chn e (TT e) l 0 *ᵥ vc (R := ZMod p) N (u ·) = vc (R := ZMod p) N (rk k ·) := by
    simp +contextual only [k0]; /-> ⊢ (∑ x ∈ range NL, e 2 8 k x • vc N fun x_1 => ↑(c0 x x_1)) = vc N fun x => ↑(rk k x) -/ stage [rk]
  interval_cases c
  --> hc : 0 < 4  ⊢ ((vc N fun x => ↑(u x)) ⬝ᵥ tot e (TT e) 0 *ᵥ vc N fun x => ↑(u x)) = ↑(Q 0)
  · simp +contextual only [tot, sum_mulVec, smul_mulVec, dotProduct_sum, dotProduct_smul, d, ← h.1]
    --> ⊢ ∑ x ∈ range 6, ∑ x_1 ∈ range (nch x), e 2 9 (x + 8) x_1 • ((chn e (TT e) x_1 x *ᵥ vc N fun x => ↑(u x)) ⬝ᵥ LL e (e 2 9 0) (e 2 9 2) *ᵥ chn e (TT e) x_1 x *ᵥ vc N fun x => ↑(u x)) = ↑n0
    iterate 5 rw [sum_range_succ]
    rw [sum_range_one]
    simp +contextual only [nch, reduceIte, Nat.reduceEqDiff, k0, k5, chn.eq_5, k4]
    stage [n0, l0, l1, l2, l3, l4, l5, smul_eq_mul]
  --> hc : 1 < 4  ⊢ ((vc N fun x => ↑(u x)) ⬝ᵥ tot e (TT e) 1 *ᵥ vc N fun x => ↑(u x)) = ↑(Q 1)
  all_goals
    simp only [tot, ← mulVec_mulVec, sum_mulVec, smul_mulVec, k6, ← h.2.1, ← h.2.2.1, ← h.2.2.2, pow_zero, pow_one, Nat.reduceSub, Nat.zero_min, min_self, show min 2 1 = 1 from rfl]
    stage [s0, s1, xr0, xr1, xre]

end W
end
end

section -- W.Scal

/-! The basis functions and the tables of their integrals. -/
open Finset Numerics Real MeasureTheory
noncomputable section
namespace W
attribute [local irreducible] co depth word cnt off

def mono (n q : ℕ) (g : ℝ) : ℝ := g ^ n * exp (-(qi q / 64) * g)
def phi (f : ℕ) (g : ℝ) : ℝ := ∑ n ∈ range (f % 3 / 2 + 1), ∑ q ∈ range NQ, cf f n q * mono n q g

lemma good_mono (q) : Good eps fun t g => ∑ n ∈ range (t / 2 + 1), base t n (qi q / 64) * mono n q g := by
  have p : (0 : ℝ) ≤ qi q / 64 := by positivity
  unfold mono; generalize (qi q / 64 : ℝ) = q at *
  --> q : ℝ;  p : 0 ≤ q
  --> ⊢ Good eps fun t g => ∑ n ∈ range (t / 2 + 1), base t n q * (g ^ n * rexp (-q * g))
  have d (g) := ((hasDerivAt_id' g).const_mul (-q)).exp
  --> d : ∀ (g : ℝ), HasDerivAt (fun x => rexp (-q * x)) (rexp (-q * g) * (-q * 1)) g
  refine ⟨by fun_prop, fun g => ?_, fun g => ?_, fun t h => ?_⟩
  --> g : ℝ
  --> ⊢ HasDerivAt (fun g => ∑ n ∈ range (0 / 2 + 1), base 0 n q * (g ^ n * rexp (-q * g))) (∑ n ∈ range (1 / 2 + 1), base 1 n q * (g ^ n * rexp (-q * g))) g
  · simpa [base, mul_comm] using d g
  --> g : ℝ
  --> ⊢ HasDerivAt (fun g => ∑ n ∈ range (1 / 2 + 1), base 1 n q * (g ^ n * rexp (-q * g))) ((g - 9 / 5) * ∑ n ∈ range (1 / 2 + 1), base 1 n q * (g ^ n * rexp (-q * g)) - eps / 2 * ∑ n ∈ range (0 / 2 + 1), base 0 n q * (g ^ n * rexp (-q * g)) - 1 / 2 * ∑ n ∈ range (2 / 2 + 1), base 2 n q * (g ^ n * rexp (-q * g))) g
  · simpa [base, sum_range_succ] using ((d g).const_mul (-q)).congr_deriv (g' := (g - 9 / 5) * (-q * exp (-q * g)) - eps / 2 * exp (-q * g) -
      1 / 2 * (base 2 0 q * exp (-q * g) + base 2 1 q * (g * exp (-q * g)))) (by simp [base]; /-> ⊢ q * (rexp (-(q * g)) * q) = -((g - 9 / 5) * (q * rexp (-(q * g)))) - eps / 2 * rexp (-(q * g)) - 2⁻¹ * ((18 / 5 * q - 2 * q ^ 2 - eps) * rexp (-(q * g)) + -(2 * q * (g * rexp (-(q * g))))) -/ ring)
  --> t : ℕ;  h : t < 3  ⊢ Bd (cut fun g => ∑ n ∈ range (t / 2 + 1), base t n q * (g ^ n * rexp (-q * g)))
  have a : Bd (cut fun g => exp (-q * g)) := ⟨.ite measurableSet_Ioi (by fun_prop) (by simp), 1, fun g => by
    --> g : ℝ  ⊢ |cut (fun g => rexp (-q * g)) g| ≤ 1
    unfold cut; /-> ⊢ |if 0 < g then (fun g => rexp (-q * g)) g else 0| ≤ 1 -/ split_ifs <;> simp [*]⟩
  have b : Bd (cut fun g => q * g * exp (-q * g)) := ⟨.ite measurableSet_Ioi (by fun_prop) (by simp), 1, fun g => by
    --> g : ℝ  ⊢ |cut (fun g => q * g * rexp (-q * g)) g| ≤ 1
    unfold cut; split_ifs
    --> h✝ : 0 < g  ⊢ |(fun g => q * g * rexp (-q * g)) g| ≤ 1
    · rw [abs_of_nonneg (by positivity)]; /-> ⊢ (fun g => q * g * rexp (-q * g)) g ≤ 1 -/ simpa using (mul_exp_neg_le_exp_neg_one (q * g)).trans (by simp)
    --> h✝ : ¬0 < g  ⊢ |0| ≤ 1
    · simp⟩
  convert ((Bd.const (base t 0 q)).mul a).sub ((Bd.const (2 * (t / 2 : ℕ))).mul b) with g
  --> g : ℝ
  --> ⊢ cut (fun g => …) g = base t 0 q * cut (fun g => rexp (-q * g)) g - 2 * ↑(t / 2) * cut (fun g => q * g * rexp (-q * g)) g
  by_cases k : 0 < g <;> interval_cases t <;> simp [cut, k, sum_range_succ, base]
  --> k : 0 < g;  h : 2 < 3
  --> ⊢ (18 / 5 * q - 2 * q ^ 2 - eps) * rexp (-(q * g)) + -(2 * q * (g * rexp (-(q * g)))) = (18 / 5 * q - 2 * q ^ 2 - eps) * rexp (-(q * g)) - 2 * (q * g * rexp (-(q * g)))
  ring

lemma good_phi (m) : Good eps fun t => phi (3 * m + t) := by
  have e (t) (h : t < 3) (g) : ∑ q ∈ range NQ, co m q * ∑ n ∈ range (t / 2 + 1), base t n (qi q / 64) * mono n q g = phi (3 * m + t) g := by
    simp only [phi, cf, show (3 * m + t) % 3 = t ∧ (3 * m + t) / 3 = m by omega, mul_sum, mul_assoc, sum_left (range NQ)]
  obtain ⟨a, b, c, d⟩ := Good.sum (range NQ) (co m) good_mono
  --> a : ContDiff ℝ ↑⊤ fun g => ∑ i ∈ range NQ, co m i * ∑ n ∈ range (0 / 2 + 1), base 0 n (↑(qi i) / 64) * mono n i g
  --> b : ∀ (g : ℝ), HasDerivAt (fun g => ∑ i ∈ range NQ, co m i * ∑ n ∈ range (0 / 2 + 1), base 0 n (↑(qi i) / 64) * mono n i g) (∑ i ∈ range NQ, co m i * ∑ n ∈ range (1 / 2 + 1), base 1 n (↑(qi i) / 64) * mono n i g) g
  --> c : ∀ (g : ℝ), HasDerivAt (fun g => ∑ i ∈ range NQ, co m i * ∑ n ∈ range (1 / 2 + 1), base 1 n (↑(qi i) / 64) * mono n i g) ((g - 9 / 5) * ∑ i ∈ range NQ, co m i * ∑ n ∈ range (1 / 2 + 1), base 1 n (↑(qi i) / 64) * mono n i g - eps / 2 * ∑ i ∈ range NQ, co m i * ∑ n ∈ range (0 / 2 + 1), base 0 n (↑(qi i) / 64) * mono n i g - 1 / 2 * ∑ i ∈ range NQ, co m i * ∑ n ∈ range (2 / 2 + 1), base 2 n (↑(qi i) / 64) * mono n i g) g
  --> d : ∀ t < 3, Bd (cut fun g => ∑ i ∈ range NQ, co m i * ∑ n ∈ range (t / 2 + 1), base t n (↑(qi i) / 64) * mono n i g)
  simp +contextual only [e, Nat.reduceLT] at a b c d
  --> a : ContDiff ℝ ↑⊤ fun g => phi (3 * m + 0) g
  --> b : ∀ (g : ℝ), HasDerivAt (fun g => phi (3 * m + 0) g) (phi (3 * m + 1) g) g
  --> c : ∀ (g : ℝ), HasDerivAt (fun g => phi (3 * m + 1) g) ((g - 9 / 5) * phi (3 * m + 1) g - eps / 2 * phi (3 * m + 0) g - 1 / 2 * phi (3 * m + 2) g) g
  --> d : ∀ t < 3, Bd (cut fun g => phi (3 * m + t) g)
  exact ⟨a, b, c, d⟩

def App (f : ℝ → ℝ) (v e : ℝ) : Prop := ∃ a, Int (volume.restrict (.Ioi 0)) f a ∧ |a - v| ≤ e

section
variable {w u : ℝ → ℝ} {v e : ℝ}
lemma App.mul (h : App w v e) (c : ℝ) (k : ∀ g, c * w g = u g) : App u (c * v) (|c| * e) :=
  h.elim fun _ h => ⟨_, (h.1.mul c).congr k rfl, by grw [← mul_sub, abs_mul, h.2]⟩
lemma App.sum {w : ℕ → ℝ → ℝ} {v e : ℕ → ℝ} {n} (h : ∀ i : Fin n, App (w i) (v i) (e i)) :
    App (∑ i ∈ range n, w i ·) (∑ i ∈ range n, v i) (∑ i ∈ range n, e i) := by
  choose a h k using h
  --> a : Fin n → ℝ;  h : ∀ (i : Fin n), Int (volume.restrict (Set.Ioi 0)) (w ↑i) (a i)
  --> k : ∀ (i : Fin n), |a i - v ↑i| ≤ e ↑i
  simp only [sum_range]
  --> ⊢ App (fun x => ∑ i, w (↑i) x) (∑ i, v ↑i) (∑ i, e ↑i)
  exact ⟨_, .sum _ h, by grw [← sum_sub_distrib, abs_sum_le_sum_abs, k]⟩
lemma App.phi (f) (w : ℝ → ℝ) {v : ℕ → ℕ → ℝ} (h : ∀ n ≤ f % 3 / 2, ∀ q < NQ, App (fun g => w g * mono n q g) (v n q) e) :
    App (fun g => w g * phi f g) (∑ n ∈ range (f % 3 / 2 + 1), ∑ q ∈ range NQ, cf f n q * v n q) (sf f * e) := by
  simp only [W.phi, sf, mul_sum, sum_mul]
  --> ⊢ App (fun g => ∑ x ∈ range (f % 3 / 2 + 1), ∑ i ∈ range NQ, w g * (cf f x i * mono x i g)) … (∑ x ∈ range (f % 3 / 2 + 1), ∑ i ∈ range NQ, |cf f x i| * e)
  exact .sum fun n => .sum fun q => (h n n.is_le q q.2).mul _ fun _ => mul_left_comm ..
lemma App.int (h : App w v e) (k : ∀ g, cut w g = u g) : ∃ a, Int volume u a ∧ |a - v| ≤ e :=
  h.imp fun _ h => ⟨Int.congr ⟨IntegrableOn.integrable_indicator h.1.1 measurableSet_Ioi, integral_indicator measurableSet_Ioi⟩
    (by simp [← k, cut, Set.indicator]) h.1.2, h.2⟩
end

lemma kap_pos : 1 ≤ kap := by unfold kap; simp; /-> ⊢ 0 ≤ ↑(dim 9) / 8 -/ positivity
lemma fc_pos : 0 < fc := by unfold fc; /-> ⊢ 0 < ↑((dim 12 + 1) * 5) / 576 -/ positivity
lemma cc_pos (c) : 0 < cc c := by have := kap_pos; have := fc_pos; unfold cc; /-> this✝ : 1 ≤ kap;  this : 0 < fc  ⊢ 0 < if c = 0 then kap else if c = 1 then 1 / 4 else if c = 2 then 1 / ↑(dim 13 + 1) else if c = 3 then 1 / 4 + fc / 2 else 1 / 2 -/ positivity
def wj (j : ℕ) : Ga := ⟨cc (j + 1 - NJ), -tt (wo j), wd j, cc_pos _⟩

variable [Fact Facts]
lemma phi_zero (m) (h : m < NG) : phi (3 * m) 0 = 0 := by simp [phi, mono, cf, base, fZ m h]

lemma Mt_app {c o n} (hc : c < 5) (ho : o < NM) (hn : n ≤ 2) : App (fun g => g ^ n * exp (-cc c * g ^ 2 - tt o * g)) (Mt c n o) eM := by
  have p := cc_pos c
  --> p : 0 < cc c
  refine ⟨_, hm_int p _ _, ?_⟩
  --> ⊢ |hm (cc c) (tt o) n - Mt c n o| ≤ eM
  have a := hm_rec p (tt o) 0
  --> a : 2 * cc c * hm (cc c) (tt o) (0 + 1) + tt o * hm (cc c) (tt o) 0 = ↑0 * hm (cc c) (tt o) (0 - 1) + 0 ^ 0
  have b := hm_rec p (tt o) 1
  --> b : 2 * cc c * hm (cc c) (tt o) (1 + 1) + tt o * hm (cc c) (tt o) 1 = ↑1 * hm (cc c) (tt o) (1 - 1) + 0 ^ 1
  rw [show hm (cc c) (tt o) n - Mt c n o = (hm (cc c) (tt o) 0 - M0 c o) *
      if n = 0 then 1 else if n = 1 then -(tt o / (2 * cc c)) else (1 + tt o * tt o / (2 * cc c)) / (2 * cc c) by
    interval_cases n <;> simp [Mt] at a b ⊢ <;> field_simp
    --> hn : 1 ≤ 2;  a : 2 * cc c * hm (cc c) (tt o) 1 + tt o * hm (cc c) (tt o) 0 = 1
    --> b : 2 * cc c * hm (cc c) (tt o) 2 + tt o * hm (cc c) (tt o) 1 = hm (cc c) (tt o) 0
    --> ⊢ hm (cc c) (tt o) 1 * 2 * cc c - (1 - tt o * M0 c o) = -(tt o * (hm (cc c) (tt o) 0 - M0 c o))
    · linarith
    --> hn : 2 ≤ 2;  a : 2 * cc c * hm (cc c) (tt o) 1 + tt o * hm (cc c) (tt o) 0 = 1
    --> b : 2 * cc c * hm (cc c) (tt o) 2 + tt o * hm (cc c) (tt o) 1 = hm (cc c) (tt o) 0
    --> ⊢ hm (cc c) (tt o) 2 * 2 ^ 2 * cc c ^ 2 - (M0 c o * 2 * cc c - tt o * (1 - M0 c o * tt o)) = (hm (cc c) (tt o) 0 - M0 c o) * (2 * cc c + tt o ^ 2)
    · linear_combination 2 * cc c * b - tt o * a]
  --> ⊢ |(hm (cc c) (tt o) 0 - M0 c o) * if n = 0 then 1 else if n = 1 then -(tt o / (2 * cc c)) else (1 + tt o * tt o / (2 * cc c)) / (2 * cc c)| ≤ eM
  rcases (depth c o).eq_zero_or_pos with h | h
  --> h : depth c o = 0
  · simp [M0, h, hm_zero p, erf, fM.1]
  --> h : depth c o > 0
  obtain ⟨t, w⟩ := (fM.2 c hc o ho).resolve_left h.ne'
  --> t : 0 < tt o;  w : width (cc c) (tt o) (M0 c o) (depth c o) ≤ eM
  have l := hm_lower p t (f := frac (cc c) (tt o)) (fun n k => by rw [frac]; simp) (depth c o)
  --> l : ∀ (n : ℕ), 0 ≤ frac (cc c) (tt o) n (depth c o) ∧ frac (cc c) (tt o) n (depth c o) ≤ hm (cc c) (tt o) (n + 1) / hm (cc c) (tt o) n
  obtain ⟨x, y⟩ := hm_frac p t (l 0) (l 1)
  --> x : 1 / (tt o + 2 * cc c * (1 / (tt o + 2 * cc c * frac (cc c) (tt o) 1 (depth c o)))) ≤ hm (cc c) (tt o) 0
  --> y : hm (cc c) (tt o) 0 ≤ 1 / (tt o + 2 * cc c * frac (cc c) (tt o) 0 (depth c o))
  replace x : 0 ≤ hm (cc c) (tt o) 0 - M0 c o := by simpa [M0, h] using x
  grw [← w, width, abs_mul, abs_of_nonneg x, ← y]
  --> ⊢ (hm (cc c) (tt o) 0 - M0 c o) * |…| ≤ (hm (cc c) (tt o) 0 - M0 c o) * max 1 (max (tt o / (2 * cc c)) ((1 + tt o * tt o / (2 * cc c)) / (2 * cc c)))
  gcongr
  --> ⊢ |if n = 0 then 1 else if n = 1 then -(tt o / (2 * cc c)) else (1 + tt o * tt o / (2 * cc c)) / (2 * cc c)| ≤ max 1 (max (tt o / (2 * cc c)) ((1 + tt o * tt o / (2 * cc c)) / (2 * cc c)))
  split_ifs <;> simp (disch := positivity) only [abs_neg, abs_of_pos] <;> simp

def Mz (j n q r : ℕ) : ℝ := if q < nq j ∧ r < nq j then Mt (j + 1 - NJ) n (wo j + qi q + qi r) else 0
lemma Mz_app {j n q r} (hj : j < NJ + 3) (hn : n < 3) (hq : q < NQ) (hr : r < NQ) :
    App (fun g => g ^ n * exp (-cc (j + 1 - NJ) * g ^ 2 - tt (wo j + qi q + qi r) * g)) (Mz j n q r) (Numerics.em j) := by
  have := fQ.1 q hq; have := fQ.1 r hr; have := fQ.2.1 j hj
  --> this✝¹ : qi q ≤ dim 14;  this✝ : qi r ≤ dim 14;  this : wo j + 2 * dim 14 < NM
  refine (Mt_app (by omega) (by omega) (by omega)).imp fun a h => ⟨h.1, ?_⟩
  --> a : ℝ
  --> h : Int (volume.restrict (Set.Ioi 0)) (fun g => g ^ n * rexp (-cc (j + 1 - NJ) * g ^ 2 - tt (wo j + qi q + qi r) * g)) a ∧ |a - Mt (j + 1 - NJ) n (wo j + qi q + qi r)| ≤ eM
  --> ⊢ |a - Mz j n q r| ≤ Numerics.em j
  grw [← fz j hj n hn q hq r hr, ← h.2, Mz]
  --> ⊢ |a - if q < nq j ∧ r < nq j then Mt (j + 1 - NJ) n (wo j + qi q + qi r) else 0| ≤ |a - Mt (j + 1 - NJ) n (wo j + qi q + qi r)| + if q < nq j ∧ r < nq j then 0 else |Mt (j + 1 - NJ) n (wo j + qi q + qi r)|
  split_ifs; /-> h✝ : q < nq j ∧ r < nq j  ⊢ |a - Mt (j + 1 - NJ) n (wo j + qi q + qi r)| ≤ |a - Mt (j + 1 - NJ) n (wo j + qi q + qi r)| + 0 -/ exacts [by simp, by simpa using abs_sub_le a (Mt ..) 0]

lemma sym_eq {t a i j} (h : t < 2 ∨ t = 4 := by decide) : en t a i j = en t a j i := by
  simp only [en, place, if_pos h, min_comm, max_comm]

lemma gram_one {j f g} (hj : j < NJ + 3) (hf : f < F + 1) (hg : g < F + 1) :
    ∃ a, Int volume (fun x => (wj j).f x * (cut (phi f) x * cut (phi g) x)) a ∧ |a - en 4 j f g| ≤ eI := by
  wlog l : f % 3 * F + f ≤ g % 3 * F + g generalizing f g
  --> this : ∀ {f g : ℕ}, f < F + 1 → g < F + 1 → f % 3 * F + f ≤ g % 3 * F + g → ∃ a, Int volume (fun x => (wj j).f x * (cut (phi f) x * cut (phi g) x)) a ∧ |a - en 4 j f g| ≤ eI
  --> l : ¬f % 3 * F + f ≤ g % 3 * F + g
  · simpa only [mul_comm (cut (phi g) _), show en 4 j f g = _ from sym_eq] using this hg hf (by omega)
  --> l : f % 3 * F + f ≤ g % 3 * F + g
  have A : App _ (∑ n ∈ _, ∑ q ∈ _, _ * (we j * ∑ m ∈ range (g % 3 / 2 + 1), ∑ r ∈ range NQ, cf g m r * Mz j (n + m) q r)) _ := App.phi f (fun x => (wj j).f x * phi g x) fun n hn q hq =>
    (App.phi g (fun x => exp (-cc (j + 1 - NJ) * x ^ 2 - tt (wo j) * x) * mono n q x) fun m hm r hr => by
      --> n : ℕ;  hn : n ≤ f % 3 / 2;  q : ℕ;  hq : q < NQ;  m : ℕ;  hm : m ≤ g % 3 / 2;  r : ℕ;  hr : r < NQ
      --> ⊢ App (fun g => rexp (-cc (j + 1 - NJ) * g ^ 2 - tt (wo j) * g) * mono n q g * mono m r g) (Mz j (n + m) q r) ?m.259
      convert Mz_app (n := n + m) hj (by omega) hq hr using 2
      --> x✝ : ℝ
      --> ⊢ rexp (-cc (j + 1 - NJ) * x✝ ^ 2 - tt (wo j) * x✝) * mono n q x✝ * mono m r x✝ = x✝ ^ (n + m) * rexp (-cc (j + 1 - NJ) * x✝ ^ 2 - tt (wo j + qi q + qi r) * x✝)
      simp only [mono, tt, Nat.cast_add, sub_eq_add_neg, add_div, add_mul, neg_add, exp_add, neg_mul]; ring).mul (we j) fun x => by
      --> n : ℕ;  hn : n ≤ f % 3 / 2;  q : ℕ;  hq : q < NQ;  x : ℝ
      --> ⊢ we j * (rexp (-cc (j + 1 - NJ) * x ^ 2 - tt (wo j) * x) * mono n q x * phi g x) = (wj j).f x * phi g x * mono n q x
      simp only [wj, Ga.f, we, sub_eq_add_neg, exp_add, neg_mul]; /-> ⊢ rexp (wd j) * (rexp (-(cc (j + 1 - NJ) * x ^ 2)) * rexp (-(tt (wo j) * x)) * mono n q x * phi g x) = rexp (-(cc (j + 1 - NJ) * x ^ 2)) * rexp (-(tt (wo j) * x)) * rexp (wd j) * phi g x * mono n q x -/ ring
  --> A : App (fun g_1 => (wj j).f g_1 * phi g g_1 * phi f g_1) (∑ n ∈ range (f % 3 / 2 + 1), ∑ q ∈ range NQ, cf f n q * (we j * ∑ m ∈ range (g % 3 / 2 + 1), ∑ r ∈ range NQ, cf g m r * Mz j (n + m) q r)) (sf f * (|we j| * (sf g * Numerics.em j)))
  refine (A.int fun x => by unfold cut; split_ifs <;> ring).imp fun a h => ⟨h.1, ?_⟩
  --> a : ℝ
  --> h : Int volume (fun x => (wj j).f x * (cut (phi f) x * cut (phi g) x)) a ∧ |a - ∑ n ∈ range (f % 3 / 2 + 1), ∑ q ∈ range NQ, cf f n q * (we j * ∑ m ∈ range (g % 3 / 2 + 1), ∑ r ∈ range NQ, cf g m r * Mz j (n + m) q r)| ≤ sf f * (|we j| * (sf g * Numerics.em j))
  --> ⊢ |a - en 4 j f g| ≤ eI
  grw [← (fI j hj f hf g hg).resolve_left l.not_gt, abs_sub_le a (IA j f g)]
  --> ⊢ |a - IA j f g| + |IA j f g - en 4 j f g| ≤ we j * (sf f * (sf g * Numerics.em j)) + |IA j f g - en 4 j f g|
  gcongr
  --> ⊢ |a - IA j f g| ≤ we j * (sf f * (sf g * Numerics.em j))
  have t (n) (h : n ∈ range (f % 3 / 2 + 1)) : n ≤ g % 3 / 2 := by
    by_contra! k
    --> k : g % 3 / 2 < n  ⊢ False
    have : f % 3 = 2 ∧ g % 3 ≤ 1 := by rw [mem_range] at h; /-> h : n < f % 3 / 2 + 1 -/ omega
    grw [this.1, this.2] at l; /-> l : 2 * F + f ≤ 1 * F + g -/ omega
  have s (a b : ℕ → ℝ) : ∑ q ∈ range NQ, a q * (if q < nq j then b q else 0) = ∑ q ∈ range (nq j), a q * b q := by
    simp only [mul_ite, mul_zero, ← sum_filter]; congr 1; ext; /-> h : Int volume … a✝¹ ∧ |a✝¹ - …| ≤ …  ⊢ a✝ ∈ {a ∈ range NQ | a < nq j} ↔ a✝ ∈ range (nq j) -/ simp [nq]
  have u (n q) : ∑ m ∈ range (g % 3 / 2 + 1), ∑ r ∈ range NQ, cf g m r * Mz j (n + m) q r =
      if q < nq j then ∑ m ∈ range (g % 3 / 2 + 1), ∑ r ∈ range (nq j), cf g m r * Mt (j + 1 - NJ) (n + m) (wo j + qi q + qi r) else 0 := by
    split_ifs with h; /-> h : q < nq j  ⊢ ∑ m ∈ range (g % 3 / 2 + 1), ∑ r ∈ range NQ, cf g m r * Mz j (n + m) q r = ∑ m ∈ range (g % 3 / 2 + 1), ∑ r ∈ range (nq j), cf g m r * Mt (j + 1 - NJ) (n + m) (wo j + qi q + qi r) -/ exacts [by simp only [Mz, h, true_and, s], by simp [Mz, h]]
  have v (q) (h : q ∈ range (nq j)) := mem_range.1 h
  --> v : ∀ q ∈ range (nq j), q < nq j
  simpa +contextual only [IA, T1, u, s, v, and_self, t, if_true, if_pos l, mul_left_comm _ (we j), ← mul_sum, show |we j| = we j from abs_exp _] using h.2

lemma gram_sum {j n} (hj : j < NJ + 3) (hn : n ≤ F + 1) (x : ℕ → ℕ → ℝ) {c} (c0 : 0 ≤ c)
    (h : ∀ f < n, ∀ g < n, |x f g| ≤ 1.005 * cb 4 f * c * (1.005 * cb 4 g)) :
    ∃ a, Int volume (fun u => (wj j).f u * ∑ f ∈ range n, cut (phi f) u * ∑ g ∈ range n, cut (phi g) u * x f g) a ∧
      |a - ∑ f ∈ range n, ∑ g ∈ range n, en 4 j f g * x f g| ≤ eI * bs ^ 2 * c := by
  choose a i k using fun f g : Fin n => gram_one hj (f.2.trans_le hn) (g.2.trans_le hn)
  --> a : Fin n → Fin n → ℝ
  --> i : ∀ (f g : Fin n), Int volume (fun x => (wj j).f x * (cut (phi ↑f) x * cut (phi ↑g) x)) (a f g)
  --> k : ∀ (f g : Fin n), |a f g - en 4 j ↑f ↑g| ≤ eI
  refine ⟨_, (Int.sum univ fun f => .sum univ fun g => (i f g).mul (x f g)).congr (fun u => ?_) rfl, ?_⟩
  --> u : ℝ  ⊢ ∑ i, ∑ i_1, x ↑i ↑i_1 * ((wj j).f u * (cut (phi ↑i) u * cut (phi ↑i_1) u)) = …
  · simp only [sum_range, mul_sum]; congr! 2; /-> x✝¹ : Fin n;  a✝¹ : x✝¹ ∈ univ;  x✝ : Fin n;  a✝ : x✝ ∈ univ  ⊢ x ↑x✝¹ ↑x✝ * ((wj j).f u * (cut (phi ↑x✝¹) u * cut (phi ↑x✝) u)) = (wj j).f u * (cut (phi ↑x✝¹) u * (cut (phi ↑x✝) u * x ↑x✝¹ ↑x✝)) -/ ring
  --> ⊢ |∑ i, ∑ i_1, x ↑i ↑i_1 * a i i_1 - ∑ f ∈ range n, ∑ g ∈ range n, en 4 j f g * x f g| ≤ eI * bs ^ 2 * c
  have p (f) : 0 ≤ cb 4 f := sqrt_nonneg _
  have := fD.2.2.1
  --> this : 0 ≤ eI
  have := sum_nonneg (s := range n) fun f _ => p f
  --> this : 0 ≤ ∑ i ∈ range n, cb 4 i
  grw [bs, ← sum_le_sum_of_subset_of_nonneg (range_mono hn) fun f _ _ => p f]
  --> ⊢ … ≤ eI * (1.005 * ∑ i ∈ range n, cb 4 i) ^ 2 * c
  simp only [sum_range, ← sum_sub_distrib, mul_comm (en ..), ← mul_sub, sq, mul_sum, sum_mul]
  --> ⊢ |∑ x_1, ∑ x_2, x ↑x_1 ↑x_2 * (a x_1 x_2 - en 4 j ↑x_1 ↑x_2)| ≤ ∑ x, ∑ i, eI * (1.005 * cb 4 ↑i * (1.005 * cb 4 ↑x)) * c
  refine norm_sum_le_of_le (E := ℝ) _ fun f _ => norm_sum_le_of_le _ fun g _ => ?_
  --> f : Fin n;  x✝¹ : f ∈ univ;  g : Fin n;  x✝ : g ∈ univ
  --> ⊢ ‖x ↑f ↑g * (a f g - en 4 j ↑f ↑g)‖ ≤ eI * (1.005 * cb 4 ↑g * (1.005 * cb 4 ↑f)) * c
  grw [norm_eq_abs, abs_mul, k, h f f.2 g g.2]; /-> ⊢ 1.005 * cb 4 ↑f * c * (1.005 * cb 4 ↑g) * eI ≤ eI * (1.005 * cb 4 ↑g * (1.005 * cb 4 ↑f)) * c -/ linarith

lemma four_le : ∫ g, (gw.f g * (-cut (phi F) g) ^ 2) ^ 2 ≤ u4 := by
  have A (o k : ℕ) {v : ℕ → ℝ} {e} (h : ∀ q, qi q ≤ dim 14 → App (fun g => g ^ 0 * exp (-cc 4 * g ^ 2 - tt (o + qi q) * g) * phi F g ^ k) (v q) e) :
      App (fun g => g ^ 0 * exp (-cc 4 * g ^ 2 - tt o * g) * phi F g ^ (k + 1)) (∑ q ∈ range NQ, cf F 0 q * v q) (sf F * e) := by
    have z : F % 3 = 0 := by simp [F]
    simpa only [z, mul_assoc, pow_succ (phi F _), pow_zero, one_mul, Nat.zero_div, zero_add, sum_range_one] using App.phi F (fun g => exp (-cc 4 * g ^ 2 - tt o * g) * phi F g ^ k) (e := e) (v := fun _ => v) fun n hn q l => by
      --> n : ℕ;  hn : n ≤ F % 3 / 2;  q : ℕ;  l : q < NQ
      --> ⊢ App (fun g => rexp (-cc 4 * g ^ 2 - tt o * g) * phi F g ^ k * mono n q g) (v q) e
      convert h q (fQ.1 q l) using 2
      --> ⊢ rexp (-cc 4 * x✝ ^ 2 - tt o * x✝) * phi F x✝ ^ k * mono n q x✝ = x✝ ^ 0 * rexp (-cc 4 * x✝ ^ 2 - tt (o + qi q) * x✝) * phi F x✝ ^ k
      simp only [show n = 0 by omega, mono, tt, Nat.cast_add, sub_eq_add_neg, add_div, add_mul, neg_add, exp_add, neg_mul]; /-> ⊢ rexp (-(cc 4 * x✝ ^ 2)) * (rexp (-(↑o / 64 * x✝)) * rexp (- -(256 * x✝))) * phi F x✝ ^ k * (x✝ ^ 0 * rexp (-(↑(qi q) / 64 * x✝))) = x✝ ^ 0 * (rexp (-(cc 4 * x✝ ^ 2)) * (rexp (-(↑o / 64 * x✝)) * rexp (-(↑(qi q) / 64 * x✝)) * rexp (- -(256 * x✝)))) * phi F x✝ ^ k -/ ring
  have := fQ.2.2.1
  --> this : 16346 + 4 * dim 14 < NM
  have : App (fun g => (gw.f g * phi F g ^ 2) ^ 2) a4 _ := (A 16346 3 fun a _ => A _ 2 fun b _ => A _ 1 fun c _ => A _ 0 (e := eM) fun d _ => by
      --> a : ℕ;  x✝³ : qi a ≤ dim 14;  b : ℕ;  x✝² : qi b ≤ dim 14;  c : ℕ;  x✝¹ : qi c ≤ dim 14;  d : ℕ
      --> x✝ : qi d ≤ dim 14
      --> ⊢ App (fun g => g ^ 0 * rexp (-cc 4 * g ^ 2 - tt (16346 + qi a + qi b + qi c + qi d) * g) * phi F g ^ 0) (Mt 4 0 (16346 + qi a + qi b + qi c + qi d)) eM
      simpa using Mt_app (c := 4) (o := 16346 + qi a + qi b + qi c + qi d) (n := 0) (by omega) (by omega) (by omega)).mul _ fun g => by
    --> g : ℝ
    --> ⊢ rexp (441 / 800) * (g ^ 0 * rexp (-cc 4 * g ^ 2 - tt 16346 * g) * phi F g ^ (3 + 1)) = (gw.f g * phi F g ^ 2) ^ 2
    simp only [mul_pow, ← pow_mul, ← mul_assoc]; congr 1
    --> ⊢ rexp (441 / 800) * g ^ 0 * rexp (-cc 4 * g ^ 2 - tt 16346 * g) = gw.f g ^ 2
    norm_num [Ga.f, sq, ← exp_add, cc, tt]; /-> ⊢ 441 / 800 + (-(1 / 2 * (g * g)) + 19 / 32 * g) = -(1 / 4 * (g * g)) + 19 / 64 * g + 441 / 1600 + (-(1 / 4 * (g * g)) + 19 / 64 * g + 441 / 1600) -/ ring
  --> this : App (fun g => (gw.f g * phi F g ^ 2) ^ 2) a4 (|rexp (441 / 800)| * (sf F * (sf F * (sf F * (sf F * eM)))))
  obtain ⟨a, h, k⟩ := this.int (u := fun g => (gw.f g * (-cut (phi F) g) ^ 2) ^ 2) (by simp [cut])
  --> a : ℝ;  h : Int volume (fun g => (gw.f g * (-cut (phi F) g) ^ 2) ^ 2) a
  --> k : |a - a4| ≤ |rexp (441 / 800)| * (sf F * (sf F * (sf F * (sf F * eM))))
  rw [abs_exp, abs_le] at k
  --> k : -(rexp (441 / 800) * …) ≤ a - a4 ∧ a - a4 ≤ rexp (441 / 800) * (sf F * (sf F * (sf F * (sf F * eM))))
  rw [h.2, u4]; /-> ⊢ a ≤ a4 + rexp (441 / 800) * sf F ^ 4 * eM -/ linarith

end W
end
end

section -- W.Prob

/-! A false claim about a trace passes the three modular tests with probability at most `10⁻⁹`. -/
open Matrix Finset Numerics
noncomputable section
namespace W
attribute [local irreducible] co depth word cnt off test Numerics.find Numerics.rank
variable {R S : Type} [CommRing R] [CommRing S]

lemma tot_map (φ : R →+* S) (h : R) (c) :
    φ ((tot (ent h) (TT (ent h)) c).trace - cof (ent h) c (2 * N)) = (tot (ent (φ h)) (TT (ent (φ h))) c).trace - cof (ent (φ h)) c (2 * N) := by
  have e (t a i j) : φ (ent h t a i j) = ent (φ h) t a i j := by
    simp only [ent, apply_ite φ, map_sum, map_mul, map_pow, map_neg, map_ofNat, map_natCast, map_zero]
  have a (m n f) : (mt m n f).map φ = mt m n fun i j => φ (f i j) := rfl
  have b (n f) : (dg n f).map φ = dg n fun i => φ (f i) := diagonal_map (map_zero _)
  have s {m n} (s : Finset ℕ) (f : ℕ → Matrix (Fin m) (Fin n) R) : (∑ i ∈ s, f i).map φ = ∑ i ∈ s, (f i).map φ := by ext; /-> i✝ : Fin m;  j✝ : Fin n  ⊢ (∑ i ∈ s, f i).map (⇑φ) i✝ j✝ = (∑ i ∈ s, (f i).map ⇑φ) i✝ j✝ -/ simp [Matrix.sum_apply]
  have m {m n} (c : R) (f : Matrix (Fin m) (Fin n) R) : (c • f).map φ = φ c • f.map φ := by ext; /-> i✝ : Fin m;  j✝ : Fin n  ⊢ (c • f).map (⇑φ) i✝ j✝ = (φ c • f.map ⇑φ) i✝ j✝ -/ simp
  have k (i c) : (chn (ent h) (TT (ent h)) i c).map φ = chn (ent (φ h)) (TT (ent (φ h))) i c := by
    unfold chn; split <;> simp only [TT, LX, BM, BB, ext, XX, EE, LL, ZZ, rb, Matrix.map_mul, transpose_map, Matrix.map_add _ φ.map_add,
      Matrix.map_sub _ φ.map_sub, Matrix.map_one _ φ.map_zero φ.map_one, map_natCast, map_add, e, a, b, s, m, apply_ite φ, map_zero]
  rw [map_sub, AddMonoidHom.map_trace]
  --> ⊢ (Matrix.map (tot (ent h) (TT (ent h)) c) ⇑φ).trace - φ (cof (ent h) c (2 * N)) = …
  cases c <;> simp only [tot, cof, XX, EE, LL, Matrix.map_mul, Matrix.map_pow, transpose_map, Matrix.map_add _ φ.map_add, map_sum, map_mul, map_pow, e, a, b, s, m, k, apply_ite φ, map_zero]

def Sm (a : R) (k : ℕ) : Prop := ∃ n : ℤ, |n| ≤ (2 ^ 32) ^ k ∧ n = (2 ^ 16) ^ k * a

namespace Sm
variable {a b : R} {k l m n : ℕ}
lemma mul (h : Sm a k) (j : Sm b l) : Sm (a * b) (k + l) := by
  obtain ⟨⟨x, a, b⟩, y, c, d⟩ := And.intro h j
  --> h : Sm a✝ k;  j : Sm b✝ l;  x : ℤ;  a : |x| ≤ (2 ^ 32) ^ k;  b : ↑x = (2 ^ 16) ^ k * a✝;  y : ℤ
  --> c : |y| ≤ (2 ^ 32) ^ l;  d : ↑y = (2 ^ 16) ^ l * b✝  ⊢ Sm (a✝ * b✝) (k + l)
  exact ⟨x * y, by grw [abs_mul, a, c, pow_add _ k], by rw [Int.cast_mul, b, d]; /-> ⊢ (2 ^ 16) ^ k * a✝ * ((2 ^ 16) ^ l * b✝) = (2 ^ 16) ^ (k + l) * (a✝ * b✝) -/ ring⟩
lemma nat (h : n ≤ 4000) : Sm (n : R) 1 := ⟨2 ^ 16 * n, by grind, by simp; /-> ⊢ 65536 * ↑n = 2 ^ 16 * ↑n -/ ring⟩
lemma pow (h : Sm a k) (n : ℕ) : Sm (a ^ n) (k * n) := by
  induction n with | zero => exact ⟨1, by simp⟩ | succ n ih => exact pow_succ a n ▸ ih.mul h
lemma mono (h : Sm a k) (e : k ≤ l) : Sm a l := by simpa [e] using h.mul ((nat (n := 1) (by simp)).pow (l - k))
lemma neg (h : Sm a k) : Sm (-a) k := h.elim fun n h => ⟨-n, by simpa using h⟩
lemma zero : Sm (0 : R) k := ⟨0, by simp⟩
lemma sum {f : ℕ → R} (e : n ≤ 4000) (h : ∀ i : Fin n, Sm (f i) k) : Sm (∑ i ∈ range n, f i) (k + 1) := by
  choose x a b using h
  --> x : Fin n → ℤ;  a : ∀ (i : Fin n), |x i| ≤ (2 ^ 32) ^ k
  --> b : ∀ (i : Fin n), ↑(x i) = (2 ^ 16) ^ k * f ↑i
  refine ⟨2 ^ 16 * ∑ i, x i, ?_, by simp [b, sum_range, ← Finset.mul_sum]; /-> ⊢ 65536 * ((2 ^ 16) ^ k * ∑ i, f ↑i) = (2 ^ 16) ^ (k + 1) * ∑ i, f ↑i -/ ring⟩
  --> ⊢ |2 ^ 16 * ∑ i, x i| ≤ (2 ^ 32) ^ (k + 1)
  grw [abs_mul, abs_sum_le_sum_abs, sum_le_sum fun i _ => a i, sum_const, nsmul_eq_mul, ← mul_assoc, pow_succ' _ k]
  --> ⊢ |2 ^ 16| * ↑(#univ) * (2 ^ 32) ^ k ≤ 2 ^ 32 * (2 ^ 32) ^ k
  gcongr; simp; /-> ⊢ 65536 * ↑n ≤ 4294967296 -/ omega
lemma add (h : Sm a k) (j : Sm b l) : Sm (a + b) (max k l + 1) := by
  simpa [sum_range_succ] using sum (n := 2) (f := fun i => if i = 0 then a else b) (by simp)
    (Fin.forall_fin_two.2 ⟨h.mono (le_max_left k l), j.mono (le_max_right k l)⟩)
lemma sub (h : Sm a k) (j : Sm b l) : Sm (a - b) (max k l + 1) := sub_eq_add_neg a b ▸ h.add j.neg
lemma ite {p : Prop} [Decidable p] (h : Sm a k) : Sm (if p then a else 0) k := by split_ifs; /-> h✝ : p  ⊢ Sm a k -/ exacts [h, zero]
lemma ent {h : R} (e : 2 * h = 1) (t a i j) : Sm (ent h t a i j) 23 := by
  refine (Sm.sum (by omega) fun k => .mul (k := 2) (l := 20) ⟨2 ^ 32 * (word (place t a i j) k / 512 % 4294967296 : ℕ), by grind, ?_⟩
    ⟨(-2) ^ (word (place t a i j) k % 512), ?_, ?_⟩)
  --> k : Fin (cnt (place t a i j) % 32)
  --> ⊢ ↑(2 ^ 32 * ↑(word (place t a i j) ↑k / 512 % 4294967296)) = (2 ^ 16) ^ 2 * ↑(word (place t a i j) ↑k / 512 % 4294967296)
  · rw [Int.cast_mul, Int.cast_natCast]; /-> ⊢ ↑(2 ^ 32) * … = … -/ norm_num
  --> k : Fin (cnt (place t a i j) % 32)  ⊢ |(-2) ^ (word (place t a i j) ↑k % 512)| ≤ (2 ^ 32) ^ 20
  · rw [abs_pow, abs_neg, abs_two, ← pow_mul]; /-> ⊢ 2 ^ (word (place t a i j) ↑k % 512) ≤ 2 ^ (32 * 20) -/ exact pow_le_pow_right₀ one_le_two (by omega)
  --> k : Fin (cnt (place t a i j) % 32)
  --> ⊢ ↑((-2) ^ (word (place t a i j) ↑k % 512)) = (2 ^ 16) ^ 20 * ((-2) ^ (word (place t a i j) ↑k % 512) * h ^ 320)
  · rw [← pow_mul, mul_left_comm, ← mul_pow 2 h 320, e]; /-> ⊢ ↑((-2) ^ (word (place t a i j) ↑k % 512)) = (-2) ^ (word (place t a i j) ↑k % 512) * 1 ^ 320 -/ simp
end Sm

structure Sx {m n} (A : Matrix (Fin m) (Fin n) R) (k : ℕ) : Prop where h : ∀ i j, Sm (A i j) k

namespace Sx
variable {k l m n o : ℕ} {A B : Matrix (Fin m) (Fin n) R}
lemma mul {B : Matrix (Fin n) (Fin o) R} (e : n ≤ 4000) (h : Sx A k) (j : Sx B l) : Sx (A * B) (k + l + 1) := ⟨fun a b => by
  --> ⊢ Sm ((A * B) a b) (k + l + 1)
  rw [mul_apply, sum_fin_eq_sum_range]; /-> ⊢ Sm (∑ i ∈ range n, if h : i < n then A a ⟨i, h⟩ * B ⟨i, h⟩ b else 0) (k + l + 1) -/ exact .sum e fun i => by simpa using (h.1 a i).mul (j.1 i b)⟩
lemma add (h : Sx A k) (j : Sx B l) : Sx (A + B) (max k l + 1) := ⟨fun a b => (h.1 a b).add (j.1 a b)⟩
lemma sub (h : Sx A k) (j : Sx B l) : Sx (A - B) (max k l + 1) := ⟨fun a b => (h.1 a b).sub (j.1 a b)⟩
lemma smul {c : R} (h : Sm c k) (j : Sx B l) : Sx (c • B) (k + l) := ⟨fun a b => h.mul (j.1 a b)⟩
lemma tr (h : Sx A k) : Sx Aᵀ k := ⟨fun a b => h.1 b a⟩
lemma mono (h : Sx A k) (e : k ≤ l) : Sx A l := ⟨fun a b => (h.1 a b).mono e⟩
lemma sum {f : ℕ → Matrix (Fin m) (Fin n) R} (e : o ≤ 4000) (h : ∀ i, Sx (f i) k) : Sx (∑ i ∈ range o, f i) (k + 1) :=
  ⟨fun a b => by rw [Matrix.sum_apply]; /-> ⊢ Sm (∑ c ∈ range o, f c a b) (k + 1) -/ exact .sum e fun i => (h i).1 a b⟩
lemma mt {f : ℕ → ℕ → R} (h : ∀ i j, Sm (f i j) k) : Sx (mt m n f) k := ⟨fun _ _ => h _ _⟩
lemma dg {f : ℕ → R} (h : ∀ i, Sm (f i) k) : Sx (dg n f) k := ⟨fun _ _ => (h _).ite⟩
lemma one : Sx (1 : Matrix (Fin n) (Fin n) R) 0 := dg (f := 1) fun _ => ⟨1, by simp⟩
end Sx

variable [Fact Facts]
lemma tot_sm {e : ℕ → ℕ → ℕ → ℕ → R} (h : ∀ t a i j, Sm (e t a i j) 23) (c) (hc : c < 4) : Sm ((tot e (TT e) c).trace - cof e c (2 * N)) 725 := by
  have := fN
  --> this : 0 < chi ∧ chi ≤ 1000 ∧ N ≤ 3000 ∧ NG ≤ 1000 ∧ F ≤ 3000 ∧ NK ≤ 3000 ∧ NR ≤ 3000 ∧ NL ≤ 3000 ∧ NH ≤ 3000 ∧ NS ≤ 3000
  have a (f s t) : Sm (pat F f s t : R) 1 := .nat (by grind [pat])
  have b (f i) : Sm (mask f i : R) 1 := .nat (by grind [mask, top])
  have n (c) : nch c ≤ 4000 := by grind [nch]
  have k (i c) : Sx (chn e (TT e) i c) 300 := by
    unfold chn; split <;> simp only [TT, LX, BM, BB, ext, XX, EE, LL, ZZ, rb]
    --> hc : c < 4  ⊢ (long)
    all_goals
      apply Sx.mono
      · repeat with_reducible first
          | apply h | apply a | apply b | apply Sx.mul | apply Sx.add | apply Sx.sub | apply Sx.smul | apply Sx.tr | apply Sx.sum
          | apply Sx.mt | apply Sx.dg | apply Sx.one | apply Sm.ite | apply Sm.add | intro (_ : ℕ) | omega
      simp only [Nat.reduceAdd, Nat.max_def, Nat.reduceLeDiff, reduceIte]
  have t : Sx (tot e (TT e) c) 720 := by
    interval_cases c <;> simp only [tot, XX, EE, LL, pow_zero, pow_one, Nat.reduceSub, Nat.zero_min, min_self, show min 2 1 = 1 from rfl]
    --> hc : 0 < 4
    --> ⊢ Sx (∑ c ∈ range 6, ∑ a ∈ range (nch c), e 2 9 (c + 8) a • ((chn e (TT e) a c)ᵀ * ((dg N (e 2 9 0) + (mt NH N (e 2 3))ᵀ * (dg NH (e 2 9 2) * mt NH N (e 2 3))) * chn e (TT e) a c))) 720
    all_goals
      apply Sx.mono
      · repeat with_reducible first
          | apply h | apply k | apply n | apply Sx.mul | apply Sx.add | apply Sx.smul | apply Sx.tr | apply Sx.sum
          | apply Sx.mt | apply Sx.dg | apply Sx.one | apply Sm.ite | intro (_ : ℕ) | omega
      simp only [Nat.reduceAdd, Nat.max_def, Nat.reduceLeDiff, reduceIte]
  rw [Matrix.trace, sum_fin_eq_sum_range]
  --> ⊢ Sm ((∑ i ∈ range N, if h : i < N then Matrix.diag (tot e (TT e) c) ⟨i, h⟩ else 0) - cof e c (2 * N)) 725
  exact .mono (.sub (.sum (k := 720) (by omega) fun i => by simpa using t.1 i i)
    (.sum (k := 720) (by omega) fun i => (((h ..).pow _).mul (h ..)).mono (by omega))) (by simp)

open Polynomial in
lemma few_roots {K : Type} [CommRing K] [IsDomain K] (M : MM K) (q : ℕ → K) (h : 2 * (M.trace - q (2 * N)) ≠ 0) (s : Finset K)
    (k : ∀ x ∈ s, probe x ⬝ᵥ M *ᵥ probe x = ∑ d ∈ range (2 * N + 1), q d * (x ^ d + x ^ (4 * N - d))) : #s ≤ 4 * N := by
  have u (i n : ℕ) (h : i ≤ n) : (X ^ i + X ^ (n - i) : K[X]).natDegree ≤ n := natDegree_add_le_of_degree_le (by simpa) (by simp)
  contrapose! h
  --> h : 4 * N < #s  ⊢ 2 * (trace M - q (2 * N)) = 0
  have := eq_zero_of_natDegree_lt_card_of_eval_eq_zero' (∑ i : Fin N, ∑ j : Fin N, M i j • ((X ^ i.1 + X ^ (2 * N - i)) * (X ^ j.1 + X ^ (2 * N - j))) -
    ∑ d ∈ range (2 * N + 1), q d • (X ^ d + X ^ (4 * N - d))) s (fun x m => by
      --> x : K;  m : x ∈ s
      --> ⊢ eval x (∑ i, ∑ j, M i j • ((X ^ ↑i + X ^ (2 * N - ↑i)) * (X ^ ↑j + X ^ (2 * N - ↑j))) - ∑ d ∈ range (2 * N + 1), q d • (X ^ d + X ^ (4 * N - d))) = 0
      simp [eval_finsetSum, ← k x m, -smul_add, probe, vc, dotProduct, mulVec, Finset.mul_sum, mul_left_comm (M _ _)])
    (h.trans_le' <| (natDegree_sub_le _ _).trans <| max_le
      (natDegree_sum_le_of_forall_le _ _ fun i _ => natDegree_sum_le_of_forall_le _ _ fun j _ => by grw [natDegree_smul_le, natDegree_mul_le, u, u] <;> omega)
      (natDegree_sum_le_of_forall_le _ _ fun d m => (natDegree_smul_le ..).trans (u _ _ (by grind))))
  --> this : ∑ i, ∑ j, M i j • ((X ^ ↑i + X ^ (2 * N - ↑i)) * (X ^ ↑j + X ^ (2 * N - ↑j))) - ∑ d ∈ range (2 * N + 1), q d • (X ^ d + X ^ (4 * N - d)) = 0
  refine .trans ?_ congr(coeff $this (2 * N))
  --> ⊢ 2 * (trace M - q (2 * N)) = (∑ i, ∑ j, M i j • ((X ^ ↑i + X ^ (2 * N - ↑i)) * (X ^ ↑j + X ^ (2 * N - ↑j))) - ∑ d ∈ range (2 * N + 1), q d • (X ^ d + X ^ (4 * N - d))).coeff (2 * N)
  have a (i j : Fin N) : coeff ((X ^ i.1 + X ^ (2 * N - i)) * (X ^ j.1 + X ^ (2 * N - j)) : K[X]) (2 * N) = if i = j then 2 else 0 := by
    simp only [mul_add, add_mul, ← pow_add, coeff_add, coeff_X_pow, Fin.ext_iff]; /-> ⊢ ((if 2 * N = ↑i + ↑j then 1 else 0) + if 2 * N = 2 * N - ↑i + ↑j then 1 else 0) + ((if 2 * N = ↑i + (2 * N - ↑j) then 1 else 0) + if 2 * N = 2 * N - ↑i + (2 * N - ↑j) then 1 else 0) = if ↑i = ↑j then 2 else 0 -/ split_ifs <;> first | omega | ring
  have b : ∀ d ∈ range (2 * N + 1), coeff (X ^ d + X ^ (4 * N - d) : K[X]) (2 * N) = if d = 2 * N then 2 else 0 := fun d m => by
    --> d : ℕ;  m : d ∈ range (2 * N + 1)
    --> ⊢ (X ^ d + X ^ (4 * N - d)).coeff (2 * N) = if d = 2 * N then 2 else 0
    simp only [coeff_add, coeff_X_pow, mem_range] at m ⊢; /-> m : d < 2 * N + 1  ⊢ ((if 2 * N = d then 1 else 0) + if 2 * N = 4 * N - d then 1 else 0) = if d = 2 * N then 2 else 0 -/ split_ifs <;> first | omega | ring
  simp +contextual only [coeff_sub, finsetSum_coeff, coeff_smul, a, b]
  --> ⊢ 2 * (trace M - q (2 * N)) = (∑ x, ∑ x_1, M x x_1 • if x = x_1 then 2 else 0) - ∑ x ∈ range (2 * N + 1), q x • if x = 2 * N then 2 else 0
  simp [Matrix.trace, ← Finset.sum_mul]; /-> ⊢ 2 * (∑ i, M i i - q (2 * N)) = (∑ i, M i i) * 2 - q (2 * N) * 2 -/ ring

lemma few_primes {n : ℤ} (h : n ≠ 0) (k : ℕ) (l : |n| ≤ (2 ^ 25) ^ k) : #{p ∈ n.natAbs.primeFactors | 2 ^ 25 ≤ p} ≤ k := by
  refine (Nat.pow_le_pow_iff_right (a := 2 ^ 25) (by simp)).1 ?_
  --> ⊢ (2 ^ 25) ^ #({p ∈ n.natAbs.primeFactors | 2 ^ 25 ≤ p}) ≤ (2 ^ 25) ^ k
  grw [pow_card_le_prod _ id _ (by simp), Nat.le_of_dvd (by omega) ((prod_dvd_prod_of_subset _ _ id (filter_subset _ _)).trans n.natAbs.prod_primeFactors_dvd)]
  --> ⊢ n.natAbs ≤ (2 ^ 25) ^ k
  zify; /-> ⊢ |n| ≤ (2 ^ 25) ^ k -/ exact l

open Chance MeasureTheory in
lemma three_le {n : ℕ} (n0 : 0 < n) (f : ℕ → ℕ) (h : #{r ∈ range n | f r = 1} * 1000 ≤ n) :
    law.real {d | ∀ j < 3, f (randint d j n) = 1} ≤ 1 / 10 ^ 9 := by
  have a := … (left out)
  have b (j) : law.real {d | f (randint d j n) = 1} ≤ 1 / 1000 := by
    grw [measureReal_mono (s₂ := ⋃ r ∈ {r ∈ range n | f r = 1}, {d | randint d j n = r}) (fun d h => by simpa [randint_lt, n0]) (measure_ne_top _ _),
      measureReal_biUnion_finset_le, sum_congr rfl fun r h => law_randint j (by grind)]
    --> ⊢ ∑ r ∈ range n with f r = 1, 1 / ↑n ≤ 1 / 1000
    simp; field_simp; /-> ⊢ ↑(#({r ∈ range n | f r = 1})) * 1000 ≤ ↑n -/ norm_cast
  refine le_trans (le_of_eq ?_) ((prod_le_prod (s := range 3) (by simp) fun j _ => b j).trans (by norm_num))
  --> ⊢ law.real {d | ∀ j < 3, f (randint d j n) = 1} = ∏ i ∈ range 3, law.real {d | f (randint d i n) = 1}
  simpa [Measure.real, randint, ← Set.ofPred_forall] using congrArg ENNReal.toReal a

theorem traces (c) (hc : c < 4) : (tot en (TT en) c).trace = coef c := by
  obtain ⟨h, e⟩ : ∃ h : Localization.Away (2 : ℤ), 2 * h = 1 := by
    simpa using (IsLocalization.Away.algebraMap_isUnit (S := Localization.Away (2 : ℤ)) (2 : ℤ)).exists_right_inv
  obtain ⟨n, n1, n2⟩ := tot_sm (Sm.ent e) c hc
  --> n : ℤ;  n1 : |n| ≤ (2 ^ 32) ^ 725
  --> n2 : ↑n = (2 ^ 16) ^ 725 * (trace (tot (ent h) (TT (ent h)) c) - cof (ent h) c (2 * N))
  have A {S : Type} [CommRing S] (k : S) (l : 2 * k = 1) : n = (0 : S) ↔ (tot (ent k) (TT (ent k)) c).trace - cof (ent k) c (2 * N) = 0 := by
    have u := IsUnit.of_mul_eq_one _ l
    --> u : IsUnit 2
    have φ : Localization.Away (2 : ℤ) →+* S := Localization.awayLift (Int.castRingHom S) 2 (by simpa)
    have a := congrArg φ e
    --> a : φ (2 * h) = φ 1
    rw [map_mul, map_ofNat, map_one, ← l, u.mul_right_inj] at a
    --> a : φ h = k
    rw [← map_intCast φ, n2, map_mul, tot_map, a, map_pow, map_pow, map_ofNat, ((u.pow _).pow _).mul_right_eq_zero]
  refine sub_eq_zero.1 ((A (1 / 2 : ℝ) (by simp)).1 (Int.cast_eq_zero.2 (by_contra fun n0 => fT.not_ge ?_)))
  --> n0 : ¬n = 0  ⊢ Chance.law.real {d | Passes d} ≤ 1 / 10 ^ 9
  have B := few_primes n0 928 (n1.trans_eq (by simp only [← pow_mul]))
  --> B : #({p ∈ n.natAbs.primeFactors | 2 ^ 25 ≤ p}) ≤ 928
  simp only [Passes, and_true]
  --> ⊢ Chance.law.real {d | ∀ j < 3, trial (Chance.randint d j (1507328 * 33554432)) = 1} ≤ 1 / 10 ^ 9
  generalize hm : 1507328 = m
  --> m : ℕ;  hm : 1507328 = m
  --> ⊢ Chance.law.real {d | ∀ j < 3, trial (Chance.randint d j (m * 33554432)) = 1} ≤ 1 / 10 ^ 9
  refine three_le (by omega) trial ?_
  --> ⊢ #({r ∈ range (m * 33554432) | trial r = 1}) * 1000 ≤ m * 33554432
  have C (r) (h : trial r = 1) (i) (k : r / 33554432 = i) (p) (l : find i = p) : (33554432 < p ∧ p < 67108864) ∧ p.Prime ∧ rank p = i ∧ test p (r % 33554432) = 1 := by
    simp only [trial, Ne.ite_eq_left_iff one_ne_zero, k, l] at h
    --> h : 33554432 < p ∧ p < 67108864 ∧ (∀ i < 8190, p % (i + 2) ≠ 0) ∧ Numerics.rank p = i ∧ test p (r % 33554432) = 1
    refine ⟨⟨h.1, h.2.1⟩, Nat.prime_def_le_sqrt.2 ⟨by omega, fun m a b d => ?_⟩, h.2.2.2⟩
    --> hm : 1507328 = m✝;  a : 2 ≤ m;  b : m ≤ p.sqrt;  d : m ∣ p  ⊢ False
    have : p.sqrt < 8192 := Nat.sqrt_lt.2 h.2.1
    exact h.2.2.1 (m - 2) (by omega) (by rw [Nat.sub_add_cancel a, Nat.mod_eq_zero_of_dvd d])
  grw [← card_image_le (f := Numerics.rank)] at B
  --> B : #(image Numerics.rank ({p ∈ n.natAbs.primeFactors | 2 ^ 25 ≤ p})) ≤ 928
  generalize hs : image Numerics.rank _ = s at B
  --> s : Finset ℕ;  hs : image Numerics.rank ({p ∈ n.natAbs.primeFactors | 2 ^ 25 ≤ p}) = s;  B : #s ≤ 928
  grw [card_eq_sum_card_fiberwise (f := (· / 33554432)) (t := range m) (by grind [Set.MapsTo]),
    sum_le_sum (g := fun i => 12000 + if i ∈ s then 33554432 else 0) fun i _ => ?_]
  --> ⊢ (∑ i ∈ range m, (12000 + if i ∈ s then 33554432 else 0)) * 1000 ≤ m * 33554432
  · simp [sum_add_distrib]; grw [inter_subset_right]; /-> ⊢ (m * 12000 + #s * 33554432) * 1000 ≤ m * 33554432 -/ omega
  --> i : ℕ;  x✝ : i ∈ range m
  --> ⊢ #({a ∈ {r ∈ range (m * 33554432) | trial r = 1} | a / 33554432 = i}) ≤ 12000 + if i ∈ s then 33554432 else 0
  split_ifs with k
  --> k : i ∈ s  ⊢ #({a ∈ {r ∈ range (m * 33554432) | trial r = 1} | a / 33554432 = i}) ≤ 12000 + 33554432
  · grw [card_le_card_of_injOn (· % 33554432) (t := range 33554432) (by grind [Set.MapsTo]) (by grind [Set.InjOn])]; /-> ⊢ #(range 33554432) ≤ 12000 + 33554432 -/ simp
  --> k : i ∉ s  ⊢ #({a ∈ {r ∈ range (m * 33554432) | trial r = 1} | a / 33554432 = i}) ≤ 12000 + 0
  generalize ht : filter (· / 33554432 = i) _ = t
  --> t : Finset ℕ;  ht : {x ∈ {r ∈ range (m * 33554432) | trial r = 1} | x / 33554432 = i} = t
  --> ⊢ #t ≤ 12000 + 0
  obtain ⟨p, hp⟩ := exists_eq' (a' := find i)
  --> p : ℕ;  hp : find i = p
  have D (r) (h : r ∈ t) := C r (by grind) i (by grind) _ hp
  --> D : ∀ r ∈ t, (33554432 < p ∧ p < 67108864) ∧ Nat.Prime p ∧ Numerics.rank p = i ∧ test p (r % 33554432) = 1
  obtain rfl | ⟨r, r0⟩ := t.eq_empty_or_nonempty
  --> ht : {x ∈ {r ∈ range (m * 33554432) | trial r = 1} | x / 33554432 = i} = ∅
  --> D : ∀ r ∈ ∅, (33554432 < p ∧ p < 67108864) ∧ Nat.Prime p ∧ Numerics.rank p = i ∧ test p (r % 33554432) = 1
  --> ⊢ #∅ ≤ 12000 + 0
  · simp
  --> r : ℕ;  r0 : r ∈ t
  obtain ⟨⟨p0, p3⟩, p1, p2, -⟩ := D r r0
  --> p0 : 33554432 < p;  p3 : p < 67108864;  p1 : Nat.Prime p;  p2 : Numerics.rank p = i
  have := Fact.mk p1
  --> this : Fact (Nat.Prime p)
  have o : 2 * (((p + 1) / 2 : ℕ) : ZMod p) = 1 := by
    rw [← Nat.cast_two, ← Nat.cast_mul, Nat.two_mul_div_two_of_even (p1.odd_of_ne_two (by linarith only [p0])).add_one]; /-> ⊢ ↑(p + 1) = 1 -/ simp
  have := few_roots (tot _ _ c) _ (mul_ne_zero (left_ne_zero_of_mul_eq_one o) ((A _ o).not.1 fun z => k (hs ▸ mem_image.2 ⟨p, ?_, p2⟩)))
    (t.image fun r => (r % 33554432 : ℕ)) (forall_mem_image.2 fun r h => test_eq p1.pos p3 (D r h).2.2.2 rfl c hc)
  --> this : #(image (fun r => ↑(r % 33554432)) t) ≤ 4 * N
  · rw [card_image_of_injOn fun a x b y h => ?_] at this
    --> this : #t ≤ 4 * N
    · linarith only [this, fN.2.2.1]
    --> e : 2 * h✝ = 1
    --> n2 : ↑n = (2 ^ 16) ^ 725 * (trace (tot (ent h✝) (TT (ent h✝)) c) - cof (ent h✝) c (2 * N));  a : ℕ
    --> x : a ∈ ↑t;  b : ℕ;  y : b ∈ ↑t;  h : ↑(a % 33554432) = ↑(b % 33554432)  ⊢ a = b
    rw [ZMod.natCast_eq_natCast_iff', Nat.mod_eq_of_lt (b := p), Nat.mod_eq_of_lt (b := p)] at h <;> clear * - h x y ht p0 <;> grind
  --> z : ↑n = 0  ⊢ p ∈ {p ∈ n.natAbs.primeFactors | 2 ^ 25 ≤ p}
  · simp [p1, n0, p0.le, ← Int.natCast_dvd, ← ZMod.intCast_zmod_eq_zero_iff_dvd, z]

end W
end
end

section -- W.Alg


/-! The metric, and what the tested traces say about norms. -/
open Finset Numerics Real MeasureTheory Matrix
open scoped RealInnerProductSpace MatrixOrder
noncomputable section
namespace W
attribute [local irreducible] co depth word cnt off

lemma inv_op {n} {A : Mat n} {c} (c0 : 0 ≤ c) (h : ∀ M : Mat n, ‖M‖ ≤ c * ‖A * M‖) :
    Op A⁻¹ c ∧ A⁻¹ * A = 1 ∧ A * A⁻¹ = 1 ∧ ∀ M : Mat n, A⁻¹ * (A * M) = M ∧ A * (A⁻¹ * M) = M := by
  obtain ⟨B, k⟩ := (LinearMap.mulLeft ℝ A).surjective_of_injective ((injective_iff_map_eq_zero _).2 fun M (k : A * M = 0) => by
    --> M : Mat n;  k : A * M = 0  ⊢ M = 0
    simpa [k] using h M) 1
  --> B : Mat n;  k : (LinearMap.mulLeft ℝ A) B = 1
  have u := isUnit_det_of_right_inverse k
  --> u : IsUnit (det A)
  have v := And.intro (nonsing_inv_mul A u) (mul_nonsing_inv A u)
  --> v : A⁻¹ * A = 1 ∧ A * A⁻¹ = 1
  exact ⟨⟨c0, fun M => by simpa [← mul_assoc, v] using h (A⁻¹ * M)⟩, by simp [← mul_assoc, v]⟩

lemma inner_sums {E : Type} [SeminormedAddCommGroup E] [InnerProductSpace ℝ E] (s t : Finset ℕ) (a b : ℕ → ℝ) (x y : ℕ → E) :
    ⟪∑ i ∈ s, a i • x i, ∑ j ∈ t, b j • y j⟫ = ∑ i ∈ s, a i * ∑ j ∈ t, b j * ⟪x i, y j⟫ := by
  simp only [sum_inner, real_inner_smul_left]; /-> ⊢ ∑ x_1 ∈ s, a x_1 * ⟪x x_1, ∑ j ∈ t, b j • y j⟫ = ∑ i ∈ s, a i * ∑ j ∈ t, b j * ⟪x i, y j⟫ -/ simp only [inner_sum, inner_smul_right]

lemma mt_surj {m n} (K : Matrix (Fin m) (Fin n) ℝ) : ∃ k, mt m n k = K :=
  ⟨fun i j => if h : i < m ∧ j < n then K ⟨i, h.1⟩ ⟨j, h.2⟩ else 0, by ext; /-> i✝ : Fin m;  j✝ : Fin n  ⊢ mt m n (fun i j => if h : i < m ∧ j < n then K ⟨i, ⋯⟩ ⟨j, ⋯⟩ else 0) i✝ j✝ = K i✝ j✝ -/ simp [mt]⟩
def qd {m} (d : ℕ → ℝ) (K : Matrix (Fin m) (Fin N) ℝ) : ℝ := ∑ i : Fin m, d i * ∑ j, K i j ^ 2
lemma qd_eq {m} (d) (K : Matrix (Fin m) (Fin N) ℝ) : (Kᵀ * (dg m d * K)).trace = qd d K := by
  rw [trace_mul_comm]; /-> ⊢ (dg m d * K * Kᵀ).trace = qd d K -/ simp [qd, Matrix.trace, mul_apply (N := Kᵀ), dg, vc, Finset.mul_sum, sq, mul_assoc]
lemma qd_le {m} {d e : ℕ → ℝ} (K : Matrix (Fin m) (Fin N) ℝ) (a b : ℝ) (h : ∀ i < m, d i + a ≤ b * e i) :
    qd d K + a * (Kᵀ * K).trace ≤ b * qd e K := by
  rw [show (Kᵀ * K).trace = qd 1 K by rw [← qd_eq]; congr; /-> ⊢ K = dg m 1 * K -/ exact (Matrix.one_mul K).symm]
  --> ⊢ qd d K + a * qd 1 K ≤ b * qd e K
  simp only [qd, Finset.mul_sum, ← sum_add_distrib, ← mul_assoc, ← add_mul]
  --> ⊢ ∑ x, ∑ x_1, (d ↑x + a * 1 ↑x) * K x x_1 ^ 2 ≤ ∑ x, ∑ x_1, b * e ↑x * K x x_1 ^ 2
  gcongr with i; /-> i : Fin m;  a✝¹ : i ∈ univ;  x : Fin N;  a✝ : x ∈ univ  ⊢ d ↑i + a * 1 ↑i ≤ b * e ↑i -/ simpa using h i i.2
abbrev Hm := mt NH N (en 2 3)
lemma LL_eq (d h) (K : Mat N) : (Kᵀ * (LL en d h * K)).trace = qd d K + qd h (Hm * K) := by
  simp [← qd_eq, LL, add_mul, mul_add, Matrix.mul_assoc]
lemma LL_mt : LL en dd (vv 2) = mt N N fun i j => (if i = j then dd i else 0) + ∑ c ∈ range NH, HH c i * (vv 2 c * HH c j) := by
  rw [LL, mt_dg, mt_tr, mt_mul, ← mt_add]; congr; ext; /-> i✝ j✝ : Fin N  ⊢ dg N dd i✝ j✝ = mt N N (fun i j => if i = j then dd i else 0) i✝ j✝ -/ simp [dg, mt, vc, diagonal_apply, Fin.ext_iff]
lemma en_vv : en 2 9 = vv := rfl
lemma EE_mt (n k) : EE en * mt N n k = mt N n fun i j => if i + 2 * chi < N then vv 4 i * k (i + 2 * chi) j else 0 := by
  simp [EE, mt_mul, vv]
lemma mt_EE (n k) : mt n N k * EE en = mt n N fun a i => if 2 * chi ≤ i then k a (i - 2 * chi) * vv 4 (i - 2 * chi) else 0 := by
  rw [EE, mt_mul]; ext a i
  --> a : Fin n;  i : Fin N
  --> ⊢ mt n N (fun i l => ∑ j ∈ range N, k i j * if l = j + 2 * chi then en 2 9 4 j else 0) a i = mt n N (fun a i => …) a i
  exact (sum_eq_single_of_mem (s := range N) (i.1 - 2 * chi) (by grind) (by grind)).trans (by simp [mt, vv]; /-> ⊢ (if ↑i = ↑i - 2 * chi + 2 * chi then k (↑a) (↑i - 2 * chi) * en 2 9 4 (↑i - 2 * chi) else 0) = if 2 * chi ≤ ↑i then k (↑a) (↑i - 2 * chi) * en 2 9 4 (↑i - 2 * chi) else 0 -/ grind)
lemma EE_sq : EE en * EE en = 0 := (EE_mt ..).trans (by ext i j; simp [mt]; /-> i j : Fin N  ⊢ ↑i + 2 * chi < N → ↑j = ↑i + 2 * chi + 2 * chi → vv 4 ↑i = 0 ∨ en 2 9 4 (↑i + 2 * chi) = 0 -/ grind [N])

variable [Fact Facts]
lemma dd_pos {i} (h : i < N) : 1 ≤ dd i := (fD.2.2.2.2 i h).1
lemma frame : ∃ U : Mat N, Uᵀ * U = LL en dd (vv 2) := by
  simpa [LL, dg, eq_comm, star_eq_conjTranspose, Matrix.mul_assoc] using CStarAlgebra.nonneg_iff_eq_star_mul_self.1
    ((PosSemidef.diagonal (d := vc N dd) fun i => one_pos.le.trans (dd_pos i.2)).add
    ((PosSemidef.diagonal (d := vc NH (vv 2)) fun c => (fH c c.2).1).conjTranspose_mul_mul_same Hm)).nonneg
def UU : Mat N := frame.choose
abbrev CC : Mat N := BB en F
def P0 : Mat N := dg N fun i => (top i : ℝ)
abbrev hat (M : Mat N) := UU * M * UU⁻¹
abbrev ht (M : Mat N) := UU * M * (CC⁻¹ * UU⁻¹)
def RR := bl (hat P0) rr 1

variable (K M : Mat N)
lemma UU_inner : ⟪UU * K, UU * M⟫ = (Kᵀ * (LL en dd (vv 2) * M)).trace := by
  rw [← show UUᵀ * UU = _ from frame.choose_spec]; /-> ⊢ ⟪UU * K, UU * M⟫ = (Kᵀ * (UUᵀ * UU * M)).trace -/ simp [mat_inner, mul_assoc]
lemma UU_sq : ‖UU * K‖ ^ 2 = qd dd K + qd (vv 2) (Hm * K) := by simp [← LL_eq, ← UU_inner]
lemma UU_ge : qd dd K ≤ ‖UU * K‖ ^ 2 :=
  UU_sq K ▸ le_add_of_nonneg_right (sum_nonneg fun c _ => mul_nonneg (fH c c.2).1 (by positivity))
lemma le_UU : ‖K‖ ≤ ‖UU * K‖ := le_of_sq_le_sq (by
  --> ⊢ ‖K‖ ^ 2 ≤ ‖UU * K‖ ^ 2
  grw [← UU_ge, mat_norm]; simpa [qd] using qd_le (d := 0) (e := dd) K 1 1 (by simpa using fun i => @dd_pos _ i)) (norm_nonneg _)
lemma UU_op : type_of% (inv_op (A := UU) one_pos.le (by simp [le_UU])) := inv_op one_pos.le (by simp [le_UU])

lemma H_P0 : dg NH (vv 2) * (Hm * P0) = 0 := by
  ext c i; have := fH c c.2
  --> c : Fin NH;  i : Fin N
  --> this : 0 ≤ vv 2 ↑c ∧ vv 3 ↑c ≤ th * vv 2 ↑c ∧ vv 2 ↑c * HH (↑c) 0 = 0 ∧ vv 2 ↑c * HH (↑c) (2 * chi) = 0
  --> ⊢ (dg NH (vv 2) * (Hm * P0)) c i = 0 c i
  simp only [P0, dg, diagonal_mul, mul_diagonal]; simp [vc, mt, top, HH] at this ⊢; /-> this : 0 ≤ vv 2 ↑c ∧ vv 3 ↑c ≤ th * vv 2 ↑c ∧ (vv 2 ↑c = 0 ∨ en 2 3 (↑c) 0 = 0) ∧ (vv 2 ↑c = 0 ∨ en 2 3 (↑c) (2 * chi) = 0)  ⊢ ↑i = 0 ∨ ↑i = 2 * chi → vv 2 ↑c = 0 ∨ en 2 3 ↑c ↑i = 0 -/ grind
lemma dd_top (i) : dd i * top i = dd 0 * top i := by
  rcases em (i = 0 ∨ i = 2 * chi) with (h | h) | h <;> simp [dd, top, h, fD.2.2.2.1]
lemma P0_proj : Proj P0 := ⟨diagonal_transpose _, by simp +contextual [P0, dg, vc, top]⟩
lemma P0_U : P0 * UU⁻¹ = (dd 0)⁻¹ • (UU * P0)ᵀ ∧ ‖UU * (P0 * K)‖ ^ 2 = dd 0 * ‖P0 * K‖ ^ 2 := by
  have : UUᵀ * (UU * P0) = dd 0 • P0 := by
    rw [← mul_assoc, UU, frame.choose_spec]
    --> ⊢ LL en dd (vv 2) * P0 = dd 0 • P0
    simp only [LL, add_mul, Matrix.mul_assoc, H_P0]; /-> ⊢ dg N dd * P0 + (mt NH N (en 2 3))ᵀ * 0 = dd 0 • P0 -/ simp [P0, dg, ← diagonal_smul, vc, dd_top]
  have p : dd 0 ≠ 0 := by linarith [dd_pos (i := 0) (by simp [N, fN.1])]
  exact ⟨by simpa [mul_assoc, UU_op.2, p, P0_proj.t] using congr((dd 0)⁻¹ • ($this.symm)ᵀ * UU⁻¹),
    by simpa [mat_norm, mul_assoc] using congr(((P0 * K)ᵀ * $this * K).trace)⟩
lemma PP_proj : Proj (hat P0) :=
  ⟨by simp [hat, mul_assoc, (P0_U 0).1, P0_proj.t], by simp [hat, mul_assoc, UU_op.2, P0_proj.m']⟩
lemma P0_sq : ‖P0 * K‖ ^ 2 = qd (top ·) K := by
  rw [mat_norm, transpose_mul, P0_proj.t, mul_assoc, P0_proj.m', P0, qd_eq]
lemma bl_sq (s) : ‖bl (hat P0) s 1 * (UU * K)‖ ^ 2 = qd (fun i => (1 + (s ^ 2 - 1) * top i) * dd i) K + qd (vv 2) (Hm * K) := by
  simp only [PP_proj.left]
  --> ⊢ (s ^ 2 - 1 ^ 2) * ‖hat P0 * (UU * K)‖ ^ 2 + 1 ^ 2 * ‖UU * K‖ ^ 2 = …
  simp only [mul_assoc, UU_op.2, P0_U]
  --> ⊢ (s ^ 2 - 1 ^ 2) * (dd 0 * ‖P0 * K‖ ^ 2) + 1 ^ 2 * ‖UU * K‖ ^ 2 = …
  simp only [P0_sq, UU_sq, one_pow, one_mul, ← add_assoc, add_left_inj, qd, Finset.mul_sum, ← sum_add_distrib]
  --> ⊢ ∑ x, ∑ x_1, ((s ^ 2 - 1) * (dd 0 * (↑(top ↑x) * K x x_1 ^ 2)) + dd ↑x * K x x_1 ^ 2) = ∑ x, ∑ i, (1 + (s ^ 2 - 1) * ↑(top ↑x)) * dd ↑x * K x i ^ 2
  congr! 2 with i _ j; /-> i : Fin N;  a✝¹ : i ∈ univ;  j : Fin N;  a✝ : j ∈ univ  ⊢ (s ^ 2 - 1) * (dd 0 * (↑(top ↑i) * K i j ^ 2)) + dd ↑i * K i j ^ 2 = (1 + (s ^ 2 - 1) * ↑(top ↑i)) * dd ↑i * K i j ^ 2 -/ linear_combination (1 - s ^ 2) * K i j ^ 2 * dd_top i
lemma RR_sq : ‖RR * (UU * K)‖ ^ 2 = (Kᵀ * (LL en (vv 0) (vv 2) * K)).trace := by
  have : 0 ≤ rr ^ 2 - 1 := by nlinarith [fD.1]
  rw [RR, bl_sq, LL_eq]; congr! 3; /-> x✝ : ℕ  ⊢ (1 + (rr ^ 2 - 1) * ↑(top x✝)) * dd x✝ = vv 0 x✝ -/ exact mul_div_cancel₀ _ (by positivity)
lemma RR_inner : ⟪RR * (UU * K), RR * (UU * M)⟫ = (Kᵀ * (LL en (vv 0) (vv 2) * M)).trace := by
  have := RR_sq (K + M)
  --> this : ‖RR * (UU * (K + M))‖ ^ 2 = ((K + M)ᵀ * (LL en (vv 0) (vv 2) * (K + M))).trace
  have t : (LL en (vv 0) (vv 2))ᵀ = LL en (vv 0) (vv 2) := by simp [LL, dg, Matrix.mul_assoc]
  simp only [mul_add, norm_add_sq_real, RR_sq, transpose_add, add_mul, trace_add] at this
  --> this : (Kᵀ * (LL en (vv 0) (vv 2) * K)).trace + 2 * ⟪RR * (UU * K), RR * (UU * M)⟫ + (Mᵀ * (LL en (vv 0) (vv 2) * M)).trace = (Kᵀ * (LL en (vv 0) (vv 2) * K)).trace + (Mᵀ * (LL en (vv 0) (vv 2) * K)).trace + ((Kᵀ * (LL en (vv 0) (vv 2) * M)).trace + (Mᵀ * (LL en (vv 0) (vv 2) * M)).trace)
  rw [← trace_transpose (Mᵀ * (_ * K))] at this
  --> this : … = … + (Mᵀ * (LL en (vv 0) (vv 2) * K))ᵀ.trace + …
  simp [t, mul_assoc] at this; /-> this : … = … + … + ((Kᵀ * (LL en (vv 0) (vv 2) * M)).trace + …) -/ linarith
lemma le_RR : ‖K‖ ≤ ‖RR * K‖ := le_of_sq_le_sq (by grw [RR, PP_proj.left, ← fD.1]; simp) (norm_nonneg _)

abbrev ch := chn en (TT en)
lemma ch_sum (c) (h : c < 6) : ∑ a ∈ range (nch c), vv (c + 8) a * ‖RR * (UU * ch a c)‖ ^ 2 ≤ coef 0 := by
  simp only [← traces 0 four_pos, tot, trace_sum, trace_smul, en_vv, ← RR_sq, smul_eq_mul]
  --> ⊢ … ≤ ∑ x ∈ range 6, ∑ x_1 ∈ range (nch x), vv (x + 8) x_1 * ‖RR * (UU * chn en (TT en) x_1 x)‖ ^ 2
  exact single_le_sum (f := fun c => ∑ a ∈ range (nch c), vv (c + 8) a * ‖RR * (UU * ch a c)‖ ^ 2)
    (fun c h => sum_nonneg fun a k => mul_nonneg (fW.1 c (by grind) a (by grind)).le (sq_nonneg _)) (mem_range.2 h)
lemma ch_le' (c a) (k : a < nch c := by simp [nch, *]) (h : c < 6 := by decide) : ‖RR * (UU * ch a c)‖ ≤ cb c a := by
  refine le_sqrt_of_sq_le ((le_div_iff₀' (fW.1 c h a k)).2 (le_trans ?_ (ch_sum c h)))
  --> ⊢ vv (c + 8) a * ‖RR * (UU * ch a c)‖ ^ 2 ≤ ∑ a ∈ range (nch c), vv (c + 8) a * ‖RR * (UU * ch a c)‖ ^ 2
  exact single_le_sum (f := fun a => vv (c + 8) a * ‖RR * (UU * ch a c)‖ ^ 2)
    (fun a k => mul_nonneg (fW.1 c h a (mem_range.1 k)).le (sq_nonneg _)) (mem_range.2 k)
lemma ch_le (c a) (k : a < nch c := by simp [nch, *]) (h : c < 6 := by decide) : ‖UU * ch a c‖ ≤ cb c a := (le_RR _).trans (ch_le' c a k h)

lemma le_CC : ‖K‖ ≤ 1.005 * ‖CC * K‖ := by
  have := tr_le Kᵀ (ch 0 2 * K)
  --> this : |(Kᵀ * (ch 0 2 * K)).trace| ≤ ‖Kᵀ‖ * ‖ch 0 2 * K‖
  grw [norm_mul_le, le_UU (ch 0 2), ch_le 2 0, fW.2] at this
  --> this : |(Kᵀ * (ch 0 2 * K)).trace| ≤ ‖Kᵀ‖ * (99e-4 * ‖K‖)
  have e : (Kᵀ * (ch 0 2 * K)).trace = ‖CC * K‖ ^ 2 - ‖K‖ ^ 2 := by
    have : CCᵀ = CC := ext_symm (Matrix.ext fun i j => sym_eq)
    simp [ch, chn, mat_norm, this, mul_sub, sub_mul, mul_assoc]
  rw [e, abs_le, norm_tr] at this
  --> this : -(‖K‖ * (99e-4 * ‖K‖)) ≤ ‖CC * K‖ ^ 2 - ‖K‖ ^ 2 ∧ ‖CC * K‖ ^ 2 - ‖K‖ ^ 2 ≤ ‖K‖ * (99e-4 * ‖K‖)
  exact le_of_sq_le_sq (by linarith [sq_nonneg ‖K‖]) (by positivity)
lemma CC_op : type_of% (inv_op (by norm_num) le_CC) := inv_op (by norm_num) le_CC
lemma VV_op : Op (CC⁻¹ * UU⁻¹) 1.005 := by simpa using CC_op.1.mul UU_op.1
@[simp] lemma UC_inv : type_of% (And.intro UU_op.2 CC_op.2) := ⟨UU_op.2, CC_op.2⟩

lemma qd_mt (d k) : qd d (mt N N k) = ∑ i ∈ range N, d i * ∑ j ∈ range N, k i j ^ 2 := by simp only [sum_range]; /-> ⊢ qd d (mt N N k) = ∑ i, d ↑i * ∑ i_1, k ↑i ↑i_1 ^ 2 -/ rfl
lemma sum_chi (f : ℕ → ℝ) : ∑ i ∈ range N, (if i + 2 * chi < N then f i else 0) = ∑ i ∈ range chi, f i := by
  rw [← sum_filter]; congr; /-> ⊢ {a ∈ range N | a + 2 * chi < N} = range chi -/ grind [N]
lemma op_tail {A : Mat N} {c} (c0 : 0 ≤ c) (h : ∀ k, ‖A * (EE en * mt N N k)‖ ^ 2 ≤
    ∑ j ∈ range N, ∑ i ∈ range chi, k (i + 2 * chi) j * (c ^ 2 * dd (i + 2 * chi)) * k (i + 2 * chi) j) : Op (A * EE en * UU⁻¹) c := by
  refine ⟨c0, fun M => le_of_sq_le_sq ?_ (by positivity)⟩
  --> M : Mat N  ⊢ ‖A * EE en * UU⁻¹ * M‖ ^ 2 ≤ (c * ‖M‖) ^ 2
  obtain ⟨k, e⟩ := mt_surj (UU⁻¹ * M)
  --> k : ℕ → ℕ → ℝ;  e : mt N N k = UU⁻¹ * M
  symm at e
  --> e : UU⁻¹ * M = mt N N k
  have := UU_ge (UU⁻¹ * M)
  --> this : qd dd (UU⁻¹ * M) ≤ ‖UU * (UU⁻¹ * M)‖ ^ 2
  simp only [UC_inv] at this
  --> this : qd dd (UU⁻¹ * M) ≤ ‖M‖ ^ 2
  nth_rw 1 [e, qd_mt, show range N = range (2 * chi + chi) by grind [N], sum_range_add] at this
  --> this : ∑ x ∈ range (2 * chi), dd x * ∑ j ∈ range N, k x j ^ 2 + ∑ x ∈ range chi, dd (2 * chi + x) * ∑ j ∈ range N, k (2 * chi + x) j ^ 2 ≤ ‖M‖ ^ 2
  grw [← sum_nonneg fun i h => mul_nonneg (one_pos.le.trans (dd_pos (by grind [N]))) (by positivity)] at this
  --> this : 0 + ∑ x ∈ range chi, dd (2 * chi + x) * ∑ j ∈ range N, k (2 * chi + x) j ^ 2 ≤ ‖M‖ ^ 2
  grw [mul_assoc, mul_assoc, e, h, mul_pow, ← this, sum_comm]
  --> ⊢ ∑ y ∈ range chi, ∑ x ∈ range N, k (y + 2 * chi) x * (c ^ 2 * dd (y + 2 * chi)) * k (y + 2 * chi) x ≤ c ^ 2 * (0 + ∑ x ∈ range chi, dd (2 * chi + x) * ∑ j ∈ range N, k (2 * chi + x) j ^ 2)
  simp only [zero_add, Finset.mul_sum, add_comm]; gcongr 2; /-> y : ℕ;  a✝¹ : y ∈ range chi;  x : ℕ;  a✝ : x ∈ range N  ⊢ … ≤ c ^ 2 * (dd (y + 2 * chi) * k (y + 2 * chi) x ^ 2) -/ linarith
lemma EE_op : Op (hat (EE en)) 1.01 := op_tail (by norm_num) fun k => by
  --> ⊢ ‖UU * (EE en * mt N N k)‖ ^ 2 ≤ ∑ j ∈ range N, ∑ i ∈ range chi, k (i + 2 * chi) j * (1.01 ^ 2 * dd (i + 2 * chi)) * k (i + 2 * chi) j
  simp only [← real_inner_self_eq_norm_sq, UU_inner, LL_mt, EE_mt, mt_tr, mt_mul, mt_trace, ite_zero_mul, mul_ite_zero, sum_chi]
  --> ⊢ ∑ i ∈ range N, ∑ i_1 ∈ range chi, vv 4 i_1 * k (i_1 + 2 * chi) i * ∑ i_2 ∈ range chi, ((if i_1 = i_2 then dd i_1 else 0) + ∑ c ∈ range NH, HH c i_1 * (vv 2 c * HH c i_2)) * (vv 4 i_2 * k (i_2 + 2 * chi) i) ≤ …
  gcongr 1 with j
  --> j : ℕ;  a✝ : j ∈ range N
  --> ⊢ ∑ i ∈ range chi, vv 4 i * k (i + 2 * chi) j * ∑ i_1 ∈ range chi, ((if i = i_1 then dd i else 0) + ∑ c ∈ range NH, HH c i * (vv 2 c * HH c i_1)) * (vv 4 i_1 * k (i_1 + 2 * chi) j) ≤ …
  have := fP (fun i => k (i + 2 * chi) j)
  --> this : 0 ≤ ∑ i ∈ range chi, ∑ j_1 ∈ range chi, k (i + 2 * chi) j * (fun i j => (if i = j then 1.01 ^ 2 * dd (i + 2 * chi) else 0) - vv 4 i * ((if i = j then dd i else 0) + ∑ c ∈ range NH, HT i 0 c * HT j 1 c) * vv 4 j) i j_1 * k (j_1 + 2 * chi) j
  simp +contextual only [mul_sub, sub_mul, sum_sub_distrib, ite_zero_mul, mul_ite_zero, sum_ite_eq, if_true, sub_nonneg, HT, one_ne_zero, if_false] at this
  --> this : ∑ x ∈ range chi, ∑ x_1 ∈ range chi, k (x + 2 * chi) j * (vv 4 x * ((if x = x_1 then dd x_1 else 0) + ∑ x_2 ∈ range NH, HH x_2 x * (vv 2 x_2 * HH x_2 x_1)) * vv 4 x_1) * k (x_1 + 2 * chi) j ≤ ∑ x ∈ range chi, k (x + 2 * chi) j * (1.01 ^ 2 * dd (x + 2 * chi)) * k (x + 2 * chi) j
  refine le_trans (sum_le_sum fun i _ => ?_) this
  --> i : ℕ;  x✝ : i ∈ range chi
  --> ⊢ … ≤ ∑ x ∈ range chi, k (i + 2 * chi) j * (vv 4 i * ((if i = x then dd x else 0) + ∑ x_1 ∈ range NH, HH x_1 i * (vv 2 x_1 * HH x_1 x)) * vv 4 x) * k (x + 2 * chi) j
  rw [Finset.mul_sum]; gcongr 1; /-> x✝ : i✝ ∈ range chi  ⊢ vv 4 i✝ * k (i✝ + 2 * chi) j * (((if i✝ = i then dd i✝ else 0) + ∑ c ∈ range NH, HH c i✝ * (vv 2 c * HH c i)) * (vv 4 i * k (i + 2 * chi) j)) ≤ k (i✝ + 2 * chi) j * (vv 4 i✝ * ((if i✝ = i then dd i else 0) + ∑ x ∈ range NH, HH x i✝ * (vv 2 x * HH x i)) * vv 4 i) * k (i + 2 * chi) j -/ split_ifs <;> subst_vars <;> linarith
lemma EU_op : Op (1 * EE en * UU⁻¹) qq := op_tail fq.1 fun k => by
  --> ⊢ ‖1 * (EE en * mt N N k)‖ ^ 2 ≤ ∑ j ∈ range N, ∑ i ∈ range chi, k (i + 2 * chi) j * (qq ^ 2 * dd (i + 2 * chi)) * k (i + 2 * chi) j
  simp only [one_mul, mat_norm, EE_mt, mt_tr, mt_mul, mt_trace, ite_zero_mul_ite_zero, and_self, sum_chi]
  --> ⊢ ∑ i ∈ range N, ∑ i_1 ∈ range chi, vv 4 i_1 * k (i_1 + 2 * chi) i * (vv 4 i_1 * k (i_1 + 2 * chi) i) ≤ …
  gcongr 2 with j _ i h
  --> j : ℕ;  a✝ : j ∈ range N;  i : ℕ;  h : i ∈ range chi
  --> ⊢ vv 4 i * k (i + 2 * chi) j * (vv 4 i * k (i + 2 * chi) j) ≤ …
  linear_combination k (i + 2 * chi) j ^ 2 * fq.2.2.1 i (mem_range.1 h)
lemma hat_EE : hat (EE en) * hat (EE en) = 0 := by simp [hat, mul_assoc, ← mul_assoc (EE en) (EE en), EE_sq, -Matrix.mul_assoc]
lemma hat_pow (i : ℕ) : hat K ^ i = hat (K ^ i) := Units.conj_pow ⟨UU, UU⁻¹, by simp, by simp⟩ K i

def AA (g : ℝ) := ht (∑ f ∈ range F, cut (phi f) g • BB en f)
@[fun_prop] lemma phi_bd (f) : Bd (cut (phi f)) := by simpa [Nat.div_add_mod] using (good_phi (f / 3)).bd (f % 3) (by omega)
instance : Fact (Bm AA) := ⟨by unfold AA ht; /-> ⊢ Bm fun g => (UU * ∑ f ∈ range F, cut (phi f) g • BB en f) * (CC⁻¹ * UU⁻¹) -/ fun_prop⟩
lemma B_symm (m) (h : m ≤ NG) : (mt chi chi (en 0 m))ᵀ = mt chi chi (en 0 m) := Matrix.ext fun i j => sym_eq
lemma AA_mps : EE en * CC = CC * (EE en)ᵀ ∧ Mps AA (hat (EE en)) (ht (rb en * (rb en)ᵀ)) eps (vv 6 4) :=
  mps rfl UU_op.2.1 CC_op.2.1 B_symm (fun s h => transpose_injective <| by
    --> ⊢ (mt chi N (en 2 s) * (EE en)ᵀ)ᵀ = (if s = 2 then mt chi N (en 2 0) else 0)ᵀ
    rw [transpose_mul, transpose_transpose, mt_tr, EE_mt]
    --> ⊢ (mt N chi fun i j => if i + 2 * chi < N then vv 4 i * en 2 s j (i + 2 * chi) else 0) = …
    ext i a; by_cases k : s = 2 <;> simpa [k, mt, mul_comm (vv 4 _)] using fE s h a a.2 i i.2) good_phi phi_zero rfl

lemma BM_eq {f} (h : f ∈ range F) : BM en f = BB en f := by
  ext; /-> i✝ j✝ : Fin N  ⊢ BM en f i✝ j✝ = BB en f i✝ j✝ -/ simp [BM, dg, vc, mask, (mem_range.1 h).ne]
lemma AA_eq (g) : AA g - (-cut (phi F) g) • hat P0 = ht (∑ f ∈ range (F + 1), cut (phi f) g • BM en f) := by
  simp +contextual only [sum_range_succ, BM_eq]
  --> ⊢ AA g - -cut (phi F) g • hat P0 = ht (∑ x ∈ range F, cut (phi x) g • BB en x + cut (phi F) g • BM en F)
  simp [AA, ht, hat, BM, mask, P0, mul_add, add_mul, mul_assoc]

lemma lyap : ∃ a b, Int volume (fun g => gw.f g * ‖RR * (AA g - (-cut (phi F) g) • hat P0) * M‖ ^ 2) a ∧
    Int volume (fun g => (wj (NJ + 1)).f g * ‖RR * (AA g - (-cut (phi F) g) • hat P0) * M‖ ^ 2) b ∧ a + b ≤ th * ‖bl (hat P0) rr⁻¹ 1 * M‖ ^ 2 := by
  obtain ⟨K, rfl⟩ : ∃ K, UU * (CC * K) = M := ⟨CC⁻¹ * (UU⁻¹ * M), by simp⟩
  --> ⊢ ∃ a b, Int volume (fun g => gw.f g * ‖… * (UU * (CC * K))‖ ^ 2) a ∧ Int volume (fun g => (wj (NJ + 1)).f g * ‖… * (UU * (CC * K))‖ ^ 2) b ∧ a + b ≤ th * ‖bl (hat P0) rr⁻¹ 1 * (UU * (CC * K))‖ ^ 2
  have l := le_CC K
  --> l : ‖K‖ ≤ 1.005 * ‖CC * K‖
  have G (j) (h : j < NJ + 3) := gram_sum h le_rfl (fun f g => ⟪RR * (UU * (BM en f * K)), RR * (UU * (BM en g * K))⟫) (sq_nonneg ‖CC * K‖) fun f hf g hg => by
    --> j : ℕ;  h : j < NJ + 3;  f : ℕ;  hf : f < F + 1;  g : ℕ;  hg : g < F + 1
    --> ⊢ |⟪RR * (UU * (BM en f * K)), RR * (UU * (BM en g * K))⟫| ≤ 1.005 * cb 4 f * ‖CC * K‖ ^ 2 * (1.005 * cb 4 g)
    have (f : _) (h : f < F + 1) : ‖RR * (UU * (BM en f * K))‖ ≤ cb 4 f * (1.005 * ‖CC * K‖) := by
      simpa only [mul_assoc, ch, chn] using norm_mul_le_of_le (ch_le' 4 f h) l
    grw [abs_real_inner_le_norm, mul_le_mul (this f hf) (this g hg) (norm_nonneg _) ((norm_nonneg _).trans (this f hf))]; /-> ⊢ cb 4 f * (1.005 * ‖CC * K‖) * (cb 4 g * (1.005 * ‖CC * K‖)) ≤ 1.005 * cb 4 f * ‖CC * K‖ ^ 2 * (1.005 * cb 4 g) -/ linarith
  --> G : ∀ j < NJ + 3, ∃ a, Int volume (fun u => (wj j).f u * ∑ f ∈ range (F + 1), cut (phi f) u * ∑ g ∈ range (F + 1), cut (phi g) u * ⟪RR * (UU * (BM en f * K)), RR * (UU * (BM en g * K))⟫) a ∧ |a - ∑ f ∈ range (F + 1), ∑ g ∈ range (F + 1), en 4 j f g * ⟪RR * (UU * (BM en f * K)), RR * (UU * (BM en g * K))⟫| ≤ eI * bs ^ 2 * ‖CC * K‖ ^ 2
  obtain ⟨⟨a, a0, a1⟩, b, b0, b1⟩ := And.intro (G NJ (by omega)) (G (NJ + 1) (by omega))
  --> a : ℝ
  --> a0 : Int volume (fun u => (wj NJ).f u * ∑ f ∈ range (F + 1), cut (phi f) u * ∑ g ∈ range (F + 1), cut (phi g) u * ⟪RR * (UU * (BM en f * K)), RR * (UU * (BM en g * K))⟫) a
  --> a1 : |a - ∑ f ∈ range (F + 1), ∑ g ∈ range (F + 1), en 4 NJ f g * ⟪RR * (UU * (BM en f * K)), RR * (UU * (BM en g * K))⟫| ≤ eI * bs ^ 2 * ‖CC * K‖ ^ 2
  --> b : ℝ
  --> b0 : Int volume (fun u => (wj (NJ + 1)).f u * ∑ f ∈ range (F + 1), cut (phi f) u * ∑ g ∈ range (F + 1), cut (phi g) u * ⟪RR * (UU * (BM en f * K)), RR * (UU * (BM en g * K))⟫) b
  --> b1 : |b - ∑ f ∈ range (F + 1), ∑ g ∈ range (F + 1), en 4 (NJ + 1) f g * ⟪RR * (UU * (BM en f * K)), RR * (UU * (BM en g * K))⟫| ≤ eI * bs ^ 2 * ‖CC * K‖ ^ 2
  rw [show wj NJ = gw by simp [wj, gw, wo, wd, cc, tt]; norm_num] at a0
  --> a0 : Int volume (fun u => gw.f u * …) a
  refine ⟨a, b, a0.congr fun g => ?_, b0.congr fun g => ?_, ?_⟩
  --> g : ℝ
  --> ⊢ gw.f g * ∑ f ∈ range (F + 1), cut (phi f) g * ∑ g_1 ∈ range (F + 1), cut (phi g_1) g * ⟪RR * (UU * (BM en f * K)), RR * (UU * (BM en g_1 * K))⟫ = …
  iterate 2
    rw [AA_eq, ← real_inner_self_eq_norm_sq]
    simp only [mul_assoc, UC_inv]
    simp only [Matrix.sum_mul, Matrix.mul_sum, Matrix.smul_mul, Matrix.mul_smul, inner_sums]
  --> ⊢ a + b ≤ th * ‖bl (hat P0) rr⁻¹ 1 * (UU * (CC * K))‖ ^ 2
  have e := tr_le Kᵀ (ch 0 1 * K)
  --> e : |(Kᵀ * (ch 0 1 * K)).trace| ≤ ‖Kᵀ‖ * ‖ch 0 1 * K‖
  have p : 0 ≤ cb 1 0 := sqrt_nonneg _
  grw [norm_mul_le, le_UU (ch 0 1), ch_le 1 0, norm_tr, l, l] at e
  --> e : |(Kᵀ * (ch 0 1 * K)).trace| ≤ 1.005 * ‖CC * K‖ * (cb 1 0 * (1.005 * ‖CC * K‖))
  have t (f) (h : f ∈ range (F + 1)) : (BB en f)ᵀ = BB en f := ext_symm (B_symm _ (by grind [F]))
  have t' (f) (h : f ∈ range (F + 1)) : BB en f * dg N (mask f · : ℕ → ℝ) = (BM en f)ᵀ := by simp [BM, t f h, dg]
  have q := LL_eq (vv 1) (vv 3) (CC * K)
  --> q : ((CC * K)ᵀ * (LL en (vv 1) (vv 3) * (CC * K))).trace = qd (vv 1) (CC * K) + qd (vv 3) (Hm * (CC * K))
  simp +contextual only [ch, chn, t', en_vv] at e
  --> e : |(Kᵀ * ((∑ x ∈ range (F + 1), (BM en x)ᵀ * LL en (vv 0) (vv 2) * ∑ f ∈ range (F + 1), (en 4 NJ x f + en 4 (NJ + 1) x f) • BM en f - BB en F * LL en (vv 1) (vv 3) * BB en F) * K)).trace| ≤ …
  simp only [RR_inner, transpose_mul, t F (by simp), mul_sub, Matrix.sub_mul, Matrix.mul_sum, Matrix.sum_mul, Matrix.mul_smul, Matrix.smul_mul,
    trace_sub, trace_sum, trace_smul, smul_eq_mul, add_mul, sum_add_distrib, Matrix.mul_assoc, abs_le] at e q a1 b1
  --> q : (Kᵀ * (BB en F * (LL en (vv 1) (vv 3) * (CC * K)))).trace = qd (vv 1) (CC * K) + qd (vv 3) (Hm * (CC * K))
  --> a1 : -(eI * bs ^ 2 * ‖CC * K‖ ^ 2) ≤ a - ∑ x ∈ range (F + 1), ∑ x_1 ∈ range (F + 1), en 4 NJ x x_1 * (Kᵀ * ((BM en x)ᵀ * (LL en (vv 0) (vv 2) * (BM en x_1 * K)))).trace ∧ a - ∑ x ∈ range (F + 1), ∑ x_1 ∈ range (F + 1), en 4 NJ x x_1 * (Kᵀ * ((BM en x)ᵀ * (LL en (vv 0) (vv 2) * (BM en x_1 * K)))).trace ≤ eI * bs ^ 2 * ‖CC * K‖ ^ 2
  --> b1 : -(eI * bs ^ 2 * ‖CC * K‖ ^ 2) ≤ b - ∑ x ∈ range (F + 1), ∑ x_1 ∈ range (F + 1), en 4 (NJ + 1) x x_1 * (Kᵀ * ((BM en x)ᵀ * (LL en (vv 0) (vv 2) * (BM en x_1 * K)))).trace ∧ b - ∑ x ∈ range (F + 1), ∑ x_1 ∈ range (F + 1), en 4 (NJ + 1) x x_1 * (Kᵀ * ((BM en x)ᵀ * (LL en (vv 0) (vv 2) * (BM en x_1 * K)))).trace ≤ eI * bs ^ 2 * ‖CC * K‖ ^ 2
  have d := qd_le (d := vv 1) (CC * K) _ th fun i h => by simpa only [add_assoc, mul_assoc th, one_div] using (fD.2.2.2.2 i h).2
  --> d : qd (vv 1) (CC * K) + (1.005 ^ 2 * cb 1 0 + 2 * eI * bs ^ 2) * ((CC * K)ᵀ * (CC * K)).trace ≤ th * qd (fun i => (1 + (rr⁻¹ ^ 2 - 1) * ↑(top i)) * dd i) (CC * K)
  have h := qd_le (d := vv 3) (e := vv 2) (Hm * (CC * K)) 0 th fun c h => by simpa using (fH c h).2.1
  --> h : qd (vv 3) (Hm * (CC * K)) + 0 * ((Hm * (CC * K))ᵀ * (Hm * (CC * K))).trace ≤ th * qd (vv 2) (Hm * (CC * K))
  rw [← mat_norm] at d
  --> d : qd (vv 1) (CC * K) + … * ‖CC * K‖ ^ 2 ≤ …
  rw [bl_sq]; /-> ⊢ a + b ≤ th * (qd (fun i => (1 + (rr⁻¹ ^ 2 - 1) * ↑(top i)) * dd i) (CC * K) + qd (vv 2) (Hm * (CC * K))) -/ linarith

lemma AA_schur : Schur AA (hat P0) (-cut (phi F) ·) rr (par 16) th (par 17) (par 18) (par 19) :=
  ⟨PP_proj, by fun_prop, fun M => by
    --> ⊢ ∃ v, Int volume (fun g => gw.f g * ‖bl (hat P0) rr 1 * (AA g - -cut (phi F) g • hat P0) * M‖ ^ 2) v ∧ v ≤ th * ‖bl (hat P0) rr⁻¹ 1 * M‖ ^ 2
    obtain ⟨a, b, h, k, l⟩ := lyap M
    --> a b : ℝ;  h : Int volume (fun g => gw.f g * ‖RR * (AA g - -cut (phi F) g • hat P0) * M‖ ^ 2) a
    --> k : Int volume (fun g => (wj (NJ + 1)).f g * ‖RR * (AA g - -cut (phi F) g • hat P0) * M‖ ^ 2) b
    --> l : a + b ≤ th * ‖bl (hat P0) rr⁻¹ 1 * M‖ ^ 2
    exact ⟨a, h, by linarith [k.nonneg fun g => mul_nonneg (Ga.pos ..).le (sq_nonneg _)]⟩,
    by grw [four_le, fA.1], by simpa only [one_div] using fC⟩

lemma AA_mass : ∃ v, Int volume (fun g => (wj (NJ + 1)).f g * ‖AA g‖ ^ 2) v ∧ v ≤ 12000 := by
  obtain ⟨a, b, h, k, l⟩ := lyap 1
  --> a b : ℝ;  h : Int volume (fun g => gw.f g * ‖RR * (AA g - -cut (phi F) g • hat P0) * 1‖ ^ 2) a
  --> k : Int volume (fun g => (wj (NJ + 1)).f g * ‖RR * (AA g - -cut (phi F) g • hat P0) * 1‖ ^ 2) b
  --> l : a + b ≤ th * ‖bl (hat P0) rr⁻¹ 1 * 1‖ ^ 2
  obtain ⟨c, c0, c1⟩ := gram_one (j := NJ + 1) (by omega) F.lt_succ_self F.lt_succ_self
  --> c : ℝ;  c0 : Int volume (fun x => (wj (NJ + 1)).f x * (cut (phi F) x * cut (phi F) x)) c
  --> c1 : |c - en 4 (NJ + 1) F F| ≤ eI
  have : Bm AA := Fact.out
  have I := Int.of _ _ ((this.norm.pow 2).int_mul (wj (NJ + 1)).int.1)
  --> I : Int volume (fun x => (wj (NJ + 1)).f x * ‖AA x‖ ^ 2) (∫ (x : ℝ), (wj (NJ + 1)).f x * ‖AA x‖ ^ 2 ∂volume)
  have n : ‖(1 : Mat N)‖ ^ 2 ≤ 3000 := by simp [mat_norm, fN.2.2.1]
  have p := (sq_nonneg _).trans_eq (PP_proj.left 0 1 1)
  --> p : 0 ≤ (0 ^ 2 - 1 ^ 2) * ‖hat P0 * 1‖ ^ 2 + 1 ^ 2 * ‖1‖ ^ 2
  have r := fD.1
  --> r : 1 ≤ rr
  have t := fD.2.1
  --> t : 0 ≤ th
  grw [PP_proj.left, inv_le_one_of_one_le₀ r, sub_self, zero_mul, n, fR.1] at l
  --> l : a + b ≤ 1 * (0 + 1 ^ 2 * 3000)
  rw [mul_one] at p
  --> p : 0 ≤ (0 ^ 2 - 1 ^ 2) * ‖hat P0‖ ^ 2 + 1 ^ 2 * ‖1‖ ^ 2
  have := I.le ((k.add (c0.mul 3000)).mul 2) fun g => by
    --> g : ℝ
    --> ⊢ (wj (NJ + 1)).f g * ‖AA g‖ ^ 2 ≤ 2 * ((wj (NJ + 1)).f g * ‖RR * (AA g - -cut (phi F) g • hat P0) * 1‖ ^ 2 + 3000 * ((wj (NJ + 1)).f g * (cut (phi F) g * cut (phi F) g)))
    have w := (wj (NJ + 1)).pos g
    --> w : 0 < (wj (NJ + 1)).f g
    grw [norm_le_norm_sub_add (AA g) ((-cut (phi F) g) • hat P0), add_sq_le, le_RR (_ - _), norm_smul, mul_pow,
      show ‖hat P0‖ ^ 2 ≤ 3000 by linarith, norm_eq_abs, sq_abs, mul_one]
    --> ⊢ (wj (NJ + 1)).f g * (2 * (‖…‖ ^ 2 + (-cut (phi F) g) ^ 2 * 3000)) ≤ 2 * ((wj (NJ + 1)).f g * ‖RR * (AA g - -cut (phi F) g • hat P0)‖ ^ 2 + …)
    linarith
  --> this : ∫ (x : ℝ), (wj (NJ + 1)).f x * ‖AA x‖ ^ 2 ∂volume ≤ 2 * (b + 3000 * c)
  exact ⟨_, I, by linarith [h.nonneg fun g => mul_nonneg (Ga.pos ..).le (sq_nonneg _), fR.2.1, (abs_le.1 c1).2]⟩

end W
end
end

section -- W.Lead

/-! The approximate eigenvector, and what its leading block says about it. -/
open Finset Numerics Real MeasureTheory Matrix
open scoped RealInnerProductSpace
noncomputable section
namespace W
attribute [local irreducible] co depth word cnt off

def atom (r : ℕ) : Ga := ⟨ac r, ab r, ad r, by have := kap_pos; have := fc_pos; unfold ac; /-> this✝ : 1 ≤ kap;  this : 0 < fc  ⊢ 0 < if r = 0 then 1 / 2 else if r = 1 then fc else kap - 1 / 2 -/ split_ifs <;> linarith⟩
def fam (v : ℕ) (Z : ℕ → Mat N) : Fn N := ∑ k ∈ range (NK + 2), cv v k • ∑ r ∈ range (NR + 2), ec k r • (atom r).t (Z k)
lemma psi_inner (k m) (K M : Mat N) :
    ⟪∑ r ∈ range (NR + 2), ec k r • (atom r).t K, ∑ r ∈ range (NR + 2), ec m r • (atom r).t M⟫ = G2 0 k m * ⟪K, M⟫ ∧
    ⟪∑ r ∈ range (NR + 2), ec k r • (atom r).rf.t K, ∑ r ∈ range (NR + 2), ec m r • (atom r).t M⟫ = G2 1 k m * ⟪K, M⟫ := by
  simp [inner_sums, G2, G1, G0, gi, Ga.i, atom, Finset.sum_mul, mul_assoc]
lemma lm_fam (v Z) (K M : Mat N) : lm K M (fam v Z) = fam v (K * Z · * M) := by simp [fam]

lemma frames {i} (h : i < 2) : EE en ^ i * (mt NS N (en 2 4))ᵀ = (mt NS N (PL i))ᵀ ∧ mt NS N (en 2 5) * EE en ^ i = mt NS N (PR i) := by
  interval_cases i <;> simp only [pow_zero, pow_one, Matrix.one_mul, Matrix.mul_one, mt_tr, EE_mt, mt_EE] <;> exact ⟨rfl, rfl⟩
lemma ZZ_eq {i j} (hi : i < 2) (hj : j < 2) (k) : EE en ^ i * ZZ en k * EE en ^ j = (mt NS N (PL i))ᵀ * mt NS NS (YS k) * mt NS N (PR j) := by
  simp only [← (frames hi).1, ← (frames hj).2, ZZ, Matrix.mul_assoc]; /-> ⊢ EE en ^ i * ((mt NS N (en 2 4))ᵀ * (mt NS NS (en 3 k) * (mt NS N (en 2 5) * EE en ^ j))) = EE en ^ i * ((mt NS N (en 2 4))ᵀ * (mt NS NS (YS k) * (mt NS N (en 2 5) * EE en ^ j))) -/ rfl
lemma SS_eq (p i j k m) : SS p i j k m =
    ((if p = 0 then (mt NS NS (YS k))ᵀ else mt NS NS (YS k)) * mt NS NS (ML p i) * (mt NS NS (YS m) * mt NS NS (MR p j))).trace := by
  split_ifs with h <;> simp only [SS, YL, YR, h, mt_tr, mt_mul, mt_trace, if_true, if_false]
lemma SS_one {i j} (hi : i < 2) (hj : j < 2) (k m) : SS 1 i j k m = (ZZ en k * (EE en ^ i * (ZZ en m * EE en ^ j))).trace := by
  have (i : _) (h : i < 2) : mt NS NS (ML 1 i) = mt NS N (en 2 5) * (EE en ^ i * (mt NS N (en 2 4))ᵀ) := by
    rw [(frames h).1, mt_tr, mt_mul]; /-> ⊢ mt NS NS (ML 1 i) = mt NS NS fun i_1 l => ∑ j ∈ range N, en 2 5 i_1 j * PL i l j -/ rfl
  simp only [SS_eq, show MR 1 = ML 1 from rfl, this, hi, hj, ZZ, Matrix.mul_assoc, trace_mul_comm _ᵀ, one_ne_zero, if_false]; /-> ⊢ (mt NS NS (YS k) * (mt NS N (en 2 5) * (EE en ^ i * ((mt NS N (en 2 4))ᵀ * (mt NS NS (YS m) * (mt NS N (en 2 5) * (EE en ^ j * (mt NS N (en 2 4))ᵀ))))))).trace = (mt NS NS (en 3 k) * (mt NS N (en 2 5) * (EE en ^ i * ((mt NS N (en 2 4))ᵀ * (mt NS NS (en 3 m) * (mt NS N (en 2 5) * (EE en ^ j * (mt NS N (en 2 4))ᵀ))))))).trace -/ rfl

variable [Fact Facts]
abbrev Eh := hat (EE en)
def Za (k : ℕ) := hat (ZZ en k)
def Zt : ℕ → Mat N
  | 0 => ht (rb en * (rb en)ᵀ)
  | 1 => Za 1
  | k + 2 => hat (CC * XX en k)
lemma hat_mul (K M : Mat N) : hat K * hat M = hat (K * M) := by simp [hat, mul_assoc]
lemma hat_trace (K : Mat N) : (hat K).trace = K.trace := by simp [hat, trace_mul_comm _ UU⁻¹]

lemma Zt_sub (k) (h : k < NK + 2) : ‖Zt k - Za k‖ ≤ dz k := by
  rcases k with _ | _ | k
  --> h : 0 < NK + 2  ⊢ ‖Zt 0 - Za 0‖ ≤ dz 0
  · have := VV_op.r (UU * ch 0 5)
    --> this : ‖UU * ch 0 5 * (CC⁻¹ * UU⁻¹)‖ ≤ 1.005 * ‖UU * ch 0 5‖
    grw [ch_le 5 0] at this
    --> this : ‖UU * ch 0 5 * (CC⁻¹ * UU⁻¹)‖ ≤ 1.005 * cb 5 0
    simpa [Zt, Za, dz, ch, chn, mul_sub, sub_mul, mul_assoc, ht, hat] using this
  --> h : 0 + 1 < NK + 2  ⊢ ‖Zt (0 + 1) - Za (0 + 1)‖ ≤ dz (0 + 1)
  · simp [Zt, dz]
  --> h : k + 1 + 1 < NK + 2  ⊢ ‖Zt (k + 1 + 1) - Za (k + 1 + 1)‖ ≤ dz (k + 1 + 1)
  · have := UU_op.1.r (UU * ch k 3)
    --> this : ‖UU * ch k 3 * UU⁻¹‖ ≤ 1 * ‖UU * ch k 3‖
    grw [ch_le 3 k (by simpa [nch] using h)] at this
    --> this : ‖UU * ch k 3 * UU⁻¹‖ ≤ 1 * cb 3 k
    simpa [Zt, Za, dz, ch, chn, mul_sub, sub_mul, hat] using this

lemma SS_zero {i j} (hi : i < 2) (hj : j < 2) : ∃ (D : Mat N) (Z : ℕ → Mat N), Op D 1 ∧ (∀ k, Eh ^ i * Za k * Eh ^ j = Z k * D) ∧
    ∀ k m, ⟪Z k, Z m⟫ = SS 0 i j k m := by
  have p (i : Fin N) : 0 < dd i := one_pos.trans_le (dd_pos i.2)
  refine ⟨dg N (fun i => √(dd i)) * UU⁻¹, fun k => UU * (EE en ^ i * ZZ en k * EE en ^ j * dg N fun i => (√(dd i))⁻¹),
    ⟨one_pos.le, fun M => le_of_sq_le_sq ?_ (by simp)⟩, fun k => ?_, fun k m => ?_⟩
  --> M : Mat N  ⊢ ‖(dg N fun i => √(dd i)) * UU⁻¹ * M‖ ^ 2 ≤ (1 * ‖M‖) ^ 2
  · rw [mul_assoc, mat_norm, transpose_mul, mul_assoc, ← mul_assoc (dg (R := ℝ) N _)ᵀ]
    --> ⊢ ((UU⁻¹ * M)ᵀ * (((dg N fun i => √(dd i))ᵀ * dg N fun i => √(dd i)) * (UU⁻¹ * M))).trace ≤ (1 * ‖M‖) ^ 2
    simpa [← qd_eq, dg, vc, (p _).le] using! UU_ge (UU⁻¹ * M)
  --> k : ℕ
  --> ⊢ Eh ^ i * Za k * Eh ^ j = (fun k => UU * (EE en ^ i * ZZ en k * EE en ^ j * dg N fun i => (√(dd i))⁻¹)) k * ((dg N fun i => √(dd i)) * UU⁻¹)
  · simp [hat_pow, Za, hat_mul]; /-> ⊢ hat (EE en ^ i * ZZ en k * EE en ^ j) = … * ((dg N fun i => √(dd i)) * UU⁻¹) -/ simp [hat, mul_assoc, dg, ← mul_assoc (diagonal _), vc, sqrt_eq_zero', (p _).not_ge, -Matrix.mul_assoc]
  --> k m : ℕ
  --> ⊢ ⟪(fun k => UU * (EE en ^ i * ZZ en k * EE en ^ j * dg N fun i => (√(dd i))⁻¹)) k, (fun k => UU * (EE en ^ i * ZZ en k * EE en ^ j * dg N fun i => (√(dd i))⁻¹)) m⟫ = SS 0 i j k m
  have a : mt NS NS (ML 0 i) = mt NS N (PL i) * (dg N dd * (mt NS N (PL i))ᵀ) + (Hm * (mt NS N (PL i))ᵀ)ᵀ * (dg NH (vv 2) * (Hm * (mt NS N (PL i))ᵀ)) := by
    simp only [Hm, mt_tr, mt_mul, mt_dg]; /-> ⊢ mt NS NS (ML 0 i) = (mt NS NS fun i_1 l => ∑ j ∈ range N, PL i i_1 j * (dd j * PL i l j)) + mt NS NS fun i_1 l => ∑ j ∈ range NH, (∑ j_1 ∈ range N, en 2 3 j j_1 * PL i i_1 j_1) * (vv 2 j * ∑ j_1 ∈ range N, en 2 3 j j_1 * PL i l j_1) -/ rfl
  have b : mt NS NS (MR 0 j) = mt NS N (PR j) * (dg N (fun i => (√(dd i))⁻¹) * (dg N (fun i => (√(dd i))⁻¹) * (mt NS N (PR j))ᵀ)) := by
    simp only [mt_tr, mt_mul, mt_dg]; ext; simp only [mt, of_apply, MR, if_true]; refine sum_congr rfl fun i h => ?_
    --> hi : i✝¹ < 2
    --> a : mt NS NS (ML 0 i✝¹) = mt NS N (PL i✝¹) * (dg N dd * (mt NS N (PL i✝¹))ᵀ) + (Hm * (mt NS N (PL i✝¹))ᵀ)ᵀ * (dg NH (vv 2) * (Hm * (mt NS N (PL i✝¹))ᵀ))
    --> i✝ j✝ : Fin NS;  h : i ∈ range N
    --> ⊢ PR j (↑i✝) i * PR j (↑j✝) i / dd i = PR j (↑i✝) i * ((√(dd i))⁻¹ * ((√(dd i))⁻¹ * PR j (↑j✝) i))
    rw [← mul_assoc _⁻¹, ← mul_inv, mul_self_sqrt (p ⟨i, mem_range.1 h⟩).le]; /-> ⊢ PR j (↑i✝) i * PR j (↑j✝) i / dd i = PR j (↑i✝) i * ((dd ↑⟨i, ⋯⟩)⁻¹ * PR j (↑j✝) i) -/ ring
  rw [UU_inner, SS_eq, b, ZZ_eq hi hj, ZZ_eq hi hj, Matrix.mul_assoc (_ * _), transpose_mul, Matrix.mul_assoc, trace_mul_comm]
  --> ⊢ (((mt NS N (PL i))ᵀ * mt NS NS (YS k))ᵀ * (LL en dd (vv 2) * ((mt NS N (PL i))ᵀ * mt NS NS (YS m) * mt NS N (PR j) * dg N fun i => (√(dd i))⁻¹)) * (mt NS N (PR j) * dg N fun i => (√(dd i))⁻¹)ᵀ).trace = ((if 0 = 0 then (mt NS NS (YS k))ᵀ else mt NS NS (YS k)) * mt NS NS (ML 0 i) * (mt NS NS (YS m) * (mt NS N (PR j) * ((dg N fun i => (√(dd i))⁻¹) * ((dg N fun i => (√(dd i))⁻¹) * (mt NS N (PR j))ᵀ))))).trace
  simp [a, LL, dg, Matrix.mul_assoc, Matrix.mul_add, Matrix.add_mul]

lemma Zt_le (k) (h : k < NK) : ‖Zt (k + 2)‖ ≤ ze k := by
  obtain ⟨D, Z, a, b, c⟩ := SS_zero two_pos two_pos
  --> D : Mat N;  Z : ℕ → Mat N;  a : Op D 1;  b : ∀ (k : ℕ), Eh ^ 0 * Za k * Eh ^ 0 = Z k * D
  --> c : ∀ (k m : ℕ), ⟪Z k, Z m⟫ = SS 0 0 0 k m
  simp at b
  --> b : ∀ (k : ℕ), Za k = Z k * D
  grw [norm_le_norm_add_norm_sub' _ (Za (k + 2)), Zt_sub _ (by omega), b, a.r]; /-> ⊢ 1 * ‖Z (k + 2)‖ + dz (k + 2) ≤ ze k -/ simp [ze, ← c]
lemma fam_sub (v) : ‖fam v Zt - fam v Za‖ ≤ er v := by
  simp only [fam, ← sum_sub_distrib, ← smul_sub, ← map_sub]
  --> ⊢ ‖∑ x ∈ range (NK + 2), cv v x • ∑ x_1 ∈ range (NR + 2), ec x x_1 • (atom x_1).t (Zt x - Za x)‖ ≤ er v
  refine norm_sum_le_of_le _ fun k h => ?_
  --> k : ℕ;  h : k ∈ range (NK + 2)
  --> ⊢ ‖cv v k • ∑ x ∈ range (NR + 2), ec k x • (atom x).t (Zt k - Za k)‖ ≤ |cv v k| * (√(G2 0 k k) * dz k)
  grw [← Zt_sub k (mem_range.1 h), norm_smul, norm_eq_sqrt_real_inner (∑ r ∈ _, _), (psi_inner ..).1]; /-> ⊢ ‖cv v k‖ * √(G2 0 k k * ⟪Zt k - Za k, Zt k - Za k⟫) ≤ |cv v k| * (√(G2 0 k k) * ‖Zt k - Za k‖) -/ simp [sq_nonneg]
lemma fam_Za {i j} (hi : i < 2) (hj : j < 2) (v) : ‖lm (Eh ^ i) (Eh ^ j) (fam v Za)‖ ≤ √(fm 0 i j v v) := by
  obtain ⟨D, Z, a, b, c⟩ := SS_zero hi hj
  --> D : Mat N;  Z : ℕ → Mat N;  a : Op D 1;  b : ∀ (k : ℕ), Eh ^ i * Za k * Eh ^ j = Z k * D
  --> c : ∀ (k m : ℕ), ⟪Z k, Z m⟫ = SS 0 i j k m
  refine le_trans (le_of_eq ?_) ((Fn.le (X := lm 1 D (fam v Z)) (Y := fam v Z) a.p fun y => by simpa using a.r _).trans_eq ?_)
  --> ⊢ ‖(lm (Eh ^ i) (Eh ^ j)) (fam v Za)‖ = ‖(lm 1 D) (fam v Z)‖
  · simp [lm_fam, b]
  --> ⊢ 1 * ‖fam v Z‖ = √(fm 0 i j v v)
  rw [one_mul, norm_eq_sqrt_real_inner, fam, inner_sums]; /-> ⊢ √(∑ i ∈ range (NK + 2), cv v i * ∑ j ∈ range (NK + 2), cv v j * ⟪∑ r ∈ range (NR + 2), ec i r • (atom r).t (Z i), ∑ r ∈ range (NR + 2), ec j r • (atom r).t (Z j)⟫) = √(fm 0 i j v v) -/ simp only [psi_inner, c, fm]
lemma fam_le (v) {i j} (hi : i < 2) (hj : j < 2) : ‖lm (Eh ^ i) (Eh ^ j) (fam v Zt)‖ ≤ nr v i j := by
  grw [nr, ← fam_Za hi hj, ← fam_sub, ← EE_op.lm hat_EE i j, ← norm_add_le]; /-> ⊢ ‖(lm (Eh ^ i) (Eh ^ j)) (fam v Zt)‖ ≤ ‖(lm (Eh ^ i) (Eh ^ j)) (fam v Za) + (lm (hat (EE en) ^ i) (hat (EE en) ^ j)) (fam v Zt - fam v Za)‖ -/ simp

lemma fam_miss (v w i j) (hi : i < 2) (hj : j < 2) : |⟪rf (fam v Zt), lm (Eh ^ i) (Eh ^ j) (fam w Zt)⟫ - fm 1 i j v w| ≤ miss v w := by
    unfold miss
    --> ⊢ … ≤ 1.03 * (er v * nr w 0 0 + √(fm 0 0 0 v v) * er w)
    have e : ⟪rf (fam v Za), lm (Eh ^ i) (Eh ^ j) (fam w Za)⟫ = fm 1 i j v w := by
      simp only [fam, map_sum, map_smul, rf_t, lm_t]; rw [inner_sums]
      --> ⊢ ∑ i_1 ∈ range (NK + 2), cv v i_1 * ∑ j_1 ∈ range (NK + 2), cv w j_1 * ⟪∑ x ∈ range (NR + 2), ec i_1 x • (atom x).rf.t (Za i_1)ᵀ, ∑ x ∈ range (NR + 2), ec j_1 x • (atom x).t (Eh ^ i * Za j_1 * Eh ^ j)⟫ = fm 1 i j v w
      simp only [psi_inner, fm, SS_one hi hj, mat_inner, transpose_transpose, Za, hat_pow, hat_mul, hat_trace, mul_assoc (EE en ^ i)]
    have a := fam_Za two_pos two_pos v
    --> a : ‖(lm (Eh ^ 0) (Eh ^ 0)) (fam v Za)‖ ≤ √(fm 0 0 0 v v)
    have b := fam_le w two_pos two_pos
    --> b : ‖(lm (Eh ^ 0) (Eh ^ 0)) (fam w Zt)‖ ≤ nr w 0 0
    have A {X Y : Fn N} {a b} (h : ‖X‖ ≤ a) (k : ‖Y‖ ≤ b) : |⟪rf X, lm (Eh ^ i) (Eh ^ j) Y⟫| ≤ a * (1.03 * b) := by
      have := (norm_nonneg _).trans k
      --> this : 0 ≤ b
      grw [pair_le, EE_op.lm hat_EE, k, h]
    simp only [pow_zero, lm_one] at a b
    --> a : ‖fam v Za‖ ≤ √(fm 0 0 0 v v);  b : ‖fam w Zt‖ ≤ nr w 0 0
    have := abs_add_le _ _ |>.trans (add_le_add (A a (fam_sub w)) (A (fam_sub v) b))
    --> this : |⟪rf (fam v Za), (lm (Eh ^ i) (Eh ^ j)) (fam w Zt - fam w Za)⟫ + ⟪rf (fam v Zt - fam v Za), (lm (Eh ^ i) (Eh ^ j)) (fam w Zt)⟫| ≤ √(fm 0 0 0 v v) * (1.03 * er w) + er v * (1.03 * nr w 0 0)
    simp only [map_sub, inner_sub_left, inner_sub_right, e, sub_add_sub_cancel'] at this; /-> this : |⟪rf (fam v Zt), (lm (Eh ^ i) (Eh ^ j)) (fam w Zt)⟫ - fm 1 i j v w| ≤ … -/ linarith
lemma fam_dev (v w) : ‖p4 Eh (fam v Zt) (fam w Zt) - 1‖ ≤ dev v w := by
  have := fam_miss v w
  --> this : ∀ (i j : ℕ), i < 2 → j < 2 → |⟪rf (fam v Zt), (lm (Eh ^ i) (Eh ^ j)) (fam w Zt)⟫ - fm 1 i j v w| ≤ miss v w
  grw [norm_sub_le_norm_sub_add_norm_sub _ (mk4 (fm 1 · · v w)), Le4.norm (x := p4 .. - mk4 _)
    ⟨this 1 1 one_lt_two one_lt_two, this 1 0 one_lt_two two_pos, this 0 1 two_pos one_lt_two, this 0 0 two_pos two_pos⟩]
  --> ⊢ 4 * miss v w + ‖(mk4 fun x1 x2 => fm 1 x1 x2 v w) - 1‖ ≤ dev v w
  simp [norm4, dev]; /-> ⊢ 4 * miss v w + (|fm 1 1 1 v w - 1| + |fm 1 1 0 v w| + (|fm 1 0 1 v w| + |fm 1 0 0 v w|)) ≤ 4 * miss v w + |fm 1 1 1 v w - 1| + |fm 1 1 0 v w| + |fm 1 0 1 v w| + |fm 1 0 0 v w| -/ linarith

lemma top_eq (K : Mat N) : ‖hat P0 * K * hat P0‖ ^ 2 = ∑ i ∈ range 2, ∑ j ∈ range 2, (Eh ^ i * Za 1 * Eh ^ j * K).trace ^ 2 := by
  obtain ⟨k, rfl⟩ : ∃ k, hat (mt N N k) = K := (mt_surj (UU⁻¹ * K * UU)).imp fun k h => by simp [h, hat, mul_assoc]
  --> ⊢ ‖hat P0 * hat (mt N N k) * hat P0‖ ^ 2 = ∑ i ∈ range 2, ∑ j ∈ range 2, (Eh ^ i * Za 1 * Eh ^ j * hat (mt N N k)).trace ^ 2
  have n : 0 < N ∧ 2 * chi < N ∧ chi ≠ 0 := by have := fN.1; unfold N; /-> this : 0 < chi  ⊢ 0 < 3 * chi ∧ 2 * chi < 3 * chi ∧ chi ≠ 0 -/ omega
  have p := dd_pos n.1
  --> p : 1 ≤ dd 0
  have t (f : ℕ → ℝ) : ∑ i ∈ range N, top i * f i = f 0 + f (2 * chi) := by
    rw [sum_eq_add 0 (2 * chi)] <;> simp +contextual [top, n]
  have a (i a : _) (h : i < 2) (l : a < N) : PL i 0 a = (if a = 2 * chi * (1 - i) then 1 else 0) ∧ PR i 0 a = if a = 2 * chi * i then 1 else 0 := by
    have := fY.2.2
    --> this : (∀ i < N, en 2 4 0 i = ↑(if i = 2 * chi then 1 else 0) ∧ en 2 5 0 i = ↑(if i = 0 then 1 else 0)) ∧ vv 4 0 = 1
    push_cast at this
    --> this : (∀ i < N, (en 2 4 0 i = if i = 2 * chi then 1 else 0) ∧ en 2 5 0 i = if i = 0 then 1 else 0) ∧ vv 4 0 = 1
    interval_cases i <;> simp only [PL, PR] <;> grind
  have b : ∀ i ∈ range 2, ∀ j ∈ range 2, (EE en ^ i * ZZ en 1 * EE en ^ j * mt N N k).trace = k (2 * chi * j) (2 * chi * (1 - i)) := by
    simp only [mem_range]; intro i hi j hj
    --> i : ℕ;  hi : i < 2;  j : ℕ;  hj : j < 2
    rw [ZZ_eq hi hj, show mt NS NS (YS 1) = mt NS NS fun a b => if a = 0 ∧ b = 0 then 1 else 0 from Matrix.ext fun a b => by simpa [mt] using fY.2.1 a a.2 b b.2]
    --> ⊢ (((mt NS N (PL i))ᵀ * mt NS NS fun a b => if a = 0 ∧ b = 0 then 1 else 0) * mt NS N (PR j) * mt N N k).trace = k (2 * chi * j) (2 * chi * (1 - i))
    have h := fun i b h l => a i b h (mem_range.1 l)
    --> h : ∀ (i b : ℕ), i < 2 → b ∈ range N → (PL i 0 b = if b = 2 * chi * (1 - i) then 1 else 0) ∧ PR i 0 b = if b = 2 * chi * i then 1 else 0
    simp only [mt_tr, mt_mul, mt_trace, ite_and, mul_ite_zero, ite_zero_mul, sum_ite_eq', mem_range.2 fY.1, if_true]
    --> ⊢ ∑ i_1 ∈ range N, ∑ j_1 ∈ range N, PL i 0 i_1 * 1 * PR j 0 j_1 * k j_1 i_1 = k (2 * chi * j) (2 * chi * (1 - i))
    simp +contextual only [h, hi, hj]
    --> ⊢ ∑ x ∈ range N, ∑ x_1 ∈ range N, ((if x = 2 * chi * (1 - i) then 1 else 0) * 1 * if x_1 = 2 * chi * j then 1 else 0) * k x_1 x = k (2 * chi * j) (2 * chi * (1 - i))
    interval_cases i <;> interval_cases j <;> simp [n]
  simp +contextual only [Za, hat_pow, hat_mul, hat_trace, b]
  --> ⊢ ‖hat (P0 * mt N N k * P0)‖ ^ 2 = ∑ x ∈ range 2, ∑ x_1 ∈ range 2, k (2 * chi * x_1) (2 * chi * (1 - x)) ^ 2
  simp only [hat, mul_assoc, (P0_U _).2, (P0_U 0).1, Matrix.mul_smul, norm_smul, mul_pow]
  --> ⊢ ‖(dd 0)⁻¹‖ ^ 2 * (dd 0 * ‖P0 * (mt N N k * (UU * P0)ᵀ)‖ ^ 2) = ∑ x ∈ range 2, ∑ x_1 ∈ range 2, k (2 * (chi * x_1)) (2 * (chi * (1 - x))) ^ 2
  rw [← norm_tr]
  --> ⊢ ‖(dd 0)⁻¹‖ ^ 2 * (dd 0 * ‖(P0 * (mt N N k * (UU * P0)ᵀ))ᵀ‖ ^ 2) = …
  simp only [transpose_mul, transpose_transpose, mul_assoc, P0_U, P0_sq]
  --> ⊢ ‖(dd 0)⁻¹‖ ^ 2 * (dd 0 * (dd 0 * qd (fun x => ↑(top x)) ((mt N N k)ᵀ * P0ᵀ))) = …
  rw [← transpose_mul, P0, mt_dg, mt_tr, qd_mt]
  --> ⊢ ‖(dd 0)⁻¹‖ ^ 2 * (dd 0 * (dd 0 * ∑ i ∈ range N, ↑(top i) * ∑ j ∈ range N, (↑(top j) * k j i) ^ 2)) = …
  simp [t, mul_pow, show ∀ i, (top i : ℝ) ^ 2 = top i by simp [top], sum_range_succ]; /-> ⊢ (dd 0 ^ 2)⁻¹ * (dd 0 * (dd 0 * (k 0 0 ^ 2 + k (2 * chi) 0 ^ 2 + (k 0 (2 * chi) ^ 2 + k (2 * chi) (2 * chi) ^ 2)))) = k 0 (2 * chi) ^ 2 + k (2 * chi) (2 * chi) ^ 2 + (k 0 0 ^ 2 + k (2 * chi) 0 ^ 2) -/ field

end W
end
end

section -- W.Main

/-! The residual of the approximate eigenvector, and the bounds. -/
open Finset Numerics Real MeasureTheory Matrix
open scoped RealInnerProductSpace
noncomputable section
namespace W
attribute [local irreducible] co depth word cnt off
variable [Fact Facts]

def grid : Grid := ⟨hh, YY, par 11, kap + 1 / 2, par 12, NL, fG⟩
def lam : R4 := ⟨vv 6 0, vv 6 1, vv 6 1, vv 6 2⟩
def LA (Z : Mat N) : Mat N := lam.a • Z + lam.b • (Z * Eh) + lam.c • (Eh * Z) + lam.d • (Eh * Z * Eh)
def RS : Fn N →ₗ[ℝ] Fn N := Tr AA - (lam.a • .id + lam.b • lm 1 Eh + lam.c • lm Eh 1 + lam.d • lm Eh Eh)
def zv : Fn N := ∑ k ∈ range NK, ∑ r ∈ range NR, ec (k + 2) (r + 2) • (atom (r + 2)).t (Zt (k + 2))
def mass (r : ℕ) : ℝ := exp (par 13 * zz r ^ 2 + par 14 * zz r + par 15)

lemma fam_eq : fam 0 Zt = zv ∧ fam 1 Zt = ga.t (Zt 0) ∧ fam 2 Zt = ga.t (Zt 0) - zv ∧ fam 3 Zt = (atom 1).t (Zt 1) - zv := by
  simp [fam, zv, sum_range_succ' _ (_ + 1), sum_range_succ' _ NK, sum_range_succ' _ NR, cv, ec, show atom 0 = ga from rfl, neg_add_eq_sub]
lemma lam_le : ‖lam - 1‖ ≤ 1e-8 := by simpa [norm4, lam] using fl
lemma LA_le (Z) : ‖LA Z‖ ≤ 2 * ‖Z‖ := by
  have (i j : ℕ) (c : ℝ) := (norm_smul c _).trans_le (mul_le_mul_of_nonneg_left (EE_op.two hat_EE i j Z) (abs_nonneg c))
  --> this : ∀ (i j : ℕ) (c : ℝ), ‖c • (hat (EE en) ^ i * Z * hat (EE en) ^ j)‖ ≤ ‖c‖ * (1.03 * ‖Z‖)
  have : ‖LA Z‖ ≤ ‖lam‖ * (1.03 * ‖Z‖) := by
    simpa [LA, norm4, add_mul, add_assoc] using norm_add_le_of_le (norm_add_le_of_le (this 0 0 lam.a) (this 0 1 lam.b))
      (norm_add_le_of_le (this 1 0 lam.c) (this 1 1 lam.d))
  grw [this, norm_le_norm_sub_add lam 1, lam_le, norm_one]; /-> ⊢ (1e-8 + 1) * (1.03 * ‖Z‖) ≤ 2 * ‖Z‖ -/ linarith [norm_nonneg Z]
lemma RS_t (g : Ga) (Z) : RS (g.t Z) = Tr AA (g.t Z) - g.t (LA Z) := by simp [RS, LA]

lemma atom_ok (r) : grid.Atom (mass r) (atom (r + 2)) ∧
    ∀ u, grid.Atom (mass r * exp (par 5) * (wj (NJ + 1)).f u) (ga * (ga.rf * atom (r + 2)).sh (u - 9 / 5)) := by
  refine ⟨⟨?_, fun y => ?_⟩, fun u => ⟨?_, fun y => ?_⟩⟩
  --> ⊢ (atom (r + 2)).c ≤ grid.κ
  all_goals simp [grid, mass, atom, ac, ab, ad, Ga.f, ← exp_add, wj, wo, wd, tt, add_assoc NJ]
  --> ⊢ kap ≤ kap + 2⁻¹ + 2⁻¹
  any_goals linarith
  --> y : ℝ
  --> ⊢ (2⁻¹ - kap) * y ^ 2 + (193 / 320 + 2 * kap * zz r) * y + -(kap * zz r ^ 2) + par 11 * y ^ 2 ≤ par 13 * zz r ^ 2 + par 14 * zz r + par 15
  on_goal 1 => have := fV.1 (vec4 y 0 (zz r) 1)
  on_goal 2 => have := fV.2 (vec4 y u (zz r) 1)
  all_goals simp [sum_range_succ, env, vec4] at this; linarith

lemma mix_zv (T : Fn N →ₗ[ℝ] Fn N) {c} (c0 : 0 ≤ c) (h : ∀ r Z, grid.Mix (c * (mass r * ‖Z‖)) (T ((atom (r + 2)).t Z))) : grid.Mix (c * ms) (T zv) := by
  simp only [zv, ms, map_sum, map_smul, sum_range, ← Fintype.sum_prod_type', Finset.mul_sum, mul_left_comm c]
  --> ⊢ grid.Mix (∑ x, |ec (↑x.1 + 2) (↑x.2 + 2)| * (rexp (par 13 * zz ↑x.2 ^ 2 + par 14 * zz ↑x.2 + par 15) * (c * ze ↑x.1))) (∑ x, ec (↑x.1 + 2) (↑x.2 + 2) • T ((atom (↑x.2 + 2)).t (Zt (↑x.1 + 2))))
  exact .sum _ _ fun p => (h _ _).mono (by grw [mass, Zt_le _ p.1.2, mul_left_comm])
lemma res_mix {L K : Mat N} (o : ∀ M, ‖L * M * K‖ ≤ 1.03 * ‖M‖) : grid.Mix (1.03 * ((12000 * exp (par 5) + 2) * ms)) (lm L K (RS zv)) := by
  refine .lm (mix_zv _ (by positivity) fun r Z => ?_) (by norm_num) o
  --> r : ℕ;  Z : Mat N  ⊢ grid.Mix ((12000 * rexp (par 5) + 2) * (mass r * ‖Z‖)) (RS ((atom (r + 2)).t Z))
  obtain ⟨v, h, k⟩ := AA_mass
  --> v : ℝ;  h : Int volume (fun g => (wj (NJ + 1)).f g * ‖AA g‖ ^ 2) v;  k : v ≤ 12000
  rw [RS_t, ← neg_add_eq_sub, ← neg_one_smul ℝ]
  --> ⊢ grid.Mix … (-1 • (atom (r + 2)).t (LA Z) + (Tr AA) ((atom (r + 2)).t Z))
  exact (((atom_ok r).1.mix _).add (Grid.mix_Tr _ _ h (atom_ok r).2) _).mono (by grw [mass, k, LA_le]; simp; /-> ⊢ rexp (par 13 * zz r ^ 2 + par 14 * zz r + par 15) * (2 * ‖Z‖) + rexp (par 13 * zz r ^ 2 + par 14 * zz r + par 15) * rexp (par 5) * ‖Z‖ * 12000 ≤ (12000 * rexp (par 5) + 2) * (rexp (par 13 * zz r ^ 2 + par 14 * zz r + par 15) * ‖Z‖) -/ linarith)
lemma res_quad {X} {L K : Mat N} (o : ∀ M, ‖L * M * K‖ ≤ 1.03 * ‖M‖) (h : grid.Mix (1.03 * ((12000 * exp (par 5) + 2) * ms)) X) : |grid.err X (lm L K (RS zv))| ≤ Numerics.eq := by
  grw [h.quad (res_mix o), Numerics.eq, ← show (16 * 1.03 ^ 2 : ℝ) ≤ 17 by norm_num]; simp only [grid]; /-> ⊢ 16 * rexp (-par 12) * (1.03 * ((12000 * rexp (par 5) + 2) * ms)) * (1.03 * ((12000 * rexp (par 5) + 2) * ms)) ≤ 16 * 1.03 ^ 2 * rexp (-par 12) * ((12000 * rexp (par 5) + 2) * ms) ^ 2 -/ linarith

lemma Tr_sample {l r} (hl : l < NL) (hr : r < NR) (Z) : ‖(Tr AA ((atom (r + 2)).t Z)).f (yy l) -
    ga.f (yy l) • ∑ g ∈ range F, ∑ f ∈ range F, en 4 (l + r) g f • (ht (BB en g) * (Z * ht (BB en f)))‖ ≤ ga.f (yy l) * (bs ^ 2 * (eI * ‖Z‖)) := by
  have j : l + r < NJ := add_lt_add hl hr
  have p := ga.pos (yy l)
  --> p : 0 < ga.f (yy l)
  have := fD.2.2.1
  --> this : 0 ≤ eI
  have A {K : Mat N} {c} (c0 : 0 ≤ c) (h : ∀ M, ⟪M, K⟫ ≤ c * ‖M‖) : ‖K‖ ≤ c := by
    nlinarith [real_inner_self_eq_norm_sq K ▸ h K]
  refine A (by positivity) fun M => ?_
  --> M : Mat N  ⊢ ⟪M, …⟫ ≤ ga.f (yy l) * (bs ^ 2 * (eI * ‖Z‖)) * ‖M‖
  obtain ⟨a, h, k⟩ := gram_sum (j.trans_le le_self_add) F.le_succ (fun g f => ⟪M, ht (BB en g) * (Z * ht (BB en f))⟫) (c := ‖M‖ * ‖Z‖) (by positivity) fun g hg f hf => by
    --> g : ℕ;  hg : g < F;  f : ℕ;  hf : f < F
    --> ⊢ |⟪M, ht (BB en g) * (Z * ht (BB en f))⟫| ≤ 1.005 * cb 4 g * (‖M‖ * ‖Z‖) * (1.005 * cb 4 f)
    have (f : _) (h : f < F) : ‖ht (BB en f)‖ ≤ 1.005 * cb 4 f := by grw [ht, VV_op.r, ← ch_le 4 f (Nat.lt_succ_of_lt h), ← BM_eq (mem_range.2 h)]; /-> ⊢ 1.005 * ‖UU * BM en f‖ ≤ 1.005 * ‖UU * ch f 4‖ -/ rfl
    have p : 0 ≤ cb 4 g := sqrt_nonneg _
    grw [abs_real_inner_le_norm, ← mul_assoc, norm_mul₃_le, this g hg, this f hf]; /-> ⊢ ‖M‖ * (1.005 * cb 4 g * ‖Z‖ * (1.005 * cb 4 f)) ≤ 1.005 * cb 4 g * (‖M‖ * ‖Z‖) * (1.005 * cb 4 f) -/ linarith
  --> a : ℝ
  --> h : Int volume (fun u => (wj (l + r)).f u * ∑ f ∈ range F, cut (phi f) u * ∑ g ∈ range F, cut (phi g) u * ⟪M, ht (BB en f) * (Z * ht (BB en g))⟫) a
  --> k : |a - ∑ f ∈ range F, ∑ g ∈ range F, en 4 (l + r) f g * ⟪M, ht (BB en f) * (Z * ht (BB en g))⟫| ≤ eI * bs ^ 2 * (‖M‖ * ‖Z‖)
  have := ((Tr_at ((atom (r + 2)).t Z) (yy l) M AA).shift (yy l - 9 / 5)).le (h.mul (ga.f (yy l))) fun u => by
    --> u : ℝ
    --> ⊢ ga.f (yy l) * ga.rf.f (u + (yy l - 9 / 5)) * ⟪M, AA (u + (yy l - 9 / 5) - yy l + 9 / 5) * ((atom (r + 2)).t Z).f (u + (yy l - 9 / 5)) * AA (u + (yy l - 9 / 5) - yy l + 9 / 5)⟫ ≤ ga.f (yy l) * ((wj (l + r)).f u * ∑ f ∈ range F, cut (phi f) u * ∑ g ∈ range F, cut (phi g) u * ⟪M, ht (BB en f) * (Z * ht (BB en g))⟫)
    have e : (wj (l + r)).f u = ga.rf.f (u + (yy l - 9 / 5)) * (atom (r + 2)).f (u + (yy l - 9 / 5)) := by
      have := kap_pos
      --> this : 1 ≤ kap
      simp [Ga.f, ← exp_add, wj, wo, wd, j, Nat.sub_eq_zero_of_le j, cc, atom, ac, ab, ad, zz, tt, yy, hh]; field
    rw [e, show u + (yy l - 9 / 5) - yy l + 9 / 5 = u by ring, show AA u = ∑ f ∈ range F, cut (phi f) u • ht (BB en f) by
      simp [AA, ht, Matrix.mul_sum, Matrix.sum_mul], mul_assoc (∑ f ∈ _, _)]
    --> ⊢ … * ⟪M, (∑ f ∈ range F, cut (phi f) u • ht (BB en f)) * (… * ∑ f ∈ range F, cut (phi f) u • ht (BB en f))⟫ ≤ ga.f (yy l) * (ga.rf.f (u + (yy l - 9 / 5)) * (atom (r + 2)).f (u + (yy l - 9 / 5)) * …)
    simp only [Matrix.sum_mul, Matrix.smul_mul, Ga.t_f, Matrix.mul_smul, inner_smul_right, inner_sum]
    --> ⊢ … * (… * ∑ x ∈ range F, cut (phi x) u * ⟪M, ht (BB en x) * (Z * ∑ f ∈ range F, cut (phi f) u • ht (BB en f))⟫) ≤ ga.f (yy l) * (ga.rf.f (u + (yy l - 9 / 5)) * (atom (r + 2)).f (u + (yy l - 9 / 5)) * …)
    simp only [Matrix.mul_sum, Matrix.mul_smul, inner_smul_right, inner_sum]; /-> ⊢ … * (… * ∑ x ∈ range F, cut (phi x) u * ∑ x_1 ∈ range F, cut (phi x_1) u * ⟪M, ht (BB en x) * (Z * ht (BB en x_1))⟫) ≤ … -/ linarith
  --> this : ⟪M, ((Tr AA) ((atom (r + 2)).t Z)).f (yy l)⟫ ≤ ga.f (yy l) * a
  simp only [inner_sub_right, inner_smul_right, inner_sum]
  --> ⊢ ⟪M, …⟫ - ga.f (yy l) * ∑ x ∈ range F, ∑ x_1 ∈ range F, en 4 (l + r) x x_1 * ⟪M, ht (BB en x) * (Z * ht (BB en x_1))⟫ ≤ …
  linear_combination this + ga.f (yy l) * (abs_le.1 k).2

lemma pv_eq (p l k) : ∑ r ∈ range NR, ec (k + 2) (r + 2) * (atom (r + 2)).f ((-1) ^ p * yy l) = pv p l k := by
  simp [pv, av, Ga.f, atom, mul_pow, pow_right_comm _ p]
lemma av_eq (l) : av 0 l 0 = ga.f (yy l) := by simp [av, Ga.f, ac, ab, ad]

lemma res_sample {l} (h : l < NL) : ‖(RS zv).f (yy l) - av 0 l 0 • ht (ch l 0)‖ ≤ av 0 l 0 * es := by
  have p := av_eq l ▸ ga.pos (yy l)
  --> p : 0 < av 0 l 0
  have := fD.2.2.1
  --> this : 0 ≤ eI
  have e : (RS zv).f (yy l) - av 0 l 0 • ht (ch l 0) = ∑ k ∈ range NK, (∑ r ∈ range NR, ec (k + 2) (r + 2) • ((Tr AA ((atom (r + 2)).t (Zt (k + 2)))).f (yy l) -
      ga.f (yy l) • ∑ g ∈ range F, ∑ f ∈ range F, en 4 (l + r) g f • (ht (BB en g) * (Zt (k + 2) * ht (BB en f)))) - (pv 0 l k - av 0 l 0 * en 2 7 l k) • LA (Zt (k + 2))) := by
    have a (k : _) : LA (Zt (k + 2)) = ht (LX en k) := by
      have (M : Mat N) : EE en * (CC * M) = CC * ((EE en)ᵀ * M) := by rw [← mul_assoc, AA_mps.1, mul_assoc]
      simp [LA, Zt, ht, hat, LX, lam, vv, mul_assoc, mul_add, add_mul, this, add_assoc]
    simp only [zv, map_sum, map_smul, RS_t, a]
    simp [← pv_eq, av_eq, ch, chn, TT, ht, Zt, hat, ec, mul_sub, sub_mul, smul_sub, sub_smul, Matrix.mul_sum, Matrix.sum_mul, smul_sum, sum_smul, mul_smul,
      mul_assoc, smul_comm _ (ga.f _)]
    abel
  rw [e, es, Finset.mul_sum]
  --> ⊢ ‖∑ k ∈ range NK, (∑ r ∈ range NR, ec (k + 2) (r + 2) • (((Tr AA) ((atom (r + 2)).t (Zt (k + 2)))).f (yy l) - ga.f (yy l) • ∑ g ∈ range F, ∑ f ∈ range F, en 4 (l + r) g f • (ht (BB en g) * (Zt (k + 2) * ht (BB en f)))) - (pv 0 l k - av 0 l 0 * en 2 7 l k) • LA (Zt (k + 2)))‖ ≤ ∑ i ∈ range NK, av 0 l 0 * (((∑ r ∈ range NR, |ec (i + 2) (r + 2)|) * bs ^ 2 + 2) * (eI * ze i))
  refine norm_sum_le_of_le _ fun k hk => (norm_sub_le_of_le (norm_sum_le_of_le _ fun r hr => (norm_smul _ _).trans_le
    (mul_le_mul_of_nonneg_left (Tr_sample h (mem_range.1 hr) _) (abs_nonneg _))) le_rfl).trans ?_
  --> k : ℕ;  hk : k ∈ range NK
  --> ⊢ ∑ b ∈ range NR, ‖ec (k + 2) (b + 2)‖ * (ga.f (yy l) * (bs ^ 2 * (eI * ‖Zt (k + 2)‖))) + ‖…‖ ≤ av 0 l 0 * (((∑ r ∈ range NR, |ec (k + 2) (r + 2)|) * bs ^ 2 + 2) * (eI * ze k))
  have b := (fL l h).2 k (mem_range.1 hk)
  --> b : |pv 0 l k / av 0 l 0 - en 2 7 l k| ≤ eI
  rw [div_sub' p.ne', abs_div, abs_of_pos p, div_le_iff₀ p] at b
  --> b : |pv 0 l k - av 0 l 0 * en 2 7 l k| ≤ eI * av 0 l 0
  grw [norm_smul, LA_le, norm_eq_abs (_ - _), b, ← Zt_le k (mem_range.1 hk), ← Finset.sum_mul, av_eq]; simp only [norm_eq_abs]; /-> ⊢ (∑ x ∈ range NR, |ec (k + 2) (x + 2)|) * … + eI * ga.f (yy l) * (2 * ‖Zt (k + 2)‖) ≤ ga.f (yy l) * (((∑ x ∈ range NR, |ec (k + 2) (x + 2)|) * bs ^ 2 + 2) * (eI * ‖Zt (k + 2)‖)) -/ linarith

lemma Op.up {K : Mat N} (h : Op K 1) : Op K 1.01 := ⟨by norm_num, fun M => by linarith [h.l M, norm_nonneg M]⟩
lemma bl_op {a b c : ℝ} (c0 : 0 ≤ c) (h : a ^ 2 ≤ c ^ 2) (k : b ^ 2 ≤ c ^ 2) : Op (bl (hat P0) a b) c :=
  ⟨c0, fun M => le_of_sq_le_sq (by
    --> ⊢ ‖bl (hat P0) a b * M‖ ^ 2 ≤ (c * ‖M‖) ^ 2
    have := mul_le_mul_of_nonneg_right k (sq_nonneg ‖bl (hat P0) 0 1 * M‖)
    --> this : b ^ 2 * ‖bl (hat P0) 0 1 * M‖ ^ 2 ≤ c ^ 2 * ‖bl (hat P0) 0 1 * M‖ ^ 2
    rw [PP_proj.left] at this ⊢; grw [h]; linarith) (by positivity)⟩
lemma PU_op : Op (UU⁻¹ * hat P0) qq := ⟨fq.1, fun M => le_of_sq_le_sq (by
  --> ⊢ ‖UU⁻¹ * hat P0 * M‖ ^ 2 ≤ (qq * ‖M‖) ^ 2
  obtain ⟨k, rfl⟩ : ∃ k, UU * mt N N k = M := (mt_surj (UU⁻¹ * M)).imp fun k h => by simp [h]
  --> ⊢ ‖UU⁻¹ * hat P0 * (UU * mt N N k)‖ ^ 2 ≤ (qq * ‖UU * mt N N k‖) ^ 2
  grw [mul_pow, ← UU_ge, qd_mt, show UU⁻¹ * hat P0 * (UU * mt N N k) = P0 * mt N N k by simp [hat, mul_assoc], ← norm_tr, mat_norm]
  --> ⊢ ((P0 * mt N N k)ᵀᵀ * (P0 * mt N N k)ᵀ).trace ≤ qq ^ 2 * ∑ i ∈ range N, dd i * ∑ j ∈ range N, k i j ^ 2
  simp only [P0, mt_dg, mt_tr, mt_mul, mt_trace, Finset.mul_sum]
  --> ⊢ ∑ i ∈ range N, ∑ j ∈ range N, ↑(top i) * k i j * (↑(top i) * k i j) ≤ ∑ x ∈ range N, ∑ i ∈ range N, qq ^ 2 * (dd x * k x i ^ 2)
  refine sum_le_sum fun i h => sum_le_sum fun j _ => ?_
  --> i : ℕ;  h : i ∈ range N;  j : ℕ;  x✝ : j ∈ range N
  --> ⊢ ↑(top i) * k i j * (↑(top i) * k i j) ≤ qq ^ 2 * (dd i * k i j ^ 2)
  linear_combination k i j ^ 2 * (fq.2.2.2 i (mem_range.1 h) + (by simp [top] : (top i : ℝ) ^ 2 = top i))) (mul_nonneg fq.1 (norm_nonneg _))⟩

lemma res_le {K q} (hK : Op K 1.01) (h : Op (CC⁻¹ * UU⁻¹ * K) (1.005 * q)) (q1 : qq ≤ q) : ‖lm RR K (RS zv)‖ ≤ q * rho := by
  have o (M) : ‖(2⁻¹ : ℝ) • RR * M * K‖ ≤ 1.03 * ‖M‖ := by
    have := fD.1
    --> this : 1 ≤ rr
    grw [hK.r, Matrix.smul_mul, norm_smul, RR, (bl_op two_pos.le (by grw [fO.2.2.2.2.1]) (by norm_num)).l]
    --> ⊢ 1.01 * (‖2⁻¹‖ * (2 * ‖M‖)) ≤ 1.03 * ‖M‖
    norm_num; /-> ⊢ 101 / 100 * (1 / 2 * (2 * ‖M‖)) ≤ 103 / 100 * ‖M‖ -/ linarith [norm_nonneg M]
  have q0 := fq.1
  --> q0 : 0 ≤ qq
  have := q0.trans q1
  --> this : 0 ≤ q
  have a := (abs_le.1 (res_quad o (res_mix o))).1
  --> a : -eq ≤ grid.err ((lm (2⁻¹ • RR) K) (RS zv)) ((lm (2⁻¹ • RR) K) (RS zv))
  have b := ch_sum 0 (by simp)
  --> b : ∑ a ∈ range (nch 0), vv (0 + 8) a * ‖RR * (UU * ch a 0)‖ ^ 2 ≤ coef 0
  have c := fR.2.2
  --> c : 4 * eq + 4400 * es ^ 2 * ∑ l ∈ range NL, vv 8 l ≤ 1e-3 * qq ^ 2 * coef 0
  have c0 := b.trans' (sum_nonneg fun a k => mul_nonneg (fW.1 0 (by simp) a (mem_range.1 k)).le (sq_nonneg _))
  --> c0 : 0 ≤ coef 0
  have d : ∑ l ∈ range NL, hh * ‖RR * (RS zv).f (yy l) * K‖ ^ 2 ≤ ∑ l ∈ range NL, (1.012 * q ^ 2 * (vv 8 l * ‖RR * (UU * ch l 0)‖ ^ 2) + 4400 * es ^ 2 * vv 8 l) := by
    gcongr with l k
    --> l : ℕ;  k : l ∈ range NL  ⊢ … ≤ … + 4400 * es ^ 2 * vv 8 l
    rw [mem_range] at k
    --> k : l < NL
    have h0 := fG.1
    --> h0 : 0 < hh
    have := (norm_nonneg _).trans (res_sample k)
    --> this : 0 ≤ av 0 l 0 * es
    have _ : 0 ≤ 1.03 * (av 0 l 0 * es) := by positivity
    have := (o _).trans (mul_le_mul_of_nonneg_left (res_sample k) (by norm_num))
    --> this : ‖2⁻¹ • RR * ((RS zv).f (yy l) - av 0 l 0 • ht (ch l 0)) * K‖ ≤ 1.03 * (av 0 l 0 * es)
    rw [Matrix.smul_mul, Matrix.smul_mul, norm_smul_of_nonneg (by simp), inv_mul_le_iff₀ two_pos] at this
    --> this : ‖RR * ((RS zv).f (yy l) - av 0 l 0 • ht (ch l 0)) * K‖ ≤ 2 * (1.03 * (av 0 l 0 * es))
    simp only [mul_sub, sub_mul, Matrix.mul_smul, Matrix.smul_mul, ht, ← mul_assoc RR (UU * _), mul_assoc (RR * (UU * _))] at this
    --> this : ‖RR * (RS zv).f (yy l) * K - av 0 l 0 • (RR * (UU * ch l 0) * (CC⁻¹ * UU⁻¹ * K))‖ ≤ 2 * (1.03 * (av 0 l 0 * es))
    grw [norm_le_norm_add_const_of_dist_le ((dist_eq_norm _ _).trans_le this), norm_smul, h.r, ← (fL l k).1, norm_of_nonneg (av_eq l ▸ ga.pos _).le]
    --> ⊢ hh * (av 0 l 0 * (1.005 * q * ‖RR * (UU * ch l 0)‖) + 2 * (1.03 * (av 0 l 0 * es))) ^ 2 ≤ 1.012 * q ^ 2 * (hh * av 0 l 0 ^ 2 * ‖RR * (UU * ch l 0)‖ ^ 2) + 4400 * es ^ 2 * (hh * av 0 l 0 ^ 2)
    generalize ‖RR * _‖ = x
    --> x : ℝ
    --> ⊢ hh * (av 0 l 0 * (1.005 * q * x) + 2 * (1.03 * (av 0 l 0 * es))) ^ 2 ≤ 1.012 * q ^ 2 * (hh * av 0 l 0 ^ 2 * x ^ 2) + 4400 * es ^ 2 * (hh * av 0 l 0 ^ 2)
    linear_combination hh * av 0 l 0 ^ 2 * (0.001 * sq_nonneg (1.005 * q * x - 2000 * (1.03 * es)) + (1.012 - 1.001 * 1.005 ^ 2) * sq_nonneg (q * x) + (4400 - 4004 * 1.03 ^ 2) * sq_nonneg es)
  refine le_of_sq_le_sq ?_ (by unfold rho; /-> ⊢ 0 ≤ q * (1.007 * √(coef 0)) -/ positivity)
  --> ⊢ ‖(lm RR K) (RS zv)‖ ^ 2 ≤ (q * rho) ^ 2
  simp only [sum_add_distrib, ← Finset.mul_sum] at d
  --> d : hh * ∑ i ∈ range NL, ‖RR * (RS zv).f (yy i) * K‖ ^ 2 ≤ 1.012 * q ^ 2 * ∑ i ∈ range NL, vv 8 i * ‖RR * (UU * ch i 0)‖ ^ 2 + 4400 * es ^ 2 * ∑ i ∈ range NL, vv 8 i
  simp only [nch, if_true, zero_add] at b
  --> b : ∑ x ∈ range NL, vv 8 x * ‖RR * (UU * ch x 0)‖ ^ 2 ≤ coef 0
  grw [b, sum_range] at d
  --> d : hh * ∑ i, ‖RR * (RS zv).f (yy ↑i) * K‖ ^ 2 ≤ 1.012 * q ^ 2 * coef 0 + 4400 * es ^ 2 * ∑ i ∈ range NL, vv 8 i
  grw [q1] at c
  --> c : 4 * eq + 4400 * es ^ 2 * ∑ l ∈ range NL, vv 8 l ≤ 1e-3 * q ^ 2 * coef 0
  simp only [Grid.err, real_inner_self_eq_norm_sq, show lm ((2⁻¹ : ℝ) • RR) K (RS zv) = (2⁻¹ : ℝ) • lm RR K (RS zv) by ext1; /-> ⊢ ((lm (2⁻¹ • RR) K) (RS zv)).f y✝ = (2⁻¹ • (lm RR K) (RS zv)).f y✝ -/ simp,
    show ∀ (c : ℝ) (X : Fn N) y, (c • X).f y = c • X.f y by simp, norm_smul, norm_inv, Real.norm_two, lm_f, rho, mul_pow, sq_sqrt c0] at a ⊢
  --> a : -eq ≤ grid.h * ∑ x, 2⁻¹ ^ 2 * ‖RR * (RS zv).f (grid.y ↑x) * K‖ ^ 2 - 2⁻¹ ^ 2 * ‖(lm RR K) (RS zv)‖ ^ 2
  --> ⊢ ‖(lm RR K) (RS zv)‖ ^ 2 ≤ q ^ 2 * (1.007 ^ 2 * coef 0)
  erw [← Finset.mul_sum] at a
  --> a : -eq ≤ grid.h * (2⁻¹ ^ 2 * ∑ i, ‖RR * (RS zv).f (grid.y ↑i) * K‖ ^ 2) - 2⁻¹ ^ 2 * ‖(lm RR K) (RS zv)‖ ^ 2
  change -_ ≤ hh * (_ * ∑ l : Fin NL, ‖RR * (RS zv).f (yy l) * K‖ ^ 2) - _ at a
  --> a : -eq ≤ hh * (2⁻¹ ^ 2 * ∑ l, ‖RR * (RS zv).f (yy ↑l) * K‖ ^ 2) - 2⁻¹ ^ 2 * ‖(lm RR K) (RS zv)‖ ^ 2
  linarith [ mul_nonneg (sq_nonneg q) c0]

lemma coef_le {i j} (hi : i < 2) (hj : j < 2) : |∑ k ∈ range NK, ∑ l ∈ range NL, en 2 8 k l * (Zt (k + 2) * (Eh ^ i * ht (ch l 0) * Eh ^ j)).trace| ≤
    max |coef 1| (max |coef 2| |coef 3|) := by
  have a (k : _) (M : Mat N) : (Zt (k + 2) * (Eh ^ i * ht M * Eh ^ j)).trace = ((EE en)ᵀ ^ j * (XX en k * (EE en ^ i * M))).trace := by
    rw [hat_pow, hat_pow, trace_mul_comm (_ ^ j)]
    --> ⊢ (Zt (k + 2) * (hat (EE en ^ i) * ht M * hat (EE en ^ j))).trace = (XX en k * (EE en ^ i * M) * (EE en)ᵀ ^ j).trace
    simp [Zt, hat, ht, mul_assoc, trace_mul_comm UU, trace_mul_comm CC, ← (SemiconjBy.pow_right AA_mps.1.symm j).eq]
  have x (k : _) (h : k ∈ range NK) : (XX en k)ᵀ = XX en k := Matrix.ext fun i j => sym_eq
  have b (f : _) (h : f ≤ F) : (BB en f)ᵀ = BB en f := ext_symm (B_symm _ (by grind [F]))
  have c (l : _) (h : l ∈ range NL) : (ch l 0)ᵀ = ch l 0 := by
    simp +contextual only [ch, chn, TT, LX, transpose_sub, transpose_sum, transpose_smul, transpose_mul, transpose_add, x, b F le_rfl, fun f h => b f (mem_range.1 h).le]
    refine congrArg₂ _ (sum_congr rfl fun k _ => sum_congr rfl fun r _ => congrArg _ (sum_comm.trans (sum_congr rfl fun f hf => sum_congr rfl fun g hg => ?_))) ?_
    --> k : ℕ;  x✝¹ : k ∈ range NK;  r : ℕ;  x✝ : r ∈ range NR;  f : ℕ;  hf : f ∈ range F;  g : ℕ
    --> hg : g ∈ range F
    --> ⊢ en 4 (l + r) g f • (BB en f * XX en k * BB en g) = en 4 (l + r) f g • (BB en f * (XX en k * BB en g))
    · rw [mul_assoc, sym_eq]
    --> ⊢ ∑ x ∈ range NK, en 2 7 l x • (BB en F * ((en 2 9 6 0 • XX en x + en 2 9 6 1 • ((EE en)ᵀ * XX en x) + (en 2 9 6 1 • XX en x + en 2 9 6 2 • ((EE en)ᵀ * XX en x)) * (EE en)ᵀᵀ) * BB en F)) = ∑ k ∈ range NK, en 2 7 l k • (BB en F * (en 2 9 6 0 • XX en k + en 2 9 6 1 • (XX en k * EE en) + (EE en)ᵀ * (en 2 9 6 1 • XX en k + en 2 9 6 2 • (XX en k * EE en))) * BB en F)
    · simp [mul_add, add_mul, mul_assoc, add_add_add_comm]
  have d : ∀ k ∈ range NK, ∀ l ∈ range NL, (XX en k * (EE en * ch l 0)).trace = ((EE en)ᵀ * (XX en k * ch l 0)).trace := fun k h l m => by
    --> k : ℕ;  h : k ∈ range NK;  l : ℕ;  m : l ∈ range NL
    --> ⊢ (XX en k * (EE en * ch l 0)).trace = ((EE en)ᵀ * (XX en k * ch l 0)).trace
    rw [← trace_transpose]; /-> ⊢ (XX en k * (EE en * ch l 0))ᵀ.trace = ((EE en)ᵀ * (XX en k * ch l 0)).trace -/ simp [x k h, c l m, mul_assoc, trace_mul_comm (ch l 0)]
  simp only [a, ← traces, Nat.reduceLT, tot]
  interval_cases i <;> interval_cases j <;> simp +contextual only [pow_zero, pow_one, one_mul, d] <;> simp [Matrix.mul_sum, mul_assoc, ch]

lemma res_pair {i j} (hi : i < 2) (hj : j < 2) : |⟪rf zv, lm (Eh ^ i) (Eh ^ j) (RS zv)⟫| ≤ aa := by
  have m := mix_zv rf one_pos.le fun r Z => by
    --> r : ℕ;  Z : Mat N  ⊢ grid.Mix (1 * (mass r * ‖Z‖)) (rf ((atom (r + 2)).t Z))
    simpa using Grid.Atom.mix (g := (atom (r + 2)).rf) (m := mass r) Zᵀ ⟨(atom_ok r).1.1, fun y => by simpa using (atom_ok r).1.2 (-y)⟩
  --> m : grid.Mix (1 * ms) (rf zv)
  have a := res_quad (EE_op.two hat_EE i j) (m.mono (by nlinarith [m.1, exp_pos (par 5)]))
  --> a : |grid.err (rf zv) ((lm (hat (EE en) ^ i) (hat (EE en) ^ j)) (RS zv))| ≤ eq
  have A {x y z a b c : ℝ} (h : |y - x| ≤ b) (k : |z| ≤ a) (l : ‖y - z‖ ≤ c) : |x| ≤ a + b + c := by rw [norm_eq_abs] at l; clear * - h k l; /-> l : |y - z| ≤ c -/ grind
  refine A a (coef_le hi hj) ?_
  --> ⊢ ‖grid.h * ∑ l, ⟪(rf zv).f (grid.y ↑l), ((lm (hat (EE en) ^ i) (hat (EE en) ^ j)) (RS zv)).f (grid.y ↑l)⟫ - ∑ k ∈ range NK, ∑ l ∈ range NL, en 2 8 k l * trace (Zt (k + 2) * (Eh ^ i * ht (ch l 0) * Eh ^ j))‖ ≤ ∑ k ∈ range NK, ∑ l ∈ range NL, 1.03 * ze k * (|hh * pv 1 l k * av 0 l 0| * es + |hh * pv 1 l k * av 0 l 0 - en 2 8 k l| * (1.005 * cb 0 l))
  have e (l : _) (M : Mat N) : ⟪(rf zv).f (yy l), M⟫ = ∑ k ∈ range NK, pv 1 l k * (Zt (k + 2) * M).trace := by
    simp only [rf_f, mat_inner, transpose_transpose]; /-> ⊢ (zv.f (-yy l) * M).trace = ∑ k ∈ range NK, pv 1 l k * (Zt (k + 2) * M).trace -/ simp [zv, ← pv_eq, Finset.sum_mul, mul_assoc]
  erw [← sum_range (n := NL) fun l => ⟪(rf zv).f (yy l), Eh ^ i * (RS zv).f (yy l) * Eh ^ j⟫]
  --> ⊢ ‖grid.h * ∑ i_1 ∈ range NL, ⟪(rf zv).f (yy i_1), Eh ^ i * (RS zv).f (yy i_1) * Eh ^ j⟫ - …‖ ≤ …
  simp only [e, Finset.mul_sum, sum_left (range NK), ← sum_sub_distrib]
  --> ⊢ ‖∑ x ∈ range NK, ∑ x_1 ∈ range NL, (grid.h * (pv 1 x_1 x * (Zt (x + 2) * (Eh ^ i * (RS zv).f (yy x_1) * Eh ^ j)).trace) - en 2 8 x x_1 * trace (Zt (x + 2) * (Eh ^ i * ht (ch x_1 0) * Eh ^ j)))‖ ≤ …
  refine norm_sum_le_of_le _ fun k hk => norm_sum_le_of_le _ fun l hl => ?_
  --> k : ℕ;  hk : k ∈ range NK;  l : ℕ;  hl : l ∈ range NL
  --> ⊢ ‖grid.h * (pv 1 l k * (Zt (k + 2) * (Eh ^ i * (RS zv).f (yy l) * Eh ^ j)).trace) - en 2 8 k l * trace (Zt (k + 2) * (Eh ^ i * ht (ch l 0) * Eh ^ j))‖ ≤ …
  rw [mem_range] at hk hl
  --> hk : k < NK;  hl : l < NL
  have B {M : Mat N} {c} (h : ‖M‖ ≤ c) (s : ℝ) : |s * (Zt (k + 2) * (Eh ^ i * M * Eh ^ j)).trace| ≤ |s| * (ze k * (1.03 * c)) := by
    have := (norm_nonneg _).trans h
    --> this : 0 ≤ c
    grw [abs_mul, tr_le, EE_op.two hat_EE, h, Zt_le k hk]
  refine le_trans (congrArg abs ?_).le ((abs_add_le _ _).trans ((add_le_add (B (res_sample hl) (hh * pv 1 l k))
    (B (M := ht (ch l 0)) (c := 1.005 * cb 0 l) (by grw [ht, VV_op.r, ch_le 0 l]) (hh * pv 1 l k * av 0 l 0 - en 2 8 k l))).trans_eq ?_))
  --> ⊢ … = hh * pv 1 l k * (Zt (k + 2) * (Eh ^ i * ((RS zv).f (yy l) - av 0 l 0 • ht (ch l 0)) * Eh ^ j)).trace + (hh * pv 1 l k * av 0 l 0 - en 2 8 k l) * (Zt (k + 2) * (Eh ^ i * ht (ch l 0) * Eh ^ j)).trace
  · simp [mul_sub, Matrix.sub_mul, grid]; /-> ⊢ hh * … - … = hh * pv 1 l k * trace (Zt (k + 2) * (Eh ^ i * (RS zv).f (yy l) * Eh ^ j)) - hh * pv 1 l k * (av 0 l 0 * trace …) + (hh * pv 1 l k * av 0 l 0 - en 2 8 k l) * (Zt (k + 2) * (Eh ^ i * ht (ch l 0) * Eh ^ j)).trace -/ ring
  --> ⊢ |hh * pv 1 l k| * (ze k * (1.03 * (av 0 l 0 * es))) + … * (ze k * (1.03 * (1.005 * cb 0 l))) = 1.03 * ze k * (|hh * pv 1 l k * av 0 l 0| * es + |hh * pv 1 l k * av 0 l 0 - en 2 8 k l| * (1.005 * cb 0 l))
  · rw [abs_mul _ (av ..), abs_of_pos (av_eq l ▸ ga.pos _ : 0 < av 0 l 0)]; /-> ⊢ … = 1.03 * ze k * (|hh * pv 1 l k| * av 0 l 0 * es + …) -/ ring

theorem bounds : mid - eta - 0.5329 * var ≤ value ∧ value ≤ mid + eta := by
  obtain ⟨v, I, k⟩ := gram_one (j := NJ + 2) (by omega) F.lt_succ_self F.lt_succ_self
  --> v : ℝ;  I : Int volume (fun x => (wj (NJ + 2)).f x * (cut (phi F) x * cut (phi F) x)) v
  --> k : |v - en 4 (NJ + 2) F F| ≤ eI
  have f : ((atom 1).rf * (atom 1).rf).i = ff := by simp [Ga.i, ff, G0, gi, atom, ← neg_add_rev]
  have n (v : _) {c} (h : nr v 0 0 ≤ c) : ‖fam v Zt‖ ≤ c := by simpa using (fam_le v two_pos two_pos).trans h
  obtain ⟨b0, b1, b2, b3, b4, b5⟩ := fB
  --> b0 : dev 0 0 ≤ 103e-5;  b1 : dev 0 1 ≤ 26e-4;  b2 : dev 1 0 ≤ 26e-4;  b3 : nr 0 0 0 ≤ 2
  --> b4 : nr 2 0 0 ≤ 1.8
  --> b5 : fm 1 0 0 0 1 + fm 1 0 0 1 0 - fm 1 0 0 0 0 + miss 0 1 + miss 1 0 + miss 0 0 ≤ 364e-5
  obtain ⟨e0, e1, e2, e3⟩ := fam_eq
  --> e0 : fam 0 Zt = zv;  e1 : fam 1 Zt = ga.t (Zt 0);  e2 : fam 2 Zt = ga.t (Zt 0) - zv
  --> e3 : fam 3 Zt = (atom 1).t (Zt 1) - zv
  obtain ⟨_, _, _, _, _, _, _, s1, s2, s3⟩ := fO
  --> left✝⁶ : rho ≤ 1e-9;  left✝⁵ : 0 ≤ aa;  left✝⁴ : aa ≤ 1e-9 * rho;  left✝³ : 1.865 ≤ rr
  --> left✝² : rr ≤ 2;  left✝¹ : th ≤ 0.27501;  left✝ : par 19 ≤ 0.6632;  s1 : rr ≤ 1.8651
  --> s2 : par 17 ≤ 1.2381;  s3 : par 18 ≤ 0.305
  have r0 : 0 ≤ rho := by unfold rho; /-> ⊢ 0 ≤ 1.007 * √(coef 0) -/ positivity
  have R {K q} (a : Op K 1.01) (b : Op (UU⁻¹ * K) q) (c : qq ≤ q) : (1.865 ^ 2 - 1) * ‖lm (hat P0) K (RS zv)‖ ^ 2 + ‖lm 1 K (RS zv)‖ ^ 2 ≤ (q * rho) ^ 2 := by
    grw [← res_le a (mul_assoc _ _ K ▸ CC_op.1.mul b) c, RR, PP_proj.lm, ← ‹1.865 ≤ rr›]
  have r1 := R Op.one.up (by simpa using UU_op.1) fq.2.1
  --> r1 : (1.865 ^ 2 - 1) * ‖(lm (hat P0) 1) (RS zv)‖ ^ 2 + ‖(lm 1 1) (RS zv)‖ ^ 2 ≤ (1 * rho) ^ 2
  have r2 := R (Op.up (by simpa using bl_op (b := 0) one_pos.le le_rfl (by simp))) PU_op le_rfl
  --> r2 : (1.865 ^ 2 - 1) * ‖(lm (hat P0) (hat P0)) (RS zv)‖ ^ 2 + ‖(lm 1 (hat P0)) (RS zv)‖ ^ 2 ≤ (qq * rho) ^ 2
  have r3 := R EE_op (by simpa [hat, mul_assoc] using EU_op) le_rfl
  --> r3 : (1.865 ^ 2 - 1) * ‖(lm (hat P0) (hat (EE en))) (RS zv)‖ ^ 2 + ‖(lm 1 (hat (EE en))) (RS zv)‖ ^ 2 ≤ (qq * rho) ^ 2
  have r4 := (sq_nonneg _).trans_eq (PP_proj.lm 0 (hat P0) (RS zv))
  --> r4 : 0 ≤ (0 ^ 2 - 1) * ‖(lm (hat P0) (hat P0)) (RS zv)‖ ^ 2 + ‖(lm 1 (hat P0)) (RS zv)‖ ^ 2
  have p (L K) := sq_nonneg ‖lm L K (RS zv)‖
  --> p : ∀ (L K : Mat N), 0 ≤ ‖(lm L K) (RS zv)‖ ^ 2
  have := sq_nonneg rho
  --> this : 0 ≤ rho ^ 2
  have t := AA_schur.ok.2.2.2.2.2.1
  --> t : th ≤ par 19
  have t0 := sub_nonneg.2 t
  --> t0 : 0 ≤ par 19 - th
  simp only [qq, lm_one] at r1 r2 r3
  --> r2 : (1.865 ^ 2 - 1) * ‖(lm (hat P0) (hat P0)) (RS zv)‖ ^ 2 + ‖(lm 1 (hat P0)) (RS zv)‖ ^ 2 ≤ (1563e-5 * rho) ^ 2
  --> r3 : … ≤ (1563e-5 * rho) ^ 2
  --> r1 : (1.865 ^ 2 - 1) * ‖(lm (hat P0) 1) (RS zv)‖ ^ 2 + ‖RS zv‖ ^ 2 ≤ (1 * rho) ^ 2
  have o : Wok rr th (par 17) (par 18) (par 16) (par 16) th (par 19) (par 19) :=
    have h := AA_schur.ok.2; ⟨h.1, h.1, le_rfl, h.2.2.2.2.2⟩
  have o' : Wok rr th (par 17) (par 18) 0.204 0.022 0.27501 0.958 3.68 ∧ Wok rr th (par 17) (par 18) 0.022 0.204 0.4667 0.4667 0.4667 := by
    obtain ⟨a, -, _, -⟩ := fC
    --> a : 0 < rr;  left✝ : 0 ≤ par 17
    have := fD.2.1
    --> this : 0 ≤ th
    have h : rr⁻¹ ≤ 1.865⁻¹ := by gcongr
    simp only [Wok, mul_inv_cancel₀ a.ne']
    --> ⊢ (0 < 0.204 ∧ 0 < 22e-3 ∧ th ≤ 0.27501 ∧ th * (1 + 22e-3⁻¹) * rr⁻¹ ^ 2 ≤ 3.68 ∧ 0.204 * par 17 * rr ^ 2 + th * rr⁻¹ ^ 2 ≤ 0.958 ∧ par 18 + 0.204 * par 17 * 1 ^ 2 + th * (1 + 22e-3⁻¹) * rr⁻¹ ^ 4 ≤ 3.68) ∧ 0 < 22e-3 ∧ 0 < 0.204 ∧ th ≤ 0.4667 ∧ th * (1 + 0.204⁻¹) * rr⁻¹ ^ 2 ≤ 0.4667 ∧ 22e-3 * par 17 * rr ^ 2 + th * rr⁻¹ ^ 2 ≤ 0.4667 ∧ par 18 + 22e-3 * par 17 * 1 ^ 2 + th * (1 + 0.204⁻¹) * rr⁻¹ ^ 4 ≤ 0.4667
    constructor <;> grw [h, ‹th ≤ 0.27501›, s1, s2, s3] <;> norm_num <;> refine ⟨?_, ?_, ?_, ?_⟩ <;> linarith
  have w1 : wgt (hat P0) 0.27501 0.958 3.68 (RS zv) ≤ (0.5258 * rho) ^ 2 := by
    unfold wgt; /-> ⊢ 0.27501 * ‖RS zv‖ ^ 2 + (0.958 - 0.27501) * (‖(lm (hat P0) 1) (RS zv)‖ ^ 2 - ‖(lm (hat P0) (hat P0)) (RS zv)‖ ^ 2) + (3.68 - 0.27501) * ‖(lm 1 (hat P0)) (RS zv)‖ ^ 2 ≤ (0.5258 * rho) ^ 2 -/ linarith [p (hat P0) 1, p (hat P0) (hat P0), sq_nonneg ‖RS zv‖]
  have w2 (X) : wgt (hat P0) 0.4667 0.4667 0.4667 X ≤ (0.6832 * ‖X‖) ^ 2 := by unfold wgt; /-> ⊢ 0.4667 * ‖X‖ ^ 2 + (0.4667 - 0.4667) * (‖(lm (hat P0) 1) X‖ ^ 2 - ‖(lm (hat P0) (hat P0)) X‖ ^ 2) + (0.4667 - 0.4667) * ‖(lm 1 (hat P0)) X‖ ^ 2 ≤ (0.6832 * ‖X‖) ^ 2 -/ linarith [sq_nonneg ‖X‖]
  refine system (K := Zt 0) (z := zv) (l := lam) (ρ := rho) (a := aa) AA_mps.2 EE_op hat_EE PP_proj
    (fun X => (AA_schur.con X (atom 1).rf (c := par 20) (I.congr (fun g => ?_) rfl) ?_).imp fun M h => ⟨h o o,
      fun e Y => (h o'.1 o'.2 Y _ _ (by rw [e]; exact w1) (w2 _) (by positivity)).trans (by linarith [mul_nonneg r0 (norm_nonneg Y)]),
      (h o'.2 o'.1 _ _ _ (w2 _) w1 (by positivity)).trans (by linarith [mul_nonneg r0 (norm_nonneg X)])⟩)
    (fun X => by grw [PP_proj.wgt t, ‹par 19 ≤ _›]; linarith [sq_nonneg ‖X‖]) (by
      --> ⊢ wgt (hat P0) th (par 19) (par 19) ((Tr AA) zv - act (hat (EE en)) lam zv) ≤ (0.5246 * rho) ^ 2
      show wgt _ _ _ _ (RS zv) ≤ _
      --> ⊢ wgt (hat P0) th (par 19) (par 19) (RS zv) ≤ (0.5246 * rho) ^ 2
      grw [wgt, sub_le_self _ (p ..), sub_le_self _ fD.2.1, ‹par 19 ≤ _›, ‹th ≤ 0.27501›]; /-> ⊢ 0.27501 * ‖RS zv‖ ^ 2 + 0.6632 * ‖(lm (hat P0) 1) (RS zv)‖ ^ 2 + 0.6632 * ‖(lm 1 (hat P0)) (RS zv)‖ ^ 2 ≤ (0.5246 * rho) ^ 2 -/ linarith [p (hat P0) 1, p (hat P0) (hat P0)])
    (le_of_sq_le_sq (a := ‖lm _ _ (RS zv)‖) (by linarith) (by positivity)) (by
      --> ⊢ (p4 (hat (EE en)) zv (ga.t (Zt 0))).d + (p4 (hat (EE en)) (ga.t (Zt 0)) zv).d - (p4 (hat (EE en)) zv zv).d ≤ 364e-5
      have (v w : ℕ) := abs_le.1 (fam_miss v w 0 0 two_pos two_pos)
      --> this : ∀ (v w : ℕ), -miss v w ≤ ⟪rf (fam v Zt), (lm (Eh ^ 0) (Eh ^ 0)) (fam w Zt)⟫ - fm 1 0 0 v w ∧ ⟪rf (fam v Zt), (lm (Eh ^ 0) (Eh ^ 0)) (fam w Zt)⟫ - fm 1 0 0 v w ≤ miss v w
      simp only [p4, mk4_co, ← e0, ← e1]; linarith [(this 0 1).2, (this 1 0).2, (this 0 0).1]) top_eq ?_ rfl lam_le
    (e0 ▸ (fam_dev ..).trans b0) (e0 ▸ e1 ▸ (fam_dev ..).trans b1) (e0 ▸ e1 ▸ (fam_dev ..).trans b2) (e0 ▸ n _ b3) (e2 ▸ n _ b4)
    (le_of_sq_le_sq (a := ‖RS zv‖) (by linarith [p (hat P0) 1]) r0)
    (le_of_sq_le_sq (a := ‖lm _ _ (RS zv)‖) (by linarith [p (hat P0) Eh]) (by positivity))
    (by refine ⟨?_, ?_, ?_, ?_⟩ <;> exact res_pair (by simp) (by simp)) (by constructor <;> assumption) rfl rfl fF
  --> X : Fn N;  g : ℝ
  --> ⊢ (wj (NJ + 2)).f g * (cut (phi F) g * cut (phi F) g) = (gw * { c := (atom 1).rf.c / 2, b := 0, d := 0, p := ⋯ }.sh (-9 / 5)).f g * (-cut (phi F) g) ^ 2
  · refine congrArg₂ _ ?_ (by ring)
    --> ⊢ (wj (NJ + 2)).f g = (gw * { c := (atom 1).rf.c / 2, b := 0, d := 0, p := ⋯ }.sh (-9 / 5)).f g
    simp [Ga.f, wj, wo, wd, cc, tt, atom, ac, fc, add_assoc NJ, Nat.cast_sub fQ.2.2.2]; /-> ⊢ (-((↑(dim 12) + 1) * 5 / 576 / 2) + -4⁻¹) * g ^ 2 + (256 - (16364 - ↑(dim 12)) / 64) * g + (441 / 1600 - 81 / 50 * ((↑(dim 12) + 1) * 5 / 576)) = (-((↑(dim 12) + 1) * 5 / 576 / 2) + -4⁻¹) * g ^ 2 + (19 / 64 + -(2 * ((↑(dim 12) + 1) * 5 / 576 / 2) * (-9 / 5))) * g + (441 / 1600 + -((↑(dim 12) + 1) * 5 / 576 / 2 * (-9 / 5) ^ 2)) -/ ring
  --> X : Fn N
  --> ⊢ (∫ (g : ℝ), (gw.f g * (-cut (phi F) g) ^ 2) ^ 2) * { c := 2, b := 0, d := 0, p := ⋯ }.i + (par 20 * ((atom 1).rf * (atom 1).rf).i) ^ 2 ≤ par 18 ^ 2 + 2 * par 20 * (v * { c := 1 + 2 * (atom 1).rf.c, b := 2 * (atom 1).rf.b, d := 2 * (atom 1).rf.d, p := ⋯ }.i)
  · have := fA.2.1
    --> this : 0 ≤ par 20
    grw [f, four_le, ← sub_le_of_abs_sub_le_left k]
    --> ⊢ u4 * … + (par 20 * ff) ^ 2 ≤ par 18 ^ 2 + 2 * par 20 * ((en 4 (NJ + 2) F F - eI) * …)
    · exact fA.2.2
    --> ⊢ 0 ≤ { c := 1 + 2 * (atom 1).rf.c, b := 2 * (atom 1).rf.b, d := 2 * (atom 1).rf.d, p := ⋯ }.i
    all_goals unfold Ga.i; positivity
  --> ⊢ ((atom 1).rf * (atom 1).rf).i + 1.0562 ^ 2 * ∑ i ∈ range 2, ∑ j ∈ range 2, ‖(lm (hat (EE en) ^ i) (hat (EE en) ^ j)) ((atom 1).rf.rf.t (Za 1) - zv)‖ ^ 2 ≤ 1.0562 ^ 2 * ((atom 1).rf * (atom 1).rf).i
  · rw [f, show (atom 1).rf.rf = atom 1 by simp [Ga.rf], ← Zt.eq_2, ← e3]
    --> ⊢ ff + 1.0562 ^ 2 * ∑ i ∈ range 2, ∑ j ∈ range 2, ‖… (fam 3 Zt)‖ ^ 2 ≤ 1.0562 ^ 2 * ff
    refine le_trans ?_ fK
    --> ⊢ … ≤ ff + 1.0562 ^ 2 * ∑ i ∈ range 2, ∑ j ∈ range 2, nr 3 i j ^ 2
    gcongr with i hi j hj; /-> i : ℕ;  hi : i ∈ range 2;  j : ℕ;  hj : j ∈ range 2  ⊢ ‖(lm (hat (EE en) ^ i) (hat (EE en) ^ j)) (fam 3 Zt)‖ ≤ nr 3 i j -/ exact fam_le 3 (mem_range.1 hi) (mem_range.1 hj)

end W
end
end

theorem main : Facts → Lower (1.406449037792226161183985550411131373489368222604138) := fun h =>
  have := Fact.mk h
  W.fX.1.trans W.bounds.1
```

## Numerical facts for the upper bound

The proof assumes some finite numerical facts, as the proposition `Facts`, with their definitions in the namespace `Numerics`. They were checked in ball arithmetic by a generated program, which isn't shown.

Some assertions are random. `Passes d` says that those hold for a draw `d` of independent uniform numbers, whose law is `Chance.law`. Of them, `Facts` says only that they hold with probability above 10⁻⁹.

## Proof for the upper bound

What is the same as in the lower bound's proof, or nearly so, is left out.

```lean
-- Left out here: 640 repetitive declarations (V, Bd, meas, …, bounds).

theorem main : Facts → Upper (1.406449037792226161183985550411131373489368233077306) := fun h =>
  have := Fact.mk h
  W.bounds.2.trans W.fX.2
```
